# Valence energy of NiF: bounds proved in Lean

## Problem

I want rigorous lower and upper bounds on the energy that it takes to strip the 17 outer electrons from NiF with its nuclei 3.324 bohr apart, in hartree. That is the ground-state energy with 20 electrons minus that with 37, at the same positions of the nuclei. The Hamiltonian is the nonrelativistic Coulomb one, with fixed point nuclei, and each energy includes their repulsion. The Lean file below gives their positions in bohr. Each energy is the infimum over states of every spin.

## Result

The exact value is between 69.2916 and 103.22. The bounds differ by 33% of the upper one.

## The claim in Lean 4

```lean
import Mathlib

open MeasureTheory

abbrev Space := EuclideanSpace ℝ (Fin 3)

/-- `N` quantum particles: their masses, their potential energy, and a condition on their wave function. -/
structure Particles (N : ℕ) where
  mass : Fin N → ℝ
  potential : (Fin N → Space) → ℝ
  Allowed : ((Fin N → Space) → ℝ) → Prop

def Particles.IsState {N : ℕ} (S : Particles N) (ψ : (Fin N → Space) → ℝ) : Prop :=
  ContDiff ℝ (⊤ : ℕ∞) ψ ∧ HasCompactSupport ψ ∧ S.Allowed ψ ∧ ∫ x, ψ x ^ 2 = 1

noncomputable def kinetic {N : ℕ} (mass : Fin N → ℝ) (ψ : (Fin N → Space) → ℝ)
    (x : Fin N → Space) : ℝ :=
  ∑ i, ∑ k, fderiv ℝ ψ x (Pi.single i (EuclideanSpace.single k 1)) ^ 2 / (2 * mass i)

noncomputable def Particles.energy {N : ℕ} (S : Particles N) (ψ : (Fin N → Space) → ℝ) : ℝ :=
  ∫ x, (kinetic S.mass ψ x + S.potential x * ψ x ^ 2)

noncomputable def Particles.groundEnergy {N : ℕ} (S : Particles N) : ℝ :=
  sInf (S.energy '' {ψ | S.IsState ψ})

/-- The Pauli principle for electrons, of which the first `up` have spin up and the rest spin down. -/
def Pauli {N : ℕ} (up : ℕ) (ψ : (Fin N → Space) → ℝ) : Prop :=
  ∀ i j : Fin N, i ≠ j → (i.val < up ↔ j.val < up) → ∀ x, ψ (x ∘ Equiv.swap i j) = -ψ x

/-- The Coulomb energy of electrons at `x`, among nuclei given as (charge, position). -/
noncomputable def coulomb {N : ℕ} (nuclei : List (ℝ × Space)) (x : Fin N → Space) : ℝ :=
  ∑ i, ((∑ j ∈ Finset.Iio i, 1 / ‖x i - x j‖) - (nuclei.map fun n => n.1 / ‖x i - n.2‖).sum)

/-- The Coulomb repulsion of the nuclei, with each pair counted once. -/
noncomputable def nuclearRepulsion : List (ℝ × Space) → ℝ
  | [] => 0
  | n :: rest => (rest.map fun m => n.1 * m.1 / ‖n.2 - m.2‖).sum + nuclearRepulsion rest

/-- `N` electrons, `up` of them with spin up, among fixed nuclei. -/
noncomputable def molecule (N up : ℕ) (nuclei : List (ℝ × Space)) : Particles N where
  mass _ := 1
  potential x := coulomb nuclei x + nuclearRepulsion nuclei
  Allowed := Pauli up

/-- The same particles, with a further condition on their wave function. -/
def Particles.restrict {N : ℕ} (S : Particles N) (P : ((Fin N → Space) → ℝ) → Prop) : Particles N :=
  { S with Allowed := fun ψ => S.Allowed ψ ∧ P ψ }

/-- The same particles, with `V` added to their potential energy. -/
def Particles.perturb {N : ℕ} (S : Particles N) (V : (Fin N → Space) → ℝ) : Particles N :=
  { S with potential := fun x => S.potential x + V x }

/-- The energy levels, by the min-max principle. They are counted from 0, with multiplicity. -/
noncomputable def Particles.level {N : ℕ} (S : Particles N) (k : ℕ) : ℝ :=
  sInf {E | ∃ ψ : Fin (k + 1) → (Fin N → Space) → ℝ, ∀ c : Fin (k + 1) → ℝ, ∑ a, c a ^ 2 = 1 →
    S.IsState (∑ a, c a • ψ a) ∧ S.energy (∑ a, c a • ψ a) ≤ E}

noncomputable def mean {N : ℕ} (f ψ : (Fin N → Space) → ℝ) : ℝ :=
  ∫ x, f x * ψ x ^ 2

/-- The value of `A` in the ground state, or its least value if there are several: the lower limit of
`A ψ` as the energy of `ψ` tends to the lowest. -/
noncomputable def Particles.groundValue {N : ℕ} (S : Particles N) (A : ((Fin N → Space) → ℝ) → ℝ) : ℝ :=
  sSup {a | ∃ ε > 0, ∀ ψ, S.IsState ψ → S.energy ψ ≤ S.groundEnergy + ε → a ≤ A ψ}

noncomputable def nuclei : List (ℝ × Space) :=
  [(28, !₂[0, 0, 0.809]), (9, !₂[0, 0, -2.515])]

noncomputable def quantity : ℝ :=
  (molecule 20 10 nuclei).groundEnergy
    - (molecule 37 19 nuclei).groundEnergy

def Claim (bound : ℝ) : Prop :=
  bound ≤ quantity
```

## Numerical facts

These assertions were checked in ball arithmetic. The proof assumes them, as the proposition `Facts` about exact real numbers, with their definitions in the namespace `Numerics`. A body of `...` stands for an array in the certificate.

```python
# Left out here: 87 repetitive lines, which define qm_gauss_derivative, qm_gauss_coefficient, qm_boys_down, qm_hermite_coulomb, qm_expansion, qm_product, qm_overlap, qm_slopes, qm_triple, qm_cell, qm_below_gaussian, qm_below_shell and more.

def pdeg(i: Nat) -> Nat: ...
def pint(i: Nat, n: Nat, a: Nat) -> Real: ...
def pscale(i: Nat) -> Real: ...
def pcl(i: Nat) -> Nat: ...
def nY() -> Nat: ...
def nYB() -> Nat: ...
def nP() -> Nat: ...
def gau(m: Nat, i: Nat, j: Nat) -> Real: ...
def cg(L: Nat, M: Nat, i: Nat, j: Nat) -> Real: ...
@table(50)
def mom(n: Nat) -> Real:
    return 1 if n == 0 else 0 if n == 1 else (real(n) - 1) * mom(n - 2)
def zc(c: Nat) -> Real:
    return 0.809 if c == 0 else -2.515
@table(2, 2)
def zd(c: Nat, d: Nat) -> Real:
    return 0 if c == d else zc(c) - zc(d)
@table(30, 30)
def binom(n: Nat, k: Nat) -> Real:
    return choose(n, k)
@table(nP(), 12, 12)
def pco(i: Nat, n: Nat, a: Nat) -> Real:
    return pscale(i) * pint(i, n, a)
@table(nP(), nP(), 12, 12)
def angT(i: Nat, j: Nat, n: Nat, m: Nat) -> Real:
    return pscale(i) * pscale(j) * sum(0 if pint(i, n, a) == 0 else pint(i, n, a) * sum(0 if pint(j, m, b) == 0 else pint(j, m, b) * (mom(a + b) * mom(pdeg(i) - n - a + (pdeg(j) - m - b))) for b in range(pdeg(j) + 1 - m)) for a in range(pdeg(i) + 1 - n))
@table(nP(), nP())
def yy(i: Nat, j: Nat) -> Real:
    return sum(pco(i, n, a) * sum(pco(j, m, b) * (mom(a + b) * mom(pdeg(i) - n - a + (pdeg(j) - m - b)) * mom(n + m)) for m in range(pdeg(j) + 1) for b in range(pdeg(j) + 1 - m)) for n in range(pdeg(i) + 1) for a in range(pdeg(i) + 1 - n))
@table(2, 2, 12, 12)
def shiftT(c: Nat, d: Nat, m: Nat, u: Nat) -> Real:
    return zd(c, d) ** (m - u) * choose(m, u)
def sig(p: Real) -> Real:
    return sqrt(1 / (2 * p))
def omg(d: Nat, p: Real) -> Real:
    return sig(p) ** (d + 3)
tp3 = sqrt(2 * pi) ** 3
def pref(a: Real, b: Real) -> Real:
    return tp3 * sig(a + b) ** 3 * exp(-(a * b / (a + b) * zd(0, 1) ** 2))
def cent(c: Nat, a: Real, b: Real) -> Real:
    return b * zd(1, 0) / (a + b) if c == 0 else a * zd(0, 1) / (a + b)
def baseI(c: Nat, a: Real, b: Real, k: Nat, n: Nat) -> Real:
    return pref(a, b) * sig(a + b) ** k * cent(c, a, b) ** n
def onA(c: Nat, a: Real) -> Real:
    return a if c == 0 else 0
def onB(c: Nat, a: Real) -> Real:
    return 0 if c == 0 else a
def ovl(i: Nat, c: Nat, j: Nat, d: Nat, a: Real, b: Real) -> Real:
    K = pref(a, b)
    s = sig(a + b)
    P = cent(c, a, b)
    @table(pdeg(i) + pdeg(j) + 1)
    def Z(n: Nat) -> Real:
        return sum(0 if mom(k) == 0 else mom(k) * (binom(n, k) * (s ** k * P ** (n - k))) for k in range(n + 1))
    return K * sum(0 if angT(i, j, n, m) == 0 else angT(i, j, n, m) * (s ** (pdeg(i) - n + (pdeg(j) - m)) * sum(shiftT(c, d, m, u) * Z(n + u) for u in range(m + 1))) for n in range(pdeg(i) + 1) for m in range(pdeg(j) + 1))
@table(12)
def pow0(k: Nat) -> Nat:
    return k * k
assert all(pcl(i) == pcl(j) or all(angT(i, j, n, m) == 0 for n in range(pdeg(i) + 1) for m in range(pdeg(j) + 1)) for i in range(nP()) for j in range(nP()))
assert all(sum((pint(i, n, a) * (a * (a - 1)) if n == N and a - 2 == A else 0) + (pint(i, n, a) * ((pdeg(i) - n - a) * (pdeg(i) - n - a - 1)) if n == N and a == A else 0) + (pint(i, n, a) * (n * (n - 1)) if n - 2 == N and a == A else 0) for n in range(pdeg(i) + 1) for a in range(pdeg(i) + 1 - n)) == 0 for i in range(nY()) for N in range(pdeg(i) + 1) for A in range(pdeg(i) + 1 - N))
assert all(i < nY() and nY() + i < nP() and pcl(nY() + i) == pcl(i) and pdeg(nY() + i) == pdeg(i) + 2 and pscale(nY() + i) == pscale(i) and all(sum((pint(i, n, a) if n == N and a + 2 == A else 0) + (pint(i, n, a) if n == N and a == A else 0) + (pint(i, n, a) if n + 2 == N and a == A else 0) for n in range(pdeg(i) + 1) for a in range(pdeg(i) + 1 - n)) == pint(nY() + i, N, A) for N in range(pdeg(i) + 2 + 1) for A in range(pdeg(i) + 2 + 1 - N)) for i in range(nYB()))
assert nY() <= nP()

def uM_a() -> Nat: ...
def uN_a() -> Nat: ...
def uexd_a(e: Nat) -> Real: ...
def ucen_a(e: Nat) -> Nat: ...
def ue_a(p: Nat) -> Nat: ...
def ul_a(p: Nat, k: Nat) -> Nat: ...
def uC_a(s: Nat, i: Nat, p: Nat) -> Real: ...
def uoc_a(s: Nat) -> Nat: ...
def uex_a(e: Nat) -> Real:
    return max(uexd_a(e), 0.001)
def upos_a(e: Nat, k: Nat) -> Real:
    return zc(ucen_a(e)) if k == 2 else 0
def uov_a(p: Nat, q: Nat, k: Nat) -> Real:
    return qm_overlap(uex_a(ue_a(p)), upos_a(ue_a(p), k), ul_a(p, k), uex_a(ue_a(q)), upos_a(ue_a(q), k), ul_a(q, k))
def usl_a(p: Nat, q: Nat, k: Nat) -> Real:
    return qm_slopes(uex_a(ue_a(p)), upos_a(ue_a(p), k), ul_a(p, k), uex_a(ue_a(q)), upos_a(ue_a(q), k), ul_a(q, k))
@table(uM_a(), uM_a())
def uO_a(p: Nat, q: Nat) -> Real:
    return uov_a(p, q, 0) * uov_a(p, q, 1) * uov_a(p, q, 2)
@table(2, uoc_a(0), uoc_a(0))
def uW_a(s: Nat, i: Nat, j: Nat) -> Real:
    return sum(uC_a(s, j, p) * sum(uO_a(p, q) * uC_a(s, i, q) for q in range(uM_a())) for p in range(uM_a())) - sum(uW_a(s, k, j) * uW_a(s, k, i) / uW_a(s, k, k) for k in range(i))
@table(2, uoc_a(0), uM_a())
def uU_a(s: Nat, i: Nat, p: Nat) -> Real:
    return (uC_a(s, i, p) - sum(uW_a(s, k, i) / sqrt(uW_a(s, k, k)) * uU_a(s, k, p) for k in range(i))) / sqrt(uW_a(s, i, i))
@table(2, uM_a(), uM_a())
def uP_a(s: Nat, p: Nat, q: Nat) -> Real:
    return sum(uU_a(s, i, p) * uU_a(s, i, q) for i in range(uoc_a(s)))
@table(uM_a(), uM_a(), 3, 5)
def uH_a(p: Nat, q: Nat, k: Nat, t: Nat) -> Real:
    return qm_product(uex_a(ue_a(p)), upos_a(ue_a(p), k), ul_a(p, k), uex_a(ue_a(q)), upos_a(ue_a(q), k), ul_a(q, k), t)
def ucz_a(e: Nat, f: Nat) -> Real:
    return (uex_a(e) * zc(ucen_a(e)) + uex_a(f) * zc(ucen_a(f))) / (uex_a(e) + uex_a(f))
def uV_a(p: Nat, q: Nat, c: Nat) -> Real:
    return 2 * pi / (uex_a(ue_a(p)) + uex_a(ue_a(q))) * sum(uH_a(p, q, 0, t) * sum(uH_a(p, q, 1, u) * sum(uH_a(p, q, 2, v) * qm_hermite_coulomb(uex_a(ue_a(p)) + uex_a(ue_a(q)), t, u, v, 0, 0, ucz_a(ue_a(p), ue_a(q)) - zc(c)) for v in range(ul_a(p, 2) + ul_a(q, 2) + 1)) for u in range(ul_a(p, 1) + ul_a(q, 1) + 1)) for t in range(ul_a(p, 0) + ul_a(q, 0) + 1))
def uh1_a(p: Nat, q: Nat) -> Real:
    return (usl_a(p, q, 0) * uov_a(p, q, 1) * uov_a(p, q, 2) + uov_a(p, q, 0) * usl_a(p, q, 1) * uov_a(p, q, 2) + uov_a(p, q, 0) * uov_a(p, q, 1) * usl_a(p, q, 2)) / 2 - 28 * uV_a(p, q, 0) - 9 * uV_a(p, q, 1)
def ured_a(a: Nat, b: Nat, c: Nat, d: Nat) -> Real:
    return (uex_a(a) + uex_a(b)) * (uex_a(c) + uex_a(d)) / (uex_a(a) + uex_a(b) + (uex_a(c) + uex_a(d)))
@table(uN_a(), uN_a(), uN_a(), uN_a())
def upre_a(a: Nat, b: Nat, c: Nat, d: Nat) -> Real:
    return 2 * pi ** 2 * sqrt(pi / (uex_a(a) + uex_a(b) + (uex_a(c) + uex_a(d)))) / ((uex_a(a) + uex_a(b)) * (uex_a(c) + uex_a(d)))
def uBd_a(a: Nat, b: Nat, c: Nat, d: Nat, n: Nat) -> Real:
    return (-2 * ured_a(a, b, c, d)) ** n * boys(n, ured_a(a, b, c, d) * (ucz_a(a, b) - ucz_a(c, d)) ** 2)
@table(uN_a(), uN_a(), uN_a(), uN_a(), 9)
def uBt_a(a: Nat, b: Nat, c: Nat, d: Nat, n: Nat) -> Real:
    return uBd_a(a, b, c, d, n) if b <= a and d <= c else 0
def uB0_a(a: Nat, b: Nat, c: Nat, d: Nat, n: Nat) -> Real:
    return uBt_a(a, b, c, d, n) if b <= a and d <= c else uBd_a(a, b, c, d, n)
@table(uN_a(), uN_a(), uN_a(), uN_a())
def udz_a(a: Nat, b: Nat, c: Nat, d: Nat) -> Real:
    return ucz_a(a, b) - ucz_a(c, d)
@table(9, 9)
def ugc_a(t: Nat, i: Nat) -> Real:
    return qm_gauss_coefficient(t, i, 0)
def uR_a(a: Nat, b: Nat, c: Nat, d: Nat, t: Nat, u: Nat, v: Nat) -> Real:
    return sum(0 if ugc_a(t, i) == 0 else ugc_a(t, i) * sum(0 if ugc_a(u, j) == 0 else ugc_a(u, j) * sum(qm_gauss_coefficient(v, k, udz_a(a, b, c, d)) * uB0_a(a, b, c, d, i + j + k) for k in range(v + 1)) for j in range(u + 1)) for i in range(t + 1))
@table(13)
def usg_a(n: Nat) -> Real:
    return (-1) ** n
def uIn_a(p: Nat, q: Nat, r: Nat, s: Nat, t: Nat, u: Nat, v: Nat) -> Real:
    return sum(0 if uH_a(r, s, 0, x) == 0 else uH_a(r, s, 0, x) * sum(0 if uH_a(r, s, 1, y) == 0 else uH_a(r, s, 1, y) * sum(uH_a(r, s, 2, z) * (usg_a(x + y + z) * uR_a(ue_a(p), ue_a(q), ue_a(r), ue_a(s), t + x, u + y, v + z)) for z in range(ul_a(r, 2) + ul_a(s, 2) + 1)) for y in range(ul_a(r, 1) + ul_a(s, 1) + 1)) for x in range(ul_a(r, 0) + ul_a(s, 0) + 1))
def uG_a(p: Nat, q: Nat, r: Nat, s: Nat) -> Real:
    return upre_a(ue_a(p), ue_a(q), ue_a(r), ue_a(s)) * sum(0 if uH_a(p, q, 0, t) == 0 else uH_a(p, q, 0, t) * sum(0 if uH_a(p, q, 1, u) == 0 else uH_a(p, q, 1, u) * sum(uH_a(p, q, 2, v) * uIn_a(p, q, r, s, t, u, v) for v in range(ul_a(p, 2) + ul_a(q, 2) + 1)) for u in range(ul_a(p, 1) + ul_a(q, 1) + 1)) for t in range(ul_a(p, 0) + ul_a(q, 0) + 1))
def uD_a(p: Nat, q: Nat, r: Nat, s: Nat) -> Real:
    return (uP_a(0, p, q) + uP_a(1, p, q)) * (uP_a(0, r, s) + uP_a(1, r, s)) - uP_a(0, p, s) * uP_a(0, q, r) - uP_a(1, p, s) * uP_a(1, q, r)
def uD2_a(p: Nat, q: Nat, r: Nat, s: Nat) -> Real:
    return uD_a(p, q, r, s) if s == r else uD_a(p, q, r, s) + uD_a(p, q, s, r)
@table(uM_a(), uM_a())
def uz_a(p: Nat, q: Nat) -> Nat:
    return 0 if uP_a(0, p, q) == 0 and uP_a(1, p, q) == 0 else 1
def uTm_a(p: Nat, q: Nat, r: Nat, s: Nat) -> Real:
    return 0 if (uz_a(p, q) == 0 or uz_a(r, s) == 0) and (uz_a(p, s) == 0 or uz_a(q, r) == 0) and (uz_a(p, r) == 0 or uz_a(q, s) == 0) else uD2_a(p, q, r, s) * uG_a(p, q, r, s)
uppE_a = 252 / 3.324 + sum((uP_a(0, p, q) + uP_a(1, p, q)) * uh1_a(p, q) for p in range(uM_a()) for q in range(uM_a())) + sum((real(1) if q == p else 2) * sum(uTm_a(p, q, r, s) for r in range(uM_a()) for s in range(r + 1)) for p in range(uM_a()) for q in range(p + 1)) / 2
assert all(0 < uW_a(s, i, i) for s in range(2) for i in range(uoc_a(s)))

def uM_b() -> Nat: ...
def uN_b() -> Nat: ...
def uexd_b(e: Nat) -> Real: ...
def ucen_b(e: Nat) -> Nat: ...
def ue_b(p: Nat) -> Nat: ...
def ul_b(p: Nat, k: Nat) -> Nat: ...
def uC_b(s: Nat, i: Nat, p: Nat) -> Real: ...
def uoc_b(s: Nat) -> Nat: ...
def uex_b(e: Nat) -> Real:
    return max(uexd_b(e), 0.001)
def upos_b(e: Nat, k: Nat) -> Real:
    return zc(ucen_b(e)) if k == 2 else 0
def uov_b(p: Nat, q: Nat, k: Nat) -> Real:
    return qm_overlap(uex_b(ue_b(p)), upos_b(ue_b(p), k), ul_b(p, k), uex_b(ue_b(q)), upos_b(ue_b(q), k), ul_b(q, k))
def usl_b(p: Nat, q: Nat, k: Nat) -> Real:
    return qm_slopes(uex_b(ue_b(p)), upos_b(ue_b(p), k), ul_b(p, k), uex_b(ue_b(q)), upos_b(ue_b(q), k), ul_b(q, k))
@table(uM_b(), uM_b())
def uO_b(p: Nat, q: Nat) -> Real:
    return uov_b(p, q, 0) * uov_b(p, q, 1) * uov_b(p, q, 2)
@table(2, uoc_b(0), uoc_b(0))
def uW_b(s: Nat, i: Nat, j: Nat) -> Real:
    return sum(uC_b(s, j, p) * sum(uO_b(p, q) * uC_b(s, i, q) for q in range(uM_b())) for p in range(uM_b())) - sum(uW_b(s, k, j) * uW_b(s, k, i) / uW_b(s, k, k) for k in range(i))
@table(2, uoc_b(0), uM_b())
def uU_b(s: Nat, i: Nat, p: Nat) -> Real:
    return (uC_b(s, i, p) - sum(uW_b(s, k, i) / sqrt(uW_b(s, k, k)) * uU_b(s, k, p) for k in range(i))) / sqrt(uW_b(s, i, i))
@table(2, uM_b(), uM_b())
def uP_b(s: Nat, p: Nat, q: Nat) -> Real:
    return sum(uU_b(s, i, p) * uU_b(s, i, q) for i in range(uoc_b(s)))
@table(uM_b(), uM_b(), 3, 5)
def uH_b(p: Nat, q: Nat, k: Nat, t: Nat) -> Real:
    return qm_product(uex_b(ue_b(p)), upos_b(ue_b(p), k), ul_b(p, k), uex_b(ue_b(q)), upos_b(ue_b(q), k), ul_b(q, k), t)
def ucz_b(e: Nat, f: Nat) -> Real:
    return (uex_b(e) * zc(ucen_b(e)) + uex_b(f) * zc(ucen_b(f))) / (uex_b(e) + uex_b(f))
def uV_b(p: Nat, q: Nat, c: Nat) -> Real:
    return 2 * pi / (uex_b(ue_b(p)) + uex_b(ue_b(q))) * sum(uH_b(p, q, 0, t) * sum(uH_b(p, q, 1, u) * sum(uH_b(p, q, 2, v) * qm_hermite_coulomb(uex_b(ue_b(p)) + uex_b(ue_b(q)), t, u, v, 0, 0, ucz_b(ue_b(p), ue_b(q)) - zc(c)) for v in range(ul_b(p, 2) + ul_b(q, 2) + 1)) for u in range(ul_b(p, 1) + ul_b(q, 1) + 1)) for t in range(ul_b(p, 0) + ul_b(q, 0) + 1))
def uh1_b(p: Nat, q: Nat) -> Real:
    return (usl_b(p, q, 0) * uov_b(p, q, 1) * uov_b(p, q, 2) + uov_b(p, q, 0) * usl_b(p, q, 1) * uov_b(p, q, 2) + uov_b(p, q, 0) * uov_b(p, q, 1) * usl_b(p, q, 2)) / 2 - 28 * uV_b(p, q, 0) - 9 * uV_b(p, q, 1)
def ured_b(a: Nat, b: Nat, c: Nat, d: Nat) -> Real:
    return (uex_b(a) + uex_b(b)) * (uex_b(c) + uex_b(d)) / (uex_b(a) + uex_b(b) + (uex_b(c) + uex_b(d)))
@table(uN_b(), uN_b(), uN_b(), uN_b())
def upre_b(a: Nat, b: Nat, c: Nat, d: Nat) -> Real:
    return 2 * pi ** 2 * sqrt(pi / (uex_b(a) + uex_b(b) + (uex_b(c) + uex_b(d)))) / ((uex_b(a) + uex_b(b)) * (uex_b(c) + uex_b(d)))
def uBd_b(a: Nat, b: Nat, c: Nat, d: Nat, n: Nat) -> Real:
    return (-2 * ured_b(a, b, c, d)) ** n * boys(n, ured_b(a, b, c, d) * (ucz_b(a, b) - ucz_b(c, d)) ** 2)
@table(uN_b(), uN_b(), uN_b(), uN_b(), 9)
def uBt_b(a: Nat, b: Nat, c: Nat, d: Nat, n: Nat) -> Real:
    return uBd_b(a, b, c, d, n) if b <= a and d <= c else 0
def uB0_b(a: Nat, b: Nat, c: Nat, d: Nat, n: Nat) -> Real:
    return uBt_b(a, b, c, d, n) if b <= a and d <= c else uBd_b(a, b, c, d, n)
@table(uN_b(), uN_b(), uN_b(), uN_b())
def udz_b(a: Nat, b: Nat, c: Nat, d: Nat) -> Real:
    return ucz_b(a, b) - ucz_b(c, d)
@table(9, 9)
def ugc_b(t: Nat, i: Nat) -> Real:
    return qm_gauss_coefficient(t, i, 0)
def uR_b(a: Nat, b: Nat, c: Nat, d: Nat, t: Nat, u: Nat, v: Nat) -> Real:
    return sum(0 if ugc_b(t, i) == 0 else ugc_b(t, i) * sum(0 if ugc_b(u, j) == 0 else ugc_b(u, j) * sum(qm_gauss_coefficient(v, k, udz_b(a, b, c, d)) * uB0_b(a, b, c, d, i + j + k) for k in range(v + 1)) for j in range(u + 1)) for i in range(t + 1))
@table(13)
def usg_b(n: Nat) -> Real:
    return (-1) ** n
def uIn_b(p: Nat, q: Nat, r: Nat, s: Nat, t: Nat, u: Nat, v: Nat) -> Real:
    return sum(0 if uH_b(r, s, 0, x) == 0 else uH_b(r, s, 0, x) * sum(0 if uH_b(r, s, 1, y) == 0 else uH_b(r, s, 1, y) * sum(uH_b(r, s, 2, z) * (usg_b(x + y + z) * uR_b(ue_b(p), ue_b(q), ue_b(r), ue_b(s), t + x, u + y, v + z)) for z in range(ul_b(r, 2) + ul_b(s, 2) + 1)) for y in range(ul_b(r, 1) + ul_b(s, 1) + 1)) for x in range(ul_b(r, 0) + ul_b(s, 0) + 1))
def uG_b(p: Nat, q: Nat, r: Nat, s: Nat) -> Real:
    return upre_b(ue_b(p), ue_b(q), ue_b(r), ue_b(s)) * sum(0 if uH_b(p, q, 0, t) == 0 else uH_b(p, q, 0, t) * sum(0 if uH_b(p, q, 1, u) == 0 else uH_b(p, q, 1, u) * sum(uH_b(p, q, 2, v) * uIn_b(p, q, r, s, t, u, v) for v in range(ul_b(p, 2) + ul_b(q, 2) + 1)) for u in range(ul_b(p, 1) + ul_b(q, 1) + 1)) for t in range(ul_b(p, 0) + ul_b(q, 0) + 1))
def uD_b(p: Nat, q: Nat, r: Nat, s: Nat) -> Real:
    return (uP_b(0, p, q) + uP_b(1, p, q)) * (uP_b(0, r, s) + uP_b(1, r, s)) - uP_b(0, p, s) * uP_b(0, q, r) - uP_b(1, p, s) * uP_b(1, q, r)
def uD2_b(p: Nat, q: Nat, r: Nat, s: Nat) -> Real:
    return uD_b(p, q, r, s) if s == r else uD_b(p, q, r, s) + uD_b(p, q, s, r)
@table(uM_b(), uM_b())
def uz_b(p: Nat, q: Nat) -> Nat:
    return 0 if uP_b(0, p, q) == 0 and uP_b(1, p, q) == 0 else 1
def uTm_b(p: Nat, q: Nat, r: Nat, s: Nat) -> Real:
    return 0 if (uz_b(p, q) == 0 or uz_b(r, s) == 0) and (uz_b(p, s) == 0 or uz_b(q, r) == 0) and (uz_b(p, r) == 0 or uz_b(q, s) == 0) else uD2_b(p, q, r, s) * uG_b(p, q, r, s)
uppE_b = 252 / 3.324 + sum((uP_b(0, p, q) + uP_b(1, p, q)) * uh1_b(p, q) for p in range(uM_b()) for q in range(uM_b())) + sum((real(1) if q == p else 2) * sum(uTm_b(p, q, r, s) for r in range(uM_b()) for s in range(r + 1)) for p in range(uM_b()) for q in range(p + 1)) / 2
assert all(0 < uW_b(s, i, i) for s in range(2) for i in range(uoc_b(s)))

def tr1(u: Nat) -> Nat: ...
def tr2(u: Nat) -> Nat: ...
def sixj(L: Nat, K: Nat, a: Nat, b: Nat, c: Nat, d: Nat) -> Real: ...
def kapp(L: Nat, a: Nat, b: Nat) -> Real: ...
def tri(a: Nat, b: Nat) -> Nat:
    return a * (a + 1) // 2 + b
@table(9, 100, 9, 100, 12)
def projT(i: Nat, a: Nat, j: Nat, b: Nat, L: Nat) -> Real:
    return sum(0 if cg(L, M, i, a) == 0 else cg(L, M, i, a) * cg(L, M, j, b) for M in range(2 * L + 1))
def gbelow(c: Real, a: Real, n: Nat, r: Real, R: Real, k: Nat) -> Real:
    return (c if k == 0 else 0) if a == 0 else (qm_below_gaussian(c, a, n, r, R, k) if 0 < a else 0)
half = 0.5

def nE_a() -> Nat: ...
def exd_a(e: Nat) -> Real: ...
def ecen_a(e: Nat) -> Nat: ...
def edeg_a(e: Nat) -> Nat: ...
def nV_a() -> Nat: ...
def vcen_a(t: Nat) -> Nat: ...
def vexd_a(t: Nat) -> Real: ...
def vcd_a(t: Nat) -> Real: ...
def kinc_a(c: Nat) -> Real: ...
def delt_a() -> Real: ...
@table(nE_a())
def eex_a(e: Nat) -> Real:
    return max(exd_a(e), 0.001)
@table(nV_a())
def vex_a(t: Nat) -> Real:
    return abs(vexd_a(t))
def vco_a(w: Nat, t: Nat) -> Real:
    return (1 if t == 0 else 0) if w == 0 else (vcd_a(t) if vcen_a(t) == w - 1 else 0)
@table(3, 3, nV_a(), nV_a())
def uco_a(w: Nat, v: Nat, t: Nat, s: Nat) -> Real:
    return vco_a(w, t) * vco_a(v, s) if s == t else vco_a(w, t) * vco_a(v, s) + vco_a(w, s) * vco_a(v, t)
@table(nV_a(), nV_a())
def uA_a(t: Nat, s: Nat) -> Real:
    return onA(vcen_a(t), vex_a(t)) + onA(vcen_a(s), vex_a(s))
@table(nV_a(), nV_a())
def uB_a(t: Nat, s: Nat) -> Real:
    return onB(vcen_a(t), vex_a(t)) + onB(vcen_a(s), vex_a(s))
@table(nE_a(), nE_a())
def eA_a(e: Nat, f: Nat) -> Real:
    return onA(ecen_a(e), eex_a(e)) + onA(ecen_a(f), eex_a(f))
@table(nE_a(), nE_a())
def eB_a(e: Nat, f: Nat) -> Real:
    return onB(ecen_a(e), eex_a(e)) + onB(ecen_a(f), eex_a(f))
@table(nV_a(), nV_a())
def uS_a(t: Nat, s: Nat) -> Real:
    return uA_a(t, s) + uB_a(t, s)
@table(nE_a(), nE_a())
def eS_a(e: Nat, f: Nat) -> Real:
    return eA_a(e, f) + eB_a(e, f)
def Kdir_a(e: Nat, f: Nat, t: Nat, s: Nat) -> Real:
    return pref(eA_a(e, f) + uA_a(t, s), eB_a(e, f) + uB_a(t, s))
@table(tri(nE_a(), 0), tri(nV_a(), 0))
def Ktab_a(p: Nat, u: Nat) -> Real:
    return Kdir_a(tr1(p), tr2(p), tr1(u), tr2(u))
def Kget_a(e: Nat, f: Nat, t: Nat, s: Nat) -> Real:
    return Ktab_a(tri(e, f), tri(t, s)) if tr1(tri(e, f)) == e and tr2(tri(e, f)) == f and tr1(tri(t, s)) == t and tr2(tri(t, s)) == s else Kdir_a(e, f, t, s)
def Tdir_a(e: Nat, f: Nat, w: Nat, v: Nat, k: Nat, n: Nat) -> Real:
    return sum(uco_a(w, v, t, s) * baseI(ecen_a(e), eA_a(e, f) + uA_a(t, s), eB_a(e, f) + uB_a(t, s), k, n) for t in range(nV_a()) for s in range(t + 1))
def far_a(e: Nat, f: Nat, t: Nat, s: Nat) -> Real:
    return eB_a(e, f) + uB_a(t, s) if ecen_a(e) == 0 else eA_a(e, f) + uA_a(t, s)
@table(3, 3, nV_a(), nV_a())
def unz_a(w: Nat, v: Nat, t: Nat, s: Nat) -> Nat:
    return 0 if uco_a(w, v, t, s) == 0 else 1
def Tfast_a(e: Nat, f: Nat, w: Nat, v: Nat, k: Nat, n: Nat) -> Real:
    return (zd(1, 0) if ecen_a(e) == 0 else zd(0, 1)) ** n / real(2) ** k * sum(0 if unz_a(w, v, t, s) == 0 else (
        uco_a(w, v, t, s) * Kget_a(e, f, t, s) / (eS_a(e, f) + uS_a(t, s)) ** (k + n) * far_a(e, f, t, s) ** n) for t in range(nV_a()) for s in range(t + 1))
def Mdir_a(e: Nat, f: Nat, t: Nat, q: Nat) -> Real:
    return sum(vcd_a(s) * Kget_a(e, f, max(t, s), min(t, s)) / (eS_a(e, f) + uS_a(t, s)) ** q if vcen_a(s) == ecen_a(e) else 0 for s in range(nV_a()))
@table(tri(nE_a(), 0), nV_a(), 19)
def Mtab_a(p: Nat, t: Nat, q: Nat) -> Real:
    return Mdir_a(tr1(p), tr2(p), t, q) if q <= edeg_a(tr1(p)) + edeg_a(tr2(p)) else 0
def Mget_a(p: Nat, t: Nat, q: Nat) -> Real:
    return Mtab_a(p, t, q) if q <= edeg_a(tr1(p)) + edeg_a(tr2(p)) else Mdir_a(tr1(p), tr2(p), t, q)
def far1_a(e: Nat, f: Nat, t: Nat) -> Real:
    return eB_a(e, f) + onB(vcen_a(t), vex_a(t)) if ecen_a(e) == 0 else eA_a(e, f) + onA(vcen_a(t), vex_a(t))
def Town_a(p: Nat, w: Nat, k: Nat, n: Nat) -> Real:
    return (zd(1, 0) if ecen_a(tr1(p)) == 0 else zd(0, 1)) ** n / real(2) ** k * sum(0 if vco_a(w, t) == 0 else vco_a(w, t) * (far1_a(tr1(p), tr2(p), t) ** n * Mget_a(p, t, k + n)) for t in range(nV_a()))
def Tbest_a(p: Nat, w: Nat, v: Nat, k: Nat, n: Nat) -> Real:
    return Town_a(p, w, k, n) if v == ecen_a(tr1(p)) + 1 else Town_a(p, v, k, n) if w == ecen_a(tr1(p)) + 1 else Tfast_a(tr1(p), tr2(p), w, v, k, n)
def dlim_a(p: Nat, w: Nat) -> Nat:
    return edeg_a(tr1(p)) + edeg_a(tr2(p)) + (4 if w == 0 else 2 if tr2(w) == 0 else 0)
@table(tri(nE_a(), 0), 6, 12, 23)
def Ttab_a(p: Nat, w: Nat, k: Nat, n: Nat) -> Real:
    return Tbest_a(p, tr1(w), tr2(w), k, n) if 2 * k + n <= dlim_a(p, w) else 0
def Tget_a(e: Nat, f: Nat, w: Nat, v: Nat, k: Nat, n: Nat) -> Real:
    return Ttab_a(tri(e, f), tri(w, v), k // 2, n) if tr1(tri(e, f)) == e and tr2(tri(e, f)) == f and tr1(tri(w, v)) == w and tr2(tri(w, v)) == v and 2 * (k // 2) == k and k + n <= dlim_a(tri(e, f), tri(w, v)) else Tdir_a(e, f, w, v, k, n)
def Jdir_a(e: Nat, f: Nat, w: Nat, v: Nat, s: Nat, n: Nat) -> Real:
    return sum(0 if mom(k) == 0 else mom(k) * (binom(n, k) * Tget_a(e, f, w, v, s + k, n - k)) for k in range(n + 1))
@table(tri(nE_a(), 0), 6, 12, 23)
def Jtab_a(p: Nat, w: Nat, k: Nat, n: Nat) -> Real:
    return Jdir_a(tr1(p), tr2(p), tr1(w), tr2(w), 2 * k, n) if 2 * k + n <= dlim_a(p, w) else 0
def Jget_a(e: Nat, f: Nat, w: Nat, v: Nat, k: Nat, n: Nat) -> Real:
    return Jtab_a(tri(e, f), tri(w, v), k // 2, n) if tr1(tri(e, f)) == e and tr2(tri(e, f)) == f and tr1(tri(w, v)) == w and tr2(tri(w, v)) == v and 2 * (k // 2) == k and k + n <= dlim_a(tri(e, f), tri(w, v)) else Jdir_a(e, f, w, v, k, n)
def Pord_a(w: Nat, i: Nat, e: Nat, v: Nat, j: Nat, f: Nat) -> Real:
    return sum(0 if angT(i, j, n, m) == 0 else angT(i, j, n, m) * sum(0 if shiftT(ecen_a(e), ecen_a(f), m, u) == 0 else shiftT(ecen_a(e), ecen_a(f), m, u) * Jget_a(e, f, max(w, v), min(w, v), pdeg(i) - n + (pdeg(j) - m), n + u) for u in range(m + 1)) for n in range(pdeg(i) + 1) for m in range(pdeg(j) + 1))
def Pget_a(w: Nat, i: Nat, e: Nat, v: Nat, j: Nat, f: Nat) -> Real:
    return Pord_a(w, i, e, v, j, f) if f <= e else Pord_a(v, j, f, w, i, e)
def nG_a() -> Nat: ...
def gtyp_a(g: Nat) -> Nat: ...
def gpol_a(g: Nat) -> Nat: ...
def gexp_a(g: Nat) -> Nat: ...
def gzero_a(g: Nat) -> Nat: ...
def gpos_a(g: Nat) -> Nat: ...
def gmem_a(c: Nat, k: Nat) -> Nat: ...
def mxG_a() -> Nat: ...
def okin_a(t: Nat) -> Real:
    return 0 if t == 0 else kinc_a(0) if t == 1 else kinc_a(1) if t == 2 else kinc_a(0) + kinc_a(1)
def owt_a(t: Nat, w: Nat) -> Real:
    return (1 if t == w else 0) if t < 3 else delt_a() if w == 0 else 1
@table(nG_a(), 4)
def dco_a(g: Nat, r: Nat) -> Real:
    return (okin_a(gtyp_a(g)) * (eex_a(gexp_a(g)) * (2 * real(pdeg(gpol_a(g))) + 3)) if r == 0 else 0) + (-(okin_a(gtyp_a(g)) * (2 * eex_a(gexp_a(g)) * eex_a(gexp_a(g)))) if r == 3 else owt_a(gtyp_a(g), r))
def dpol_a(g: Nat, r: Nat) -> Nat:
    return nY() + gpol_a(g) if r == 3 else gpol_a(g)
def Gdir_a(g: Nat, h: Nat) -> Real:
    return sum(0 if dco_a(g, r) == 0 else dco_a(g, r) * sum(0 if dco_a(h, s) == 0 else dco_a(h, s) * Pget_a(r % 3, dpol_a(g, r), gexp_a(g), s % 3, dpol_a(h, s), gexp_a(h)) for s in range(4)) for r in range(4))
@table(nG_a(), mxG_a())
def Gtab_a(g: Nat, k: Nat) -> Real:
    return Gdir_a(g, gmem_a(pcl(gpol_a(g)), k)) if gmem_a(pcl(gpol_a(g)), k) <= g else 0
def Gord_a(g: Nat, h: Nat) -> Real:
    return Gtab_a(g, gpos_a(h)) if gmem_a(pcl(gpol_a(g)), gpos_a(h)) == h else Gdir_a(g, h)
def Gget_a(g: Nat, h: Nat) -> Real:
    return Gord_a(g, h) if h <= g else Gord_a(h, g)
assert 0 < nV_a() and vex_a(0) == 0 and 0 < delt_a() and all(0 < kinc_a(c) for c in range(2))
assert all(gpol_a(g) < nYB() and gzero_a(g) < nG_a() and gtyp_a(gzero_a(g)) == 0 and gpol_a(gzero_a(g)) == gpol_a(g) and gexp_a(gzero_a(g)) == gexp_a(g) for g in range(nG_a()))

def nT_a() -> Nat: ...
def nS_a() -> Nat: ...
def nC_a() -> Nat: ...
def mxF_a() -> Nat: ...
def mxB_a() -> Nat: ...
def fsh_a(p: Nat) -> Nat: ...
def fpol_a(p: Nat) -> Nat: ...
def flen_a(s: Nat) -> Nat: ...
def fco_a(s: Nat, t: Nat) -> Real: ...
def fdic_a(p: Nat, t: Nat) -> Nat: ...
def fpos_a(p: Nat) -> Nat: ...
def fmem_a(c: Nat, k: Nat) -> Nat: ...
def fnum_a(c: Nat) -> Nat: ...
def bnum_a(c: Nat) -> Nat: ...
def bmem_a(c: Nat, j: Nat) -> Nat: ...
def Wd_a(m: Nat, k: Nat, j: Nat) -> Real: ...
def Ld_a(m: Nat, k: Nat, j: Nat) -> Real: ...
def bgrp_a(m: Nat, j: Nat) -> Nat: ...
def bind0_a(m: Nat, j: Nat) -> Nat: ...
def blen_a(h: Nat) -> Nat: ...
def bco_a(h: Nat, t: Nat, j: Nat) -> Real: ...
def fcl_a(p: Nat) -> Nat:
    return pcl(fpol_a(p))
def FGdir_a(p: Nat, g: Nat) -> Real:
    return sum(fco_a(fsh_a(p), t) * Gget_a(fdic_a(p, t), g) for t in range(flen_a(fsh_a(p))))
@table(nT_a(), mxG_a())
def FGtab_a(p: Nat, k: Nat) -> Real:
    return FGdir_a(p, gmem_a(fcl_a(p), k)) if gmem_a(fcl_a(p), k) < nG_a() else 0
def FGget_a(p: Nat, g: Nat) -> Real:
    return FGtab_a(p, gpos_a(g)) if gmem_a(fcl_a(p), gpos_a(g)) == g and g < nG_a() else FGdir_a(p, g)
def FFdir_a(p: Nat, q: Nat) -> Real:
    return sum(fco_a(fsh_a(q), t) * FGget_a(p, fdic_a(q, t)) for t in range(flen_a(fsh_a(q))))
@table(nT_a(), mxF_a())
def FFtab_a(p: Nat, k: Nat) -> Real:
    return FFdir_a(p, fmem_a(fcl_a(p), k))
def FFget_a(p: Nat, q: Nat) -> Real:
    return FFtab_a(p, fpos_a(q)) if fmem_a(fcl_a(p), fpos_a(q)) == q else FFdir_a(p, q)
def FF_a(p: Nat, q: Nat) -> Real:
    return FFget_a(p, q) if fcl_a(p) == fcl_a(q) else 0
@table(nC_a() // 2 + 1, mxF_a(), mxB_a())
def Wtab_a(m: Nat, k: Nat, j: Nat) -> Real:
    return sum(Wd_a(m, k, j - bind0_a(m, j) + t) * bco_a(bgrp_a(m, j), t, bind0_a(m, j)) for t in range(blen_a(bgrp_a(m, j)))) if k < fnum_a(2 * m) and j < bnum_a(2 * m) else 0
def Wc_a(p: Nat, j: Nat) -> Real:
    return Wtab_a((fcl_a(p) + 1) // 2, fpos_a(p), j)
def Lc_a(p: Nat, k: Nat) -> Real:
    return Ld_a((fcl_a(p) + 1) // 2, fpos_a(p), k)
@table(nC_a(), mxB_a(), mxB_a())
def A1_a(c: Nat, j: Nat, i: Nat) -> Real:
    return Gget_a(bmem_a(c, i), gzero_a(bmem_a(c, j))) - Gget_a(bmem_a(c, i), bmem_a(c, j)) / delt_a() if j < bnum_a(c) and i < bnum_a(c) else 0
@table(nC_a(), mxB_a(), mxF_a())
def A2_a(c: Nat, j: Nat, k: Nat) -> Real:
    return 2 * FGget_a(fmem_a(c, k), gzero_a(bmem_a(c, j))) - FGget_a(fmem_a(c, k), bmem_a(c, j)) / delt_a() if j < bnum_a(c) and k < fnum_a(c) else 0
def R1dir_a(c: Nat, k: Nat, j: Nat) -> Real:
    return sum(Wtab_a((c + 1) // 2, k, i) * A1_a(c, j, i) for i in range(bnum_a(c))) - sum(0 if Ld_a((c + 1) // 2, k, i) == 0 else Ld_a((c + 1) // 2, k, i) * A2_a(c, j, i) for i in range(fnum_a(c)))
@table(nT_a(), mxB_a())
def R1tab_a(p: Nat, j: Nat) -> Real:
    return R1dir_a(fcl_a(p), fpos_a(p), j) if j < bnum_a(fcl_a(p)) else 0
@table(nT_a(), mxF_a())
def R2tab_a(p: Nat, l: Nat) -> Real:
    return sum(Wc_a(p, j) * FGget_a(fmem_a(fcl_a(p), l), bmem_a(fcl_a(p), j)) for j in range(bnum_a(fcl_a(p)))) - sum(0 if Lc_a(p, k) == 0 else Lc_a(p, k) * FFget_a(fmem_a(fcl_a(p), l), fmem_a(fcl_a(p), k)) for k in range(fnum_a(fcl_a(p)))) if l < fnum_a(fcl_a(p)) else 0
def K0_a(p: Nat, q: Nat) -> Real:
    return sum(Wc_a(q, j) * R1tab_a(p, j) for j in range(bnum_a(fcl_a(p)))) + sum(0 if Lc_a(q, k) == 0 else Lc_a(q, k) * R2tab_a(p, k) for k in range(fnum_a(fcl_a(p)))) / delt_a() if fcl_a(p) == fcl_a(q) else 0
@table(nT_a(), nT_a() - nS_a())
def Eh_a(p: Nat, h: Nat) -> Real:
    return (1 if p == nS_a() + h else 0) - (sum(Wc_a(p, j) * FGget_a(nS_a() + h, gzero_a(bmem_a(fcl_a(p), j))) for j in range(bnum_a(fcl_a(p)))) if fcl_a(nS_a() + h) == fcl_a(p) else 0)
def KK_a(p: Nat, q: Nat) -> Real:
    return K0_a(p, q) + 2 * (Lc_a(p, fpos_a(q)) if fcl_a(q) == fcl_a(p) else 0) - sum(0 if fcl_a(nS_a() + h) != fcl_a(p) else Eh_a(p, h) * Eh_a(q, h) for h in range(nT_a() - nS_a()))
def nCell_a() -> Nat: ...
def msh_a(i: Nat) -> Real: ...
def nL_a() -> Nat: ...
def nnod_a(c: Nat, l: Nat) -> Nat: ...
def node_a(c: Nat, l: Nat, k: Nat) -> Nat: ...
def nodk_a(c: Nat, l: Nat, i: Nat) -> Nat: ...
def ric_a(c: Nat, l: Nat, i: Nat) -> Real: ...
def ric0_a(c: Nat, l: Nat, i: Nat) -> Real:
    return 300 if nodk_a(c, l, i) < nnod_a(c, l) and node_a(c, l, nodk_a(c, l, i)) == i else ric_a(c, l, i)
def vcell_a(c: Nat, r: Real, R: Real, k: Nat) -> Real:
    return sum(gbelow(vcd_a(t), vex_a(t), 3, r, R, k) if vcen_a(t) == c else 0 for t in range(nV_a()))
def vlow_a(c: Nat, r: Real, R: Real) -> Real:
    return (vcell_a(c, r, R, 0) + sum(min(0, vcell_a(c, r, R, k + 1)) for k in range(3))) / kinc_a(c)
@table(2, nCell_a())
def vlt_a(c: Nat, i: Nat) -> Real:
    return vlow_a(c, msh_a(i), msh_a(i + 1))
def nH_a(c: Nat) -> Nat:
    return sum((2 * l + 1) * nnod_a(c, l) for l in range(nL_a()))
def hid_a(c: Nat, i: Nat) -> Nat:
    return nS_a() + (i if c == 0 else nH_a(0) + i)
assert all(fcl_a(p) < nC_a() and fpos_a(p) < fnum_a(fcl_a(p)) and fmem_a(fcl_a(p), fpos_a(p)) == p and all(fdic_a(p, t) < nG_a() and gpol_a(fdic_a(p, t)) == fpol_a(p) for t in range(flen_a(fsh_a(p)))) for p in range(nT_a()))
assert all(fmem_a(c, k) < nT_a() and fcl_a(fmem_a(c, k)) == c and fpos_a(fmem_a(c, k)) == k for c in range(nC_a()) for k in range(fnum_a(c)))
assert all(bmem_a(c, j) < nG_a() and gtyp_a(bmem_a(c, j)) == 3 and pcl(gpol_a(bmem_a(c, j))) == c for c in range(nC_a()) for j in range(bnum_a(c)))
assert nT_a() == nS_a() + (nH_a(0) + nH_a(1)) and msh_a(0) == 0 and 0 <= msh_a(nCell_a()) and all(0 <= msh_a(i) and msh_a(i) < msh_a(i + 1) for i in range(nCell_a()))
assert all(nnod_a(c, nL_a()) == 0 and 0 <= vlow_a(c, msh_a(nCell_a()), 0) and all(0 <= ric_a(c, l, nCell_a()) and all(
    max(ric0_a(c, l, i) + ric0_a(c, l, i) ** 2, ric_a(c, l, i + 1) + ric_a(c, l, i + 1) ** 2) + max(msh_a(i) * ((ric_a(c, l, i + 1) - ric0_a(c, l, i)) / (msh_a(i + 1) - msh_a(i))), msh_a(i + 1) * ((ric_a(c, l, i + 1) - ric0_a(c, l, i)) / (msh_a(i + 1) - msh_a(i))))
    <= l * (real(l) + 1) + 2 * min(msh_a(i) ** 2 * vlt_a(c, i), msh_a(i + 1) ** 2 * vlt_a(c, i)) for i in range(nCell_a())) for l in range(nL_a() + 1)) for c in range(2))
assert all(all(gtyp_a(fdic_a(hid_a(c, i), t)) == c + 1 for i in range(nH_a(c)) for t in range(flen_a(fsh_a(hid_a(c, i))))) and psd(nH_a(c), lambda i, j: -sum(fco_a(fsh_a(hid_a(c, j)), t) * FGget_a(hid_a(c, i), gzero_a(fdic_a(hid_a(c, j), t))) for t in range(flen_a(fsh_a(hid_a(c, j))))) - (real(1) if i == j else 0)) for c in range(2))

def nB_a() -> Nat: ...
def nBand_a() -> Nat: ...
def btd_a(b: Nat) -> Real: ...
def bwt_a(b: Nat) -> Real: ...
def band_a(b: Nat) -> Nat: ...
def bown_a(b: Nat) -> Nat: ...
def bamp_a(b: Nat) -> Real: ...
def bad_a(b: Nat) -> Real: ...
def bpow_a(b: Nat) -> Nat: ...
def nRef_a(b: Nat) -> Nat: ...
def rco_a(b: Nat, f: Nat) -> Real: ...
def rexd_a(b: Nat, f: Nat) -> Real: ...
def rcen_a(b: Nat, f: Nat) -> Nat: ...
def nJ_a() -> Nat: ...
def nGr_a() -> Nat: ...
def jpol_a(j: Nat) -> Nat: ...
def jgr_a(j: Nat) -> Nat: ...
def hcen_a(h: Nat) -> Nat: ...
def hdeg_a(h: Nat) -> Nat: ...
def nMo_a() -> Nat: ...
def mnum_a(h: Nat) -> Nat: ...
def mang_a(a: Nat) -> Nat: ...
def mrad_a(a: Nat) -> Nat: ...
def mid_a(j: Nat, n: Nat) -> Nat: ...
def nFe_a(b: Nat, c: Nat) -> Nat: ...
def mexd_a(b: Nat, c: Nat, f: Nat) -> Real: ...
def mco_a(h: Nat, n: Nat, b: Nat, f: Nat) -> Real: ...
def nPm_a() -> Nat: ...
def pmsh_a(i: Nat) -> Real: ...
def hardyc_a(c: Nat) -> Real: ...
def vshift_a(c: Nat) -> Real: ...
def kshift_a() -> Real: ...
def bt_a(b: Nat) -> Real:
    return max(btd_a(b), 0.000000001)
def b2t_a(b: Nat) -> Real:
    return 2 * bt_a(band_a(b))
def bexp_a(b: Nat) -> Real:
    return abs(bad_a(b))
def rex_a(b: Nat, f: Nat) -> Real:
    return max(rexd_a(b, f), 0.000000001)
@table(nB_a(), 2, 12)
def mex_a(b: Nat, c: Nat, f: Nat) -> Real:
    return max(mexd_a(b, c, f), 0.000000001)
def gnorm_a(p: Real) -> Real:
    return tp3 * sig(p) ** 3
def chi_a(b: Nat, r: Real) -> Real:
    return 1 - (1 - exp(-bexp_a(b) * r ** 2)) ** bpow_a(b)
@table(nB_a(), 8)
def cco_a(b: Nat, k: Nat) -> Real:
    return bamp_a(b) * ((-1) ** k * choose(bpow_a(b), k + 1))
@table(nB_a(), 8)
def cex_a(b: Nat, k: Nat) -> Real:
    return (real(k) + 1) * bexp_a(b)
@table(nB_a())
def bnorm_a(b: Nat) -> Real:
    return gnorm_a(b2t_a(b) + b2t_a(b))
@table(nB_a(), 18, 8)
def rpc_a(b: Nat, f: Nat, k: Nat) -> Real:
    return cco_a(b, k) * rco_a(b, f) * gnorm_a(b2t_a(b) + rex_a(b, f))
@table(nB_a(), 18, 8)
def rpe_a(b: Nat, f: Nat, k: Nat) -> Real:
    return cex_a(b, k) + b2t_a(b) * rex_a(b, f) / (b2t_a(b) + rex_a(b, f))
def znuc_a(c: Nat) -> Real:
    return 28 if c == 0 else 9
def pcell_a(c: Nat, r: Real, R: Real, m: Nat) -> Real:
    return qm_below_poles(hardyc_a(c), -znuc_a(c), 8, r, R, m) + sum(gbelow(-vcd_a(t), vex_a(t), 8, r, R, m) if vcen_a(t) == c else 0 for t in range(nV_a())) + sum(
        sum(sum(gbelow(rpc_a(b, f, k), rpe_a(b, f, k), 8, r, R, m) for k in range(bpow_a(b))) if rcen_a(b, f) == c else 0 for f in range(nRef_a(b)))
        + (sum(gbelow(-(bnorm_a(b) * cco_a(b, k) * cco_a(b, l) / 2), cex_a(b, k) + cex_a(b, l), 8, r, R, m) for k in range(bpow_a(b)) for l in range(bpow_a(b))) if bown_a(b) == c else 0) for b in range(nB_a()))
def kcell_a(r: Real, R: Real, m: Nat) -> Real:
    return qm_below_poles(0, 1, 8, r, R, m) + sum(gbelow(-bwt_a(b), bt_a(b), 8, r, R, m) for b in range(nBand_a()))
def rself_a(b: Nat) -> Real:
    return sum(rco_a(b, f) * sum(rco_a(b, g) * (gnorm_a(rex_a(b, f) + rex_a(b, g)) * exp(-(rex_a(b, f) * rex_a(b, g) / (rex_a(b, f) + rex_a(b, g))) * zd(rcen_a(b, f), rcen_a(b, g)) ** 2)) for g in range(nRef_a(b))) for f in range(nRef_a(b)))
def jcen_a(j: Nat) -> Nat:
    return hcen_a(jgr_a(j))
def Odir_a(i: Nat, j: Nat, b: Nat, f: Nat, g: Nat) -> Real:
    return ovl(jpol_a(i), jcen_a(i), jpol_a(j), jcen_a(j), onA(jcen_a(i), mex_a(b, jcen_a(i), f)) + onA(jcen_a(j), mex_a(b, jcen_a(j), g)), onB(jcen_a(i), mex_a(b, jcen_a(i), f)) + onB(jcen_a(j), mex_a(b, jcen_a(j), g)))
@table(121, 6, 8, nJ_a() - 121, 8)
def Otab_a(i: Nat, b: Nat, f: Nat, j: Nat, g: Nat) -> Real:
    return Odir_a(i, j + 121, b + 5, f, g) if pcl(jpol_a(i)) == pcl(jpol_a(j + 121)) else 0
def Oget_a(i: Nat, j: Nat, b: Nat, f: Nat, g: Nat) -> Real:
    return Otab_a(i, b - 5, f, j - 121, g) if i < 121 and j - 121 + 121 == j and b - 5 + 5 == b and pcl(jpol_a(i)) == pcl(jpol_a(j)) else Odir_a(i, j, b, f, g)
@table(2, 21, nB_a(), 8, 8)
def O1tab_a(c: Nat, d: Nat, b: Nat, f: Nat, g: Nat) -> Real:
    return omg(d, mex_a(b, c, f) + mex_a(b, c, g))
def MGord_a(i: Nat, n: Nat, j: Nat, m: Nat) -> Real:
    return sum(sum(mco_a(jgr_a(i), n, b, f) * sum(mco_a(jgr_a(j), m, b, g) * (tp3 * yy(jpol_a(i), jpol_a(j)) * O1tab_a(jcen_a(j), pdeg(jpol_a(i)) + pdeg(jpol_a(j)), b, f, g) if jcen_a(i) == jcen_a(j) else Oget_a(i, j, b, f, g)) for g in range(nFe_a(b, jcen_a(j)))) for f in range(nFe_a(b, jcen_a(i)))) for b in range(nB_a())) if pcl(jpol_a(i)) == pcl(jpol_a(j)) else 0
def MG_a(a: Nat, b: Nat) -> Real:
    return MGord_a(mang_a(a), mrad_a(a), mang_a(b), mrad_a(b)) if mang_a(a) <= mang_a(b) else MGord_a(mang_a(b), mrad_a(b), mang_a(a), mrad_a(a))
def nX_a(b: Nat, c: Nat) -> Nat:
    return bpow_a(b) * nFe_a(b, c)
@table(nGr_a(), 17, nB_a(), 32)
def gco_a(h: Nat, n: Nat, b: Nat, x: Nat) -> Real:
    return cco_a(b, x // nFe_a(b, hcen_a(h))) * mco_a(h, n, b, x % nFe_a(b, hcen_a(h))) * (gnorm_a(mex_a(b, hcen_a(h), x % nFe_a(b, hcen_a(h))) + b2t_a(b)) * (b2t_a(b) / (mex_a(b, hcen_a(h), x % nFe_a(b, hcen_a(h))) + b2t_a(b))) ** hdeg_a(h)) if x < nX_a(b, hcen_a(h)) else 0
def gex_a(c: Nat, b: Nat, x: Nat) -> Real:
    return cex_a(b, x // nFe_a(b, c)) + mex_a(b, c, x % nFe_a(b, c)) * b2t_a(b) / (mex_a(b, c, x % nFe_a(b, c)) + b2t_a(b))
def rstep_a(i: Nat) -> Real:
    return i * 3.324 / 4000
assert all(band_a(b) < nBand_a() and bown_a(b) < 2 and all(rcen_a(b, f) < 2 and (bown_a(b) == rcen_a(b, f) or bexp_a(b) == 0) for f in range(nRef_a(b))) and all(nFe_a(b, jcen_a(j)) == 0 or bown_a(b) == jcen_a(j) or bexp_a(b) == 0 for j in range(nJ_a())) for b in range(nB_a()))
assert all(sum(bnorm_a(b) * (bamp_a(b) * chi_a(b, rstep_a(i) if bown_a(b) == 0 else rstep_a(3999 - i))) ** 2 if band_a(b) == a else 0 for b in range(nB_a())) <= bwt_a(a) for a in range(nBand_a()) for i in range(4000))
assert 0 < nPm_a() and pmsh_a(0) == 0 and pmsh_a(nPm_a()) == 0 and kshift_a() <= 0 and all(kshift_a() <= kcell_a(pmsh_a(i), pmsh_a(i + 1), 0) + sum(min(0, kcell_a(pmsh_a(i), pmsh_a(i + 1), k + 1)) for k in range(8)) for i in range(nPm_a()))
assert all(0 < hardyc_a(c) and all(vshift_a(c) <= pcell_a(c, pmsh_a(i), pmsh_a(i + 1), 0) + sum(min(0, pcell_a(c, pmsh_a(i), pmsh_a(i + 1), k + 1)) for k in range(8)) for i in range(nPm_a())) for c in range(2))
assert all(jpol_a(j) < nY() and jgr_a(j) < nGr_a() and pdeg(jpol_a(j)) == hdeg_a(jgr_a(j)) and all(mid_a(j, n) < nMo_a() and mang_a(mid_a(j, n)) == j and mrad_a(mid_a(j, n)) == n for n in range(mnum_a(jgr_a(j)))) for j in range(nJ_a()))
assert all(mang_a(a) < nJ_a() and mrad_a(a) < mnum_a(jgr_a(mang_a(a))) and mid_a(mang_a(a), mrad_a(a)) == a for a in range(nMo_a()))
assert psd(nMo_a(), lambda a, b: (real(1) if a == b else 0) - MG_a(a, b))

def nI_a() -> Nat: ...
def nO_a() -> Nat: ...
def fang_a(p: Nat) -> Nat: ...
def frad_a(p: Nat) -> Nat: ...
def fid_a(j: Nat, k: Nat) -> Nat: ...
def hsh_a(h: Nat, k: Nat) -> Nat: ...
def hexp_a(h: Nat, t: Nat) -> Nat: ...
def hnE_a(h: Nat) -> Nat: ...
def hnF_a(h: Nat) -> Nat: ...
def hnO_a(h: Nat) -> Nat: ...
def hnI_a(h: Nat) -> Nat: ...
def hio_a(h: Nat, k: Nat) -> Nat: ...
def xd_a(g: Nat, n: Nat, i: Nat, h: Nat, k: Nat) -> Real: ...
def pid_a(h: Nat, k: Nat, g: Nat, e: Nat) -> Nat: ...
def pinf_a(p: Nat, r: Nat) -> Nat: ...
def nPi_a() -> Nat: ...
def ton_a(h: Nat, g: Nat, e: Nat) -> Nat: ...
def etad_a(p: Nat, b: Nat) -> Real: ...
def xx_a(g: Nat, n: Nat, h: Nat, k: Nat, e: Nat, l: Nat) -> Real:
    return xd_a(g, n, hio_a(h, k), e, l) if k < hnI_a(h) else 0
def xy_a(g: Nat, n: Nat, h: Nat, k: Nat, e: Nat, l: Nat) -> Real:
    return xx_a(g, n, h, k, e, l) - xx_a(g, n, e, l, h, k)
@table(nJ_a(), nJ_a(), nJ_a())
def Gs_a(m: Nat, i: Nat, j: Nat) -> Real:
    return gau(jpol_a(m), min(jpol_a(i), jpol_a(j)), max(jpol_a(i), jpol_a(j))) if min(jpol_a(i), jpol_a(j)) < 9 and jcen_a(i) == jcen_a(m) and jcen_a(j) == jcen_a(m) else 0
def hco_a(h: Nat, k: Nat, t: Nat) -> Real:
    return fco_a(hsh_a(h, k), t)
def hex_a(h: Nat, t: Nat) -> Real:
    return eex_a(hexp_a(h, t))
@table(240)
def qr_a(r: Nat) -> Real:
    return exp(r / 19 - 9.5)
@table(nGr_a(), 17, nB_a(), 240)
def qG_a(g: Nat, n: Nat, b: Nat, r: Nat) -> Real:
    return qr_a(r) ** hdeg_a(g) * sum(gco_a(g, n, b, x) * exp(-gex_a(hcen_a(g), b, x) * qr_a(r) ** 2) for x in range(nX_a(b, hcen_a(g)))) if n < mnum_a(g) else 0
@table(nGr_a(), 60, 240)
def qF_a(h: Nat, k: Nat, r: Nat) -> Real:
    return qr_a(r) ** hdeg_a(h) * sum(hco_a(h, k, t) * exp(-hex_a(h, t) * qr_a(r) ** 2) for t in range(hnE_a(h))) if k < hnF_a(h) else 0
@table(nPi_a(), 17, 240)
def qO_a(p: Nat, n: Nat, r: Nat) -> Real:
    return qr_a(r) ** 3 / 19 * sum(xy_a(pinf_a(p, 2), n, pinf_a(p, 0), pinf_a(p, 1), pinf_a(p, 3), l) * qF_a(pinf_a(p, 3), l, r) for l in range(hnO_a(pinf_a(p, 3))))
@table(nPi_a(), nB_a(), 240)
def qP_a(p: Nat, b: Nat, r: Nat) -> Real:
    return 0 if nFe_a(b, hcen_a(pinf_a(p, 0))) == 0 else sum(qO_a(p, n, r) * qG_a(pinf_a(p, 2), n, b, r) for n in range(mnum_a(pinf_a(p, 2))))
@table(nPi_a(), nB_a(), 60)
def dfit_a(p: Nat, b: Nat, k: Nat) -> Real:
    return (2 * hdeg_a(pinf_a(p, 2)) + 1) / (2 * hdeg_a(pinf_a(p, 0)) + 1) * kapp(hdeg_a(pinf_a(p, 2)), hdeg_a(pinf_a(p, 0)), hdeg_a(pinf_a(p, 3))) ** 2 * sum(qP_a(p, b, r) * qF_a(pinf_a(p, 0), k, r) for r in range(240)) if k < hnF_a(pinf_a(p, 0)) and 0 < nFe_a(b, hcen_a(pinf_a(p, 0))) else 0
def Ac_a(j: Nat, g: Nat, e: Nat, N: Nat, A: Nat) -> Real:
    return sum(sum((0 if Gs_a(m, j, i) == 0 else Gs_a(m, j, i) * sum(0 if pco(jpol_a(m), n, a) == 0 else pco(jpol_a(m), n, a) * sum(pco(jpol_a(i), q, b) if n + q == N and a + b == A else 0 for q in range(pdeg(jpol_a(i)) + 1) for b in range(pdeg(jpol_a(i)) + 1 - q)) for n in range(pdeg(jpol_a(m)) + 1) for a in range(pdeg(jpol_a(m)) + 1 - n))) if jgr_a(i) == e else 0 for i in range(nJ_a())) if jgr_a(m) == g else 0 for m in range(nJ_a()))
def AAd_a(j: Nat, g: Nat, e: Nat, w: Nat) -> Real:
    d = hdeg_a(g) + hdeg_a(e)
    @table(d + 1, d + 1)
    def C(N: Nat, A: Nat) -> Real:
        return Ac_a(j, g, e, N, A) if A < d + 1 - N else 0
    return tp3 * (sum(C(n, a) * sum(C(m, b) * (mom(a + b) * mom(d - n - a + (d - m - b)) * mom(n + m)) for m in range(d + 1) for b in range(d + 1 - m)) for n in range(d + 1) for a in range(d + 1 - n)) if w == 0 else
        sum(C(n, a) * sum(pco(jpol_a(j), m, b) * (mom(a + b) * mom(d - n - a + (pdeg(jpol_a(j)) - m - b)) * mom(n + m)) for m in range(pdeg(jpol_a(j)) + 1) for b in range(pdeg(jpol_a(j)) + 1 - m)) for n in range(d + 1) for a in range(d + 1 - n)))
@table(nJ_a(), nGr_a(), nGr_a(), 2)
def AA_a(j: Nat, g: Nat, e: Nat, w: Nat) -> Real:
    return 0 if ton_a(jgr_a(j), g, e) == 0 else AAd_a(j, g, e, w)
def eta_a(p: Nat, b: Nat) -> Real:
    return max(etad_a(p, b), 0.000000000001)
def occn_a(h: Nat, k: Nat) -> Real:
    return 1 if k < hnI_a(h) else 0
def zex_a(g: Nat, e: Nat, b: Nat, z: Nat) -> Real:
    return gex_a(hcen_a(g), b, z // hnO_a(e)) + hex_a(e, z % hnO_a(e))
def yo_a(h: Nat, k: Nat, g: Nat, e: Nat, n: Nat, t: Nat) -> Real:
    return sum(xy_a(g, n, h, k, e, l) * hco_a(e, l, t) for l in range(hnO_a(e)))
def Lossd_a(h: Nat, g: Nat, e: Nat, b: Nat) -> Real:
    nz = nX_a(b, hcen_a(g)) * hnO_a(e)
    d = hdeg_a(g) + hdeg_a(e)
    @table(nz)
    def Z(z: Nat) -> Real:
        return zex_a(g, e, b, z)
    @table(nz, nz)
    def W1(z: Nat, y: Nat) -> Real:
        return omg(d + d, Z(z) + Z(y)) if y < z else 0
    @table(nz, hnE_a(h))
    def W2(z: Nat, t: Nat) -> Real:
        return omg(d + hdeg_a(h), Z(z) + hex_a(h, t))
    @table(hnE_a(h), hnE_a(h))
    def W3(s: Nat, t: Nat) -> Real:
        return omg(hdeg_a(h) + hdeg_a(h), hex_a(h, s) + hex_a(h, t))
    @table(nz, nX_a(b, hcen_a(g)), hnI_a(e))
    def T1(z: Nat, x: Nat, l: Nat) -> Real:
        return sum(hco_a(e, l, t) * (W1(z, t + hnO_a(e) * x) if t + hnO_a(e) * x < z else W1(t + hnO_a(e) * x, z) if z < t + hnO_a(e) * x else omg(d + d, Z(z) + Z(z))) for t in range(hnO_a(e)))
    @table(nX_a(b, hcen_a(g)), hnI_a(e), nX_a(b, hcen_a(g)), hnI_a(e))
    def T2(x: Nat, l: Nat, y: Nat, m: Nat) -> Real:
        return sum(hco_a(e, l, t) * T1(t + hnO_a(e) * x, y, m) for t in range(hnO_a(e)))
    def one(k: Nat) -> Real:
        @table(mnum_a(g), hnO_a(e))
        def O(n: Nat, t: Nat) -> Real:
            return yo_a(h, k, g, e, n, t)
        @table(nz)
        def C(z: Nat) -> Real:
            return sum(gco_a(g, n, b, z // hnO_a(e)) * O(n, z % hnO_a(e)) for n in range(mnum_a(g)))
        @table(hnE_a(h))
        def E(t: Nat) -> Real:
            return sum(dfit_a(pid_a(h, k, g, e), b, l) * hco_a(h, l, t) for l in range(hnF_a(h)))
        @table(nX_a(b, hcen_a(g)), hnI_a(e))
        def B(x: Nat, l: Nat) -> Real:
            return sum(gco_a(g, n, b, x) * xy_a(g, n, h, k, e, l) for n in range(mnum_a(g)))
        r1 = sum(B(x, l) * sum(B(y, m) * T2(x, l, y, m) for y in range(nX_a(b, hcen_a(g))) for m in range(hnI_a(e))) for x in range(nX_a(b, hcen_a(g))) for l in range(hnI_a(e))) if hnI_a(h) <= k and hnI_a(e) <= hnO_a(e) else sum(C(z) * (C(z) * omg(d + d, Z(z) + Z(z)) + 2 * sum(C(y) * W1(z, y) for y in range(z))) for z in range(nz))
        r2 = sum(C(z) * sum(E(t) * W2(z, t) for t in range(hnE_a(h))) for z in range(nz))
        r3 = sum(E(z) * sum(E(t) * W3(z, t) for t in range(hnE_a(h))) for z in range(hnE_a(h)))
        r4 = sum(C(z) * sum(hco_a(h, k, t) * W2(z, t) for t in range(hnE_a(h))) for z in range(nz))
        r5 = sum(E(z) * sum(hco_a(h, k, t) * W3(z, t) for t in range(hnE_a(h))) for z in range(hnE_a(h)))
        r6 = sum(hco_a(h, k, z) * sum(hco_a(h, k, t) * W3(z, t) for t in range(hnE_a(h))) for z in range(hnE_a(h)))
        return sum(occn_a(h, k) * (AA_a(j, g, e, 1) * r4 - tp3 * yy(jpol_a(j), jpol_a(j)) * (r5 + eta_a(pid_a(h, k, g, e), b) * r6)) - (AA_a(j, g, e, 0) * r1 - 2 * AA_a(j, g, e, 1) * r2 + tp3 * yy(jpol_a(j), jpol_a(j)) * r3) / (4 * eta_a(pid_a(h, k, g, e), b)) if jgr_a(j) == h else 0 for j in range(nJ_a()))
    return sum(0 if pid_a(h, k, g, e) == 0 else one(k) for k in range(hnO_a(h)))
@table(nB_a(), nGr_a(), nGr_a(), nGr_a())
def Loss_a(b: Nat, h: Nat, g: Nat, e: Nat) -> Real:
    return 0 if ton_a(h, g, e) == 0 else Lossd_a(h, g, e, b)
lossT_a = sum(Loss_a(b, h, g, e) for b in range(nB_a()) for h in range(nGr_a()) for g in range(nGr_a()) for e in range(nGr_a()))
@table(nGr_a(), 30, 60)
def DT_a(h: Nat, k: Nat, l: Nat) -> Real:
    return sum(0 if pid_a(h, k, g, e) == 0 else dfit_a(pid_a(h, k, g, e), b, l) + ((2 * occn_a(h, k) - 1) * eta_a(pid_a(h, k, g, e), b) if k == l else 0) for b in range(nB_a()) for g in range(nGr_a()) for e in range(nGr_a()))
assert nI_a() <= nO_a() and nO_a() <= nS_a() and all(hnO_a(h) <= hnE_a(h) and hnO_a(h) <= hnF_a(h) and all(t < hnO_a(h) or hco_a(h, k, t) == 0 for k in range(hnO_a(h)) for t in range(hnE_a(h))) for h in range(nGr_a()))
assert all(fid_a(j, k) < nS_a() and fang_a(fid_a(j, k)) == j and frad_a(fid_a(j, k)) == k and (fid_a(j, k) < nO_a() or hnO_a(jgr_a(j)) <= k) and fsh_a(fid_a(j, k)) == hsh_a(jgr_a(j), k) and flen_a(hsh_a(jgr_a(j), k)) == hnE_a(jgr_a(j)) and all(
    gtyp_a(fdic_a(fid_a(j, k), t)) == 0 and gpol_a(fdic_a(fid_a(j, k), t)) == jpol_a(j) and gexp_a(fdic_a(fid_a(j, k), t)) == hexp_a(jgr_a(j), t) and ecen_a(hexp_a(jgr_a(j), t)) == jcen_a(j) for t in range(hnE_a(jgr_a(j)))) for j in range(nJ_a()) for k in range(hnF_a(jgr_a(j))))
assert all(frad_a(p) < hnF_a(jgr_a(fang_a(p))) and fid_a(fang_a(p), frad_a(p)) == p for p in range(nS_a()))
assert all(fang_a(p) < nJ_a() and frad_a(p) < hnO_a(jgr_a(fang_a(p))) and (p < nI_a() or hnI_a(jgr_a(fang_a(p))) <= frad_a(p)) for p in range(nO_a()))
assert all((all(xy_a(g, n, h, k, e, l) == 0 for n in range(mnum_a(g)) for l in range(hnO_a(e))) if pid_a(h, k, g, e) == 0 else ton_a(h, g, e) != 0 and hcen_a(g) == hcen_a(h) and hcen_a(e) == hcen_a(h)) for h in range(nGr_a()) for k in range(hnO_a(h)) for g in range(nGr_a()) for e in range(nGr_a()))

def bkd_a(i: Nat, a: Nat) -> Nat: ...
def mblk_a(m: Nat) -> Nat: ...
def dd0_a(g: Nat, n: Nat) -> Real: ...
def psz_a(q: Nat, L: Nat) -> Nat: ...
def ppos_a(i: Nat, a: Nat, L: Nat) -> Nat: ...
def prep_a(q: Nat, L: Nat, x: Nat, r: Nat) -> Nat: ...
def Cd_a(w: Nat, q: Nat, L: Nat, x: Nat, r: Nat) -> Real: ...
def Cdiag_a(w: Nat, p: Nat) -> Real: ...
def Csc_a(p: Nat) -> Real: ...
def mxP_a() -> Nat: ...
def bq_a(c: Nat) -> Nat: ...
def nZ_a() -> Nat: ...
def zv_a(p: Nat, m: Nat) -> Real: ...
@table(nGr_a(), 17)
def dpar_a(g: Nat, n: Nat) -> Real:
    return max(dd0_a(g, n), 0.000000001)
@table(2, nGr_a(), 17)
def dk_a(w: Nat, g: Nat, n: Nat) -> Real:
    return (1 + dpar_a(g, n)) ** 2 / dpar_a(g, n) if w == 0 else (1 + dpar_a(g, n)) / 2
@table(nI_a(), nO_a(), nGr_a(), 17)
def xp_a(i: Nat, a: Nat, g: Nat, n: Nat) -> Real:
    return xx_a(g, n, jgr_a(fang_a(i)), frad_a(i), jgr_a(fang_a(a)), frad_a(a))
def Zrad_a(w: Nat, g: Nat, i: Nat, a: Nat, j: Nat, b: Nat) -> Real:
    return sum(dk_a(w, g, n) * (xp_a(i, a, g, n) * xp_a(j, b, g, n)) for n in range(mnum_a(g)))
@table(nI_a(), nJ_a(), nJ_a())
def gnz_a(i: Nat, a: Nat, m: Nat) -> Nat:
    return 0 if Gs_a(m, fang_a(i), a) == 0 else 1
def rp2_a(g: Nat, x: Nat, r: Nat) -> Nat:
    return prep_a(2 * hcen_a(g) + hdeg_a(g) % 2, hdeg_a(g), x, r)
@table(2, nGr_a(), mxP_a(), mxP_a())
def ZT_a(w: Nat, g: Nat, x: Nat, y: Nat) -> Real:
    return Zrad_a(w, g, rp2_a(g, x, 0), rp2_a(g, x, 1), rp2_a(g, y, 0), rp2_a(g, y, 1))
@table(nI_a(), nO_a(), nGr_a())
def zok_a(i: Nat, a: Nat, g: Nat) -> Nat:
    return 1 if jgr_a(fang_a(rp2_a(g, ppos_a(i, a, hdeg_a(g)), 0))) == jgr_a(fang_a(i)) and frad_a(rp2_a(g, ppos_a(i, a, hdeg_a(g)), 0)) == frad_a(i) and jgr_a(fang_a(rp2_a(g, ppos_a(i, a, hdeg_a(g)), 1))) == jgr_a(fang_a(a)) and frad_a(rp2_a(g, ppos_a(i, a, hdeg_a(g)), 1)) == frad_a(a) else 0
def Zget_a(w: Nat, g: Nat, i: Nat, a: Nat, j: Nat, b: Nat) -> Real:
    return ZT_a(w, g, ppos_a(i, a, hdeg_a(g)), ppos_a(j, b, hdeg_a(g))) if zok_a(i, a, g) == 1 and zok_a(j, b, g) == 1 else Zrad_a(w, g, i, a, j, b)
@table(nI_a(), nJ_a(), nJ_a() + 1)
def gcnt_a(i: Nat, a: Nat, m: Nat) -> Nat:
    return sum(gnz_a(i, a, u) for u in range(m))
@table(nI_a(), nJ_a(), 12)
def glst_a(i: Nat, a: Nat, r: Nat) -> Nat:
    return sum(m if gnz_a(i, a, m) == 1 and gcnt_a(i, a, m) == r else 0 for m in range(nJ_a()))
def Zt_a(w: Nat, i: Nat, a: Nat, j: Nat, b: Nat, m: Nat) -> Real:
    return 0 if gnz_a(j, fang_a(b), m) == 0 else Gs_a(m, fang_a(i), fang_a(a)) * Gs_a(m, fang_a(j), fang_a(b)) * Zget_a(w, jgr_a(m), i, a, j, b)
def Zm_a(w: Nat, i: Nat, a: Nat, j: Nat, b: Nat) -> Real:
    return sum(Zt_a(w, i, a, j, b, glst_a(i, fang_a(a), r)) for r in range(gcnt_a(i, fang_a(a), nJ_a()))) if bkd_a(i, a) < 16 and bkd_a(j, b) == bkd_a(i, a) else 0
@table(2, 4, 12, mxP_a(), mxP_a())
def N01_a(w: Nat, q: Nat, L: Nat, x: Nat, y: Nat) -> Real:
    return Csc_a(prep_a(q, L, x, 1)) * Csc_a(prep_a(q, L, y, 1)) * (sum(Cd_a(w, q, L, x, r) * Cd_a(w, q, L, y, r) for r in range(min(x, y) + 1)) + (Cdiag_a(w, prep_a(q, L, x, 1)) if x == y else 0)) if max(x, y) < psz_a(q, L) else 0
def fl_a(p: Nat) -> Nat:
    return pdeg(fpol_a(p))
def N2_a(c: Nat, L: Nat, i: Nat, a: Nat, j: Nat, b: Nat) -> Real:
    q = 2 * c + (fl_a(j) + fl_a(a)) % 2
    return sum(0 if sixj(K, L, fl_a(j), fl_a(a), fl_a(i), fl_a(b)) == 0 else sixj(K, L, fl_a(j), fl_a(a), fl_a(i), fl_a(b)) * sum(N01_a(w, q, K, ppos_a(j, a, K), ppos_a(i, b, K)) for w in range(2)) for K in range(12)) - (
        kapp(L, fl_a(i), fl_a(a)) * kapp(L, fl_a(j), fl_a(b)) * Zrad_a(0, 11 * c + L, i, a, j, b) if L < 11 and 11 * c + L < nGr_a() else 0)
@table(3, 4, 12, mxP_a(), mxP_a())
def Nm3_a(w: Nat, q: Nat, L: Nat, x: Nat, y: Nat) -> Real:
    return N01_a(w, q, L, x, y) if w < 2 else 0 if psz_a(q, L) <= max(x, y) else 1 if psz_a(q, L) == 1 else N2_a(q // 2, L, prep_a(q, L, x, 0), prep_a(q, L, x, 1), prep_a(q, L, y, 0), prep_a(q, L, y, 1))
def Mf_a(w: Nat, i: Nat, a: Nat, j: Nat, b: Nat) -> Real:
    return sum(0 if projT(fpol_a(i), fpol_a(a), fpol_a(j), fpol_a(b), L) == 0 else projT(fpol_a(i), fpol_a(a), fpol_a(j), fpol_a(b), L) * Nm3_a(w, bq_a(bkd_a(i, a)), L, ppos_a(i, a, L), ppos_a(j, b, L)) for L in range(12)) if bkd_a(i, a) < 16 and bkd_a(j, b) == bkd_a(i, a) else 0
resid_a = sum(abs(Mf_a(0, j, a, i, b) + Mf_a(1, j, a, i, b) - Mf_a(2, i, a, j, b) - Zm_a(0, i, a, j, b)) if (bkd_a(i, a) < 16 and bkd_a(j, b) == bkd_a(i, a)) or (bkd_a(j, a) < 16 and bkd_a(i, b) == bkd_a(j, a)) else 0 for i in range(nI_a()) for a in range(nO_a()) for j in range(nI_a()) for b in range(nO_a()))
@table(nO_a(), nO_a())
def So_a(p: Nat, q: Nat) -> Real:
    return FF_a(p, q)
@table(nO_a(), nO_a())
def Wvv_a(a: Nat, b: Nat) -> Real:
    return sum(0 if fcl_a(i) != fcl_a(j) else So_a(i, j) * (Zm_a(1, i, a, j, b) - Mf_a(0, j, a, i, b)) for i in range(nI_a()) for j in range(nI_a()))
@table(nI_a(), nI_a())
def Uoo_a(i: Nat, j: Nat) -> Real:
    return sum(0 if fcl_a(a) != fcl_a(b) else So_a(a, b) * Mf_a(1, j, a, i, b) for a in range(nO_a()) for b in range(nO_a()))
@table(nI_a(), nI_a())
def Zoo_a(i: Nat, j: Nat) -> Real:
    return sum(0 if fcl_a(a) != fcl_a(b) else So_a(a, b) * Zm_a(1, i, a, j, b) for a in range(nO_a()) for b in range(nO_a()))
@table(nI_a(), nO_a())
def Uov_a(i: Nat, a: Nat) -> Real:
    return sum(0 if fcl_a(j) != fcl_a(b) else So_a(j, b) * Mf_a(1, j, a, i, b) for j in range(nI_a()) for b in range(nO_a()))
@table(nI_a(), nO_a())
def Vov_a(j: Nat, b: Nat) -> Real:
    return sum(0 if fcl_a(i) != fcl_a(a) else So_a(i, a) * Mf_a(1, j, a, i, b) for i in range(nI_a()) for a in range(nO_a()))
cst2_a = sum(Uov_a(i, a) * So_a(i, a) for i in range(nI_a()) for a in range(nO_a())) - sum(Uoo_a(i, j) * So_a(i, j) for i in range(nI_a()) for j in range(nI_a())) - 4 * show(resid_a)
def Tot_a(p: Nat, q: Nat) -> Real:
    return KK_a(p, q) + (Wvv_a(p, q) if p < nO_a() and q < nO_a() else 0) + (Uoo_a(p, q) - Zoo_a(p, q) if p < nI_a() and q < nI_a() else 0) - (Uov_a(p, q) + Vov_a(p, q) if p < nI_a() and q < nO_a() else 0) + (
        (DT_a(jgr_a(fang_a(p)), frad_a(p), frad_a(q)) if fang_a(q) == fang_a(p) else 0) if p < nO_a() and q < nS_a() else 0) + sum(0 if zv_a(p, m) == 0 else zv_a(p, m) * zv_a(q, m) for m in range(nZ_a()))
fill_a = sum(0 if zv_a(p, m) == 0 else zv_a(p, m) * sum(zv_a(q, m) * FF_a(p, q) for q in range(nT_a())) for m in range(nZ_a()) for p in range(nT_a()))
def lowE_a(N: Nat) -> Real:
    return 252 / 3.324 + (N * real(N) * kshift_a() - sum(rself_a(b) for b in range(nB_a())) / 2) + N * (vshift_a(0) + vshift_a(1) - delt_a()) + 2 * (show(lossT_a) + cst2_a - fill_a)
assert kinc_a(0) + kinc_a(1) + 8 * (hardyc_a(0) + hardyc_a(1)) <= 1 and all(So_a(p, p) <= 2 for p in range(nO_a()))
assert all((bkd_a(i, a) < 16 and bkd_a(i, a) == mblk_a(m)) or Gs_a(m, fang_a(i), fang_a(a)) == 0 or all(xp_a(i, a, jgr_a(m), n) == 0 for n in range(mnum_a(jgr_a(m)))) for i in range(nI_a()) for a in range(nO_a()) for m in range(nJ_a()))
assert all(bq_a(c) < 4 for c in range(16)) and all(16 <= bkd_a(i, a) or ppos_a(i, a, L) < psz_a(bq_a(bkd_a(i, a)), L) for i in range(nI_a()) for a in range(nO_a()) for L in range(12))
assert all(psd(psz_a(q, L), lambda x, y: Nm3_a(w, q, L, x, y)) for w in range(3) for q in range(4) for L in range(12))
assert psd(nT_a(), lambda p, q: Tot_a(p, q))
assert all(all(gnz_a(i, fang_a(a), m) != 1 or (gcnt_a(i, fang_a(a), m) < gcnt_a(i, fang_a(a), nJ_a()) and glst_a(i, fang_a(a), gcnt_a(i, fang_a(a), m)) == m) for m in range(nJ_a())) and all(glst_a(i, fang_a(a), r) < nJ_a() and gnz_a(i, fang_a(a), glst_a(i, fang_a(a), r)) == 1 and gcnt_a(i, fang_a(a), glst_a(i, fang_a(a), r)) == r for r in range(gcnt_a(i, fang_a(a), nJ_a()))) for i in range(nI_a()) for a in range(nO_a()))

def nE_b() -> Nat: ...
def exd_b(e: Nat) -> Real: ...
def ecen_b(e: Nat) -> Nat: ...
def edeg_b(e: Nat) -> Nat: ...
def nV_b() -> Nat: ...
def vcen_b(t: Nat) -> Nat: ...
def vexd_b(t: Nat) -> Real: ...
def vcd_b(t: Nat) -> Real: ...
def kinc_b(c: Nat) -> Real: ...
def delt_b() -> Real: ...
@table(nE_b())
def eex_b(e: Nat) -> Real:
    return max(exd_b(e), 0.001)
@table(nV_b())
def vex_b(t: Nat) -> Real:
    return abs(vexd_b(t))
def vco_b(w: Nat, t: Nat) -> Real:
    return (1 if t == 0 else 0) if w == 0 else (vcd_b(t) if vcen_b(t) == w - 1 else 0)
@table(3, 3, nV_b(), nV_b())
def uco_b(w: Nat, v: Nat, t: Nat, s: Nat) -> Real:
    return vco_b(w, t) * vco_b(v, s) if s == t else vco_b(w, t) * vco_b(v, s) + vco_b(w, s) * vco_b(v, t)
@table(nV_b(), nV_b())
def uA_b(t: Nat, s: Nat) -> Real:
    return onA(vcen_b(t), vex_b(t)) + onA(vcen_b(s), vex_b(s))
@table(nV_b(), nV_b())
def uB_b(t: Nat, s: Nat) -> Real:
    return onB(vcen_b(t), vex_b(t)) + onB(vcen_b(s), vex_b(s))
@table(nE_b(), nE_b())
def eA_b(e: Nat, f: Nat) -> Real:
    return onA(ecen_b(e), eex_b(e)) + onA(ecen_b(f), eex_b(f))
@table(nE_b(), nE_b())
def eB_b(e: Nat, f: Nat) -> Real:
    return onB(ecen_b(e), eex_b(e)) + onB(ecen_b(f), eex_b(f))
@table(nV_b(), nV_b())
def uS_b(t: Nat, s: Nat) -> Real:
    return uA_b(t, s) + uB_b(t, s)
@table(nE_b(), nE_b())
def eS_b(e: Nat, f: Nat) -> Real:
    return eA_b(e, f) + eB_b(e, f)
def Kdir_b(e: Nat, f: Nat, t: Nat, s: Nat) -> Real:
    return pref(eA_b(e, f) + uA_b(t, s), eB_b(e, f) + uB_b(t, s))
@table(tri(nE_b(), 0), tri(nV_b(), 0))
def Ktab_b(p: Nat, u: Nat) -> Real:
    return Kdir_b(tr1(p), tr2(p), tr1(u), tr2(u))
def Kget_b(e: Nat, f: Nat, t: Nat, s: Nat) -> Real:
    return Ktab_b(tri(e, f), tri(t, s)) if tr1(tri(e, f)) == e and tr2(tri(e, f)) == f and tr1(tri(t, s)) == t and tr2(tri(t, s)) == s else Kdir_b(e, f, t, s)
def Tdir_b(e: Nat, f: Nat, w: Nat, v: Nat, k: Nat, n: Nat) -> Real:
    return sum(uco_b(w, v, t, s) * baseI(ecen_b(e), eA_b(e, f) + uA_b(t, s), eB_b(e, f) + uB_b(t, s), k, n) for t in range(nV_b()) for s in range(t + 1))
def far_b(e: Nat, f: Nat, t: Nat, s: Nat) -> Real:
    return eB_b(e, f) + uB_b(t, s) if ecen_b(e) == 0 else eA_b(e, f) + uA_b(t, s)
@table(3, 3, nV_b(), nV_b())
def unz_b(w: Nat, v: Nat, t: Nat, s: Nat) -> Nat:
    return 0 if uco_b(w, v, t, s) == 0 else 1
def Tfast_b(e: Nat, f: Nat, w: Nat, v: Nat, k: Nat, n: Nat) -> Real:
    return (zd(1, 0) if ecen_b(e) == 0 else zd(0, 1)) ** n / real(2) ** k * sum(0 if unz_b(w, v, t, s) == 0 else (
        uco_b(w, v, t, s) * Kget_b(e, f, t, s) / (eS_b(e, f) + uS_b(t, s)) ** (k + n) * far_b(e, f, t, s) ** n) for t in range(nV_b()) for s in range(t + 1))
def Mdir_b(e: Nat, f: Nat, t: Nat, q: Nat) -> Real:
    return sum(vcd_b(s) * Kget_b(e, f, max(t, s), min(t, s)) / (eS_b(e, f) + uS_b(t, s)) ** q if vcen_b(s) == ecen_b(e) else 0 for s in range(nV_b()))
@table(tri(nE_b(), 0), nV_b(), 19)
def Mtab_b(p: Nat, t: Nat, q: Nat) -> Real:
    return Mdir_b(tr1(p), tr2(p), t, q) if q <= edeg_b(tr1(p)) + edeg_b(tr2(p)) else 0
def Mget_b(p: Nat, t: Nat, q: Nat) -> Real:
    return Mtab_b(p, t, q) if q <= edeg_b(tr1(p)) + edeg_b(tr2(p)) else Mdir_b(tr1(p), tr2(p), t, q)
def far1_b(e: Nat, f: Nat, t: Nat) -> Real:
    return eB_b(e, f) + onB(vcen_b(t), vex_b(t)) if ecen_b(e) == 0 else eA_b(e, f) + onA(vcen_b(t), vex_b(t))
def Town_b(p: Nat, w: Nat, k: Nat, n: Nat) -> Real:
    return (zd(1, 0) if ecen_b(tr1(p)) == 0 else zd(0, 1)) ** n / real(2) ** k * sum(0 if vco_b(w, t) == 0 else vco_b(w, t) * (far1_b(tr1(p), tr2(p), t) ** n * Mget_b(p, t, k + n)) for t in range(nV_b()))
def Tbest_b(p: Nat, w: Nat, v: Nat, k: Nat, n: Nat) -> Real:
    return Town_b(p, w, k, n) if v == ecen_b(tr1(p)) + 1 else Town_b(p, v, k, n) if w == ecen_b(tr1(p)) + 1 else Tfast_b(tr1(p), tr2(p), w, v, k, n)
def dlim_b(p: Nat, w: Nat) -> Nat:
    return edeg_b(tr1(p)) + edeg_b(tr2(p)) + (4 if w == 0 else 2 if tr2(w) == 0 else 0)
@table(tri(nE_b(), 0), 6, 12, 23)
def Ttab_b(p: Nat, w: Nat, k: Nat, n: Nat) -> Real:
    return Tbest_b(p, tr1(w), tr2(w), k, n) if 2 * k + n <= dlim_b(p, w) else 0
def Tget_b(e: Nat, f: Nat, w: Nat, v: Nat, k: Nat, n: Nat) -> Real:
    return Ttab_b(tri(e, f), tri(w, v), k // 2, n) if tr1(tri(e, f)) == e and tr2(tri(e, f)) == f and tr1(tri(w, v)) == w and tr2(tri(w, v)) == v and 2 * (k // 2) == k and k + n <= dlim_b(tri(e, f), tri(w, v)) else Tdir_b(e, f, w, v, k, n)
def Jdir_b(e: Nat, f: Nat, w: Nat, v: Nat, s: Nat, n: Nat) -> Real:
    return sum(0 if mom(k) == 0 else mom(k) * (binom(n, k) * Tget_b(e, f, w, v, s + k, n - k)) for k in range(n + 1))
@table(tri(nE_b(), 0), 6, 12, 23)
def Jtab_b(p: Nat, w: Nat, k: Nat, n: Nat) -> Real:
    return Jdir_b(tr1(p), tr2(p), tr1(w), tr2(w), 2 * k, n) if 2 * k + n <= dlim_b(p, w) else 0
def Jget_b(e: Nat, f: Nat, w: Nat, v: Nat, k: Nat, n: Nat) -> Real:
    return Jtab_b(tri(e, f), tri(w, v), k // 2, n) if tr1(tri(e, f)) == e and tr2(tri(e, f)) == f and tr1(tri(w, v)) == w and tr2(tri(w, v)) == v and 2 * (k // 2) == k and k + n <= dlim_b(tri(e, f), tri(w, v)) else Jdir_b(e, f, w, v, k, n)
def Pord_b(w: Nat, i: Nat, e: Nat, v: Nat, j: Nat, f: Nat) -> Real:
    return sum(0 if angT(i, j, n, m) == 0 else angT(i, j, n, m) * sum(0 if shiftT(ecen_b(e), ecen_b(f), m, u) == 0 else shiftT(ecen_b(e), ecen_b(f), m, u) * Jget_b(e, f, max(w, v), min(w, v), pdeg(i) - n + (pdeg(j) - m), n + u) for u in range(m + 1)) for n in range(pdeg(i) + 1) for m in range(pdeg(j) + 1))
def Pget_b(w: Nat, i: Nat, e: Nat, v: Nat, j: Nat, f: Nat) -> Real:
    return Pord_b(w, i, e, v, j, f) if f <= e else Pord_b(v, j, f, w, i, e)
def nG_b() -> Nat: ...
def gtyp_b(g: Nat) -> Nat: ...
def gpol_b(g: Nat) -> Nat: ...
def gexp_b(g: Nat) -> Nat: ...
def gzero_b(g: Nat) -> Nat: ...
def gpos_b(g: Nat) -> Nat: ...
def gmem_b(c: Nat, k: Nat) -> Nat: ...
def mxG_b() -> Nat: ...
def okin_b(t: Nat) -> Real:
    return 0 if t == 0 else kinc_b(0) if t == 1 else kinc_b(1) if t == 2 else kinc_b(0) + kinc_b(1)
def owt_b(t: Nat, w: Nat) -> Real:
    return (1 if t == w else 0) if t < 3 else delt_b() if w == 0 else 1
@table(nG_b(), 4)
def dco_b(g: Nat, r: Nat) -> Real:
    return (okin_b(gtyp_b(g)) * (eex_b(gexp_b(g)) * (2 * real(pdeg(gpol_b(g))) + 3)) if r == 0 else 0) + (-(okin_b(gtyp_b(g)) * (2 * eex_b(gexp_b(g)) * eex_b(gexp_b(g)))) if r == 3 else owt_b(gtyp_b(g), r))
def dpol_b(g: Nat, r: Nat) -> Nat:
    return nY() + gpol_b(g) if r == 3 else gpol_b(g)
def Gdir_b(g: Nat, h: Nat) -> Real:
    return sum(0 if dco_b(g, r) == 0 else dco_b(g, r) * sum(0 if dco_b(h, s) == 0 else dco_b(h, s) * Pget_b(r % 3, dpol_b(g, r), gexp_b(g), s % 3, dpol_b(h, s), gexp_b(h)) for s in range(4)) for r in range(4))
@table(nG_b(), mxG_b())
def Gtab_b(g: Nat, k: Nat) -> Real:
    return Gdir_b(g, gmem_b(pcl(gpol_b(g)), k)) if gmem_b(pcl(gpol_b(g)), k) <= g else 0
def Gord_b(g: Nat, h: Nat) -> Real:
    return Gtab_b(g, gpos_b(h)) if gmem_b(pcl(gpol_b(g)), gpos_b(h)) == h else Gdir_b(g, h)
def Gget_b(g: Nat, h: Nat) -> Real:
    return Gord_b(g, h) if h <= g else Gord_b(h, g)
assert 0 < nV_b() and vex_b(0) == 0 and 0 < delt_b() and all(0 < kinc_b(c) for c in range(2))
assert all(gpol_b(g) < nYB() and gzero_b(g) < nG_b() and gtyp_b(gzero_b(g)) == 0 and gpol_b(gzero_b(g)) == gpol_b(g) and gexp_b(gzero_b(g)) == gexp_b(g) for g in range(nG_b()))

def nT_b() -> Nat: ...
def nS_b() -> Nat: ...
def nC_b() -> Nat: ...
def mxF_b() -> Nat: ...
def mxB_b() -> Nat: ...
def fsh_b(p: Nat) -> Nat: ...
def fpol_b(p: Nat) -> Nat: ...
def flen_b(s: Nat) -> Nat: ...
def fco_b(s: Nat, t: Nat) -> Real: ...
def fdic_b(p: Nat, t: Nat) -> Nat: ...
def fpos_b(p: Nat) -> Nat: ...
def fmem_b(c: Nat, k: Nat) -> Nat: ...
def fnum_b(c: Nat) -> Nat: ...
def bnum_b(c: Nat) -> Nat: ...
def bmem_b(c: Nat, j: Nat) -> Nat: ...
def Wd_b(m: Nat, k: Nat, j: Nat) -> Real: ...
def Ld_b(m: Nat, k: Nat, j: Nat) -> Real: ...
def bgrp_b(m: Nat, j: Nat) -> Nat: ...
def bind0_b(m: Nat, j: Nat) -> Nat: ...
def blen_b(h: Nat) -> Nat: ...
def bco_b(h: Nat, t: Nat, j: Nat) -> Real: ...
def fcl_b(p: Nat) -> Nat:
    return pcl(fpol_b(p))
def FGdir_b(p: Nat, g: Nat) -> Real:
    return sum(fco_b(fsh_b(p), t) * Gget_b(fdic_b(p, t), g) for t in range(flen_b(fsh_b(p))))
@table(nT_b(), mxG_b())
def FGtab_b(p: Nat, k: Nat) -> Real:
    return FGdir_b(p, gmem_b(fcl_b(p), k)) if gmem_b(fcl_b(p), k) < nG_b() else 0
def FGget_b(p: Nat, g: Nat) -> Real:
    return FGtab_b(p, gpos_b(g)) if gmem_b(fcl_b(p), gpos_b(g)) == g and g < nG_b() else FGdir_b(p, g)
def FFdir_b(p: Nat, q: Nat) -> Real:
    return sum(fco_b(fsh_b(q), t) * FGget_b(p, fdic_b(q, t)) for t in range(flen_b(fsh_b(q))))
@table(nT_b(), mxF_b())
def FFtab_b(p: Nat, k: Nat) -> Real:
    return FFdir_b(p, fmem_b(fcl_b(p), k))
def FFget_b(p: Nat, q: Nat) -> Real:
    return FFtab_b(p, fpos_b(q)) if fmem_b(fcl_b(p), fpos_b(q)) == q else FFdir_b(p, q)
def FF_b(p: Nat, q: Nat) -> Real:
    return FFget_b(p, q) if fcl_b(p) == fcl_b(q) else 0
@table(nC_b() // 2 + 1, mxF_b(), mxB_b())
def Wtab_b(m: Nat, k: Nat, j: Nat) -> Real:
    return sum(Wd_b(m, k, j - bind0_b(m, j) + t) * bco_b(bgrp_b(m, j), t, bind0_b(m, j)) for t in range(blen_b(bgrp_b(m, j)))) if k < fnum_b(2 * m) and j < bnum_b(2 * m) else 0
def Wc_b(p: Nat, j: Nat) -> Real:
    return Wtab_b((fcl_b(p) + 1) // 2, fpos_b(p), j)
def Lc_b(p: Nat, k: Nat) -> Real:
    return Ld_b((fcl_b(p) + 1) // 2, fpos_b(p), k)
@table(nC_b(), mxB_b(), mxB_b())
def A1_b(c: Nat, j: Nat, i: Nat) -> Real:
    return Gget_b(bmem_b(c, i), gzero_b(bmem_b(c, j))) - Gget_b(bmem_b(c, i), bmem_b(c, j)) / delt_b() if j < bnum_b(c) and i < bnum_b(c) else 0
@table(nC_b(), mxB_b(), mxF_b())
def A2_b(c: Nat, j: Nat, k: Nat) -> Real:
    return 2 * FGget_b(fmem_b(c, k), gzero_b(bmem_b(c, j))) - FGget_b(fmem_b(c, k), bmem_b(c, j)) / delt_b() if j < bnum_b(c) and k < fnum_b(c) else 0
def R1dir_b(c: Nat, k: Nat, j: Nat) -> Real:
    return sum(Wtab_b((c + 1) // 2, k, i) * A1_b(c, j, i) for i in range(bnum_b(c))) - sum(0 if Ld_b((c + 1) // 2, k, i) == 0 else Ld_b((c + 1) // 2, k, i) * A2_b(c, j, i) for i in range(fnum_b(c)))
@table(nT_b(), mxB_b())
def R1tab_b(p: Nat, j: Nat) -> Real:
    return R1dir_b(fcl_b(p), fpos_b(p), j) if j < bnum_b(fcl_b(p)) else 0
@table(nT_b(), mxF_b())
def R2tab_b(p: Nat, l: Nat) -> Real:
    return sum(Wc_b(p, j) * FGget_b(fmem_b(fcl_b(p), l), bmem_b(fcl_b(p), j)) for j in range(bnum_b(fcl_b(p)))) - sum(0 if Lc_b(p, k) == 0 else Lc_b(p, k) * FFget_b(fmem_b(fcl_b(p), l), fmem_b(fcl_b(p), k)) for k in range(fnum_b(fcl_b(p)))) if l < fnum_b(fcl_b(p)) else 0
def K0_b(p: Nat, q: Nat) -> Real:
    return sum(Wc_b(q, j) * R1tab_b(p, j) for j in range(bnum_b(fcl_b(p)))) + sum(0 if Lc_b(q, k) == 0 else Lc_b(q, k) * R2tab_b(p, k) for k in range(fnum_b(fcl_b(p)))) / delt_b() if fcl_b(p) == fcl_b(q) else 0
@table(nT_b(), nT_b() - nS_b())
def Eh_b(p: Nat, h: Nat) -> Real:
    return (1 if p == nS_b() + h else 0) - (sum(Wc_b(p, j) * FGget_b(nS_b() + h, gzero_b(bmem_b(fcl_b(p), j))) for j in range(bnum_b(fcl_b(p)))) if fcl_b(nS_b() + h) == fcl_b(p) else 0)
def KK_b(p: Nat, q: Nat) -> Real:
    return K0_b(p, q) + 2 * (Lc_b(p, fpos_b(q)) if fcl_b(q) == fcl_b(p) else 0) - sum(0 if fcl_b(nS_b() + h) != fcl_b(p) else Eh_b(p, h) * Eh_b(q, h) for h in range(nT_b() - nS_b()))
def nCell_b() -> Nat: ...
def msh_b(i: Nat) -> Real: ...
def nL_b() -> Nat: ...
def nnod_b(c: Nat, l: Nat) -> Nat: ...
def node_b(c: Nat, l: Nat, k: Nat) -> Nat: ...
def nodk_b(c: Nat, l: Nat, i: Nat) -> Nat: ...
def ric_b(c: Nat, l: Nat, i: Nat) -> Real: ...
def ric0_b(c: Nat, l: Nat, i: Nat) -> Real:
    return 300 if nodk_b(c, l, i) < nnod_b(c, l) and node_b(c, l, nodk_b(c, l, i)) == i else ric_b(c, l, i)
def vcell_b(c: Nat, r: Real, R: Real, k: Nat) -> Real:
    return sum(gbelow(vcd_b(t), vex_b(t), 3, r, R, k) if vcen_b(t) == c else 0 for t in range(nV_b()))
def vlow_b(c: Nat, r: Real, R: Real) -> Real:
    return (vcell_b(c, r, R, 0) + sum(min(0, vcell_b(c, r, R, k + 1)) for k in range(3))) / kinc_b(c)
@table(2, nCell_b())
def vlt_b(c: Nat, i: Nat) -> Real:
    return vlow_b(c, msh_b(i), msh_b(i + 1))
def nH_b(c: Nat) -> Nat:
    return sum((2 * l + 1) * nnod_b(c, l) for l in range(nL_b()))
def hid_b(c: Nat, i: Nat) -> Nat:
    return nS_b() + (i if c == 0 else nH_b(0) + i)
assert all(fcl_b(p) < nC_b() and fpos_b(p) < fnum_b(fcl_b(p)) and fmem_b(fcl_b(p), fpos_b(p)) == p and all(fdic_b(p, t) < nG_b() and gpol_b(fdic_b(p, t)) == fpol_b(p) for t in range(flen_b(fsh_b(p)))) for p in range(nT_b()))
assert all(fmem_b(c, k) < nT_b() and fcl_b(fmem_b(c, k)) == c and fpos_b(fmem_b(c, k)) == k for c in range(nC_b()) for k in range(fnum_b(c)))
assert all(bmem_b(c, j) < nG_b() and gtyp_b(bmem_b(c, j)) == 3 and pcl(gpol_b(bmem_b(c, j))) == c for c in range(nC_b()) for j in range(bnum_b(c)))
assert nT_b() == nS_b() + (nH_b(0) + nH_b(1)) and msh_b(0) == 0 and 0 <= msh_b(nCell_b()) and all(0 <= msh_b(i) and msh_b(i) < msh_b(i + 1) for i in range(nCell_b()))
assert all(nnod_b(c, nL_b()) == 0 and 0 <= vlow_b(c, msh_b(nCell_b()), 0) and all(0 <= ric_b(c, l, nCell_b()) and all(
    max(ric0_b(c, l, i) + ric0_b(c, l, i) ** 2, ric_b(c, l, i + 1) + ric_b(c, l, i + 1) ** 2) + max(msh_b(i) * ((ric_b(c, l, i + 1) - ric0_b(c, l, i)) / (msh_b(i + 1) - msh_b(i))), msh_b(i + 1) * ((ric_b(c, l, i + 1) - ric0_b(c, l, i)) / (msh_b(i + 1) - msh_b(i))))
    <= l * (real(l) + 1) + 2 * min(msh_b(i) ** 2 * vlt_b(c, i), msh_b(i + 1) ** 2 * vlt_b(c, i)) for i in range(nCell_b())) for l in range(nL_b() + 1)) for c in range(2))
assert all(all(gtyp_b(fdic_b(hid_b(c, i), t)) == c + 1 for i in range(nH_b(c)) for t in range(flen_b(fsh_b(hid_b(c, i))))) and psd(nH_b(c), lambda i, j: -sum(fco_b(fsh_b(hid_b(c, j)), t) * FGget_b(hid_b(c, i), gzero_b(fdic_b(hid_b(c, j), t))) for t in range(flen_b(fsh_b(hid_b(c, j))))) - (real(1) if i == j else 0)) for c in range(2))

def nB_b() -> Nat: ...
def nBand_b() -> Nat: ...
def btd_b(b: Nat) -> Real: ...
def bwt_b(b: Nat) -> Real: ...
def band_b(b: Nat) -> Nat: ...
def bown_b(b: Nat) -> Nat: ...
def bamp_b(b: Nat) -> Real: ...
def bad_b(b: Nat) -> Real: ...
def bpow_b(b: Nat) -> Nat: ...
def nRef_b(b: Nat) -> Nat: ...
def rco_b(b: Nat, f: Nat) -> Real: ...
def rexd_b(b: Nat, f: Nat) -> Real: ...
def rcen_b(b: Nat, f: Nat) -> Nat: ...
def nJ_b() -> Nat: ...
def nGr_b() -> Nat: ...
def jpol_b(j: Nat) -> Nat: ...
def jgr_b(j: Nat) -> Nat: ...
def hcen_b(h: Nat) -> Nat: ...
def hdeg_b(h: Nat) -> Nat: ...
def nMo_b() -> Nat: ...
def mnum_b(h: Nat) -> Nat: ...
def mang_b(a: Nat) -> Nat: ...
def mrad_b(a: Nat) -> Nat: ...
def mid_b(j: Nat, n: Nat) -> Nat: ...
def nFe_b(b: Nat, c: Nat) -> Nat: ...
def mexd_b(b: Nat, c: Nat, f: Nat) -> Real: ...
def mco_b(h: Nat, n: Nat, b: Nat, f: Nat) -> Real: ...
def nPm_b() -> Nat: ...
def pmsh_b(i: Nat) -> Real: ...
def hardyc_b(c: Nat) -> Real: ...
def vshift_b(c: Nat) -> Real: ...
def kshift_b() -> Real: ...
def bt_b(b: Nat) -> Real:
    return max(btd_b(b), 0.000000001)
def b2t_b(b: Nat) -> Real:
    return 2 * bt_b(band_b(b))
def bexp_b(b: Nat) -> Real:
    return abs(bad_b(b))
def rex_b(b: Nat, f: Nat) -> Real:
    return max(rexd_b(b, f), 0.000000001)
@table(nB_b(), 2, 12)
def mex_b(b: Nat, c: Nat, f: Nat) -> Real:
    return max(mexd_b(b, c, f), 0.000000001)
def gnorm_b(p: Real) -> Real:
    return tp3 * sig(p) ** 3
def chi_b(b: Nat, r: Real) -> Real:
    return 1 - (1 - exp(-bexp_b(b) * r ** 2)) ** bpow_b(b)
@table(nB_b(), 8)
def cco_b(b: Nat, k: Nat) -> Real:
    return bamp_b(b) * ((-1) ** k * choose(bpow_b(b), k + 1))
@table(nB_b(), 8)
def cex_b(b: Nat, k: Nat) -> Real:
    return (real(k) + 1) * bexp_b(b)
@table(nB_b())
def bnorm_b(b: Nat) -> Real:
    return gnorm_b(b2t_b(b) + b2t_b(b))
@table(nB_b(), 18, 8)
def rpc_b(b: Nat, f: Nat, k: Nat) -> Real:
    return cco_b(b, k) * rco_b(b, f) * gnorm_b(b2t_b(b) + rex_b(b, f))
@table(nB_b(), 18, 8)
def rpe_b(b: Nat, f: Nat, k: Nat) -> Real:
    return cex_b(b, k) + b2t_b(b) * rex_b(b, f) / (b2t_b(b) + rex_b(b, f))
def znuc_b(c: Nat) -> Real:
    return 28 if c == 0 else 9
def pcell_b(c: Nat, r: Real, R: Real, m: Nat) -> Real:
    return qm_below_poles(hardyc_b(c), -znuc_b(c), 8, r, R, m) + sum(gbelow(-vcd_b(t), vex_b(t), 8, r, R, m) if vcen_b(t) == c else 0 for t in range(nV_b())) + sum(
        sum(sum(gbelow(rpc_b(b, f, k), rpe_b(b, f, k), 8, r, R, m) for k in range(bpow_b(b))) if rcen_b(b, f) == c else 0 for f in range(nRef_b(b)))
        + (sum(gbelow(-(bnorm_b(b) * cco_b(b, k) * cco_b(b, l) / 2), cex_b(b, k) + cex_b(b, l), 8, r, R, m) for k in range(bpow_b(b)) for l in range(bpow_b(b))) if bown_b(b) == c else 0) for b in range(nB_b()))
def kcell_b(r: Real, R: Real, m: Nat) -> Real:
    return qm_below_poles(0, 1, 8, r, R, m) + sum(gbelow(-bwt_b(b), bt_b(b), 8, r, R, m) for b in range(nBand_b()))
def rself_b(b: Nat) -> Real:
    return sum(rco_b(b, f) * sum(rco_b(b, g) * (gnorm_b(rex_b(b, f) + rex_b(b, g)) * exp(-(rex_b(b, f) * rex_b(b, g) / (rex_b(b, f) + rex_b(b, g))) * zd(rcen_b(b, f), rcen_b(b, g)) ** 2)) for g in range(nRef_b(b))) for f in range(nRef_b(b)))
def jcen_b(j: Nat) -> Nat:
    return hcen_b(jgr_b(j))
def Odir_b(i: Nat, j: Nat, b: Nat, f: Nat, g: Nat) -> Real:
    return ovl(jpol_b(i), jcen_b(i), jpol_b(j), jcen_b(j), onA(jcen_b(i), mex_b(b, jcen_b(i), f)) + onA(jcen_b(j), mex_b(b, jcen_b(j), g)), onB(jcen_b(i), mex_b(b, jcen_b(i), f)) + onB(jcen_b(j), mex_b(b, jcen_b(j), g)))
@table(121, 6, 8, nJ_b() - 121, 8)
def Otab_b(i: Nat, b: Nat, f: Nat, j: Nat, g: Nat) -> Real:
    return Odir_b(i, j + 121, b + 5, f, g) if pcl(jpol_b(i)) == pcl(jpol_b(j + 121)) else 0
def Oget_b(i: Nat, j: Nat, b: Nat, f: Nat, g: Nat) -> Real:
    return Otab_b(i, b - 5, f, j - 121, g) if i < 121 and j - 121 + 121 == j and b - 5 + 5 == b and pcl(jpol_b(i)) == pcl(jpol_b(j)) else Odir_b(i, j, b, f, g)
@table(2, 21, nB_b(), 8, 8)
def O1tab_b(c: Nat, d: Nat, b: Nat, f: Nat, g: Nat) -> Real:
    return omg(d, mex_b(b, c, f) + mex_b(b, c, g))
def MGord_b(i: Nat, n: Nat, j: Nat, m: Nat) -> Real:
    return sum(sum(mco_b(jgr_b(i), n, b, f) * sum(mco_b(jgr_b(j), m, b, g) * (tp3 * yy(jpol_b(i), jpol_b(j)) * O1tab_b(jcen_b(j), pdeg(jpol_b(i)) + pdeg(jpol_b(j)), b, f, g) if jcen_b(i) == jcen_b(j) else Oget_b(i, j, b, f, g)) for g in range(nFe_b(b, jcen_b(j)))) for f in range(nFe_b(b, jcen_b(i)))) for b in range(nB_b())) if pcl(jpol_b(i)) == pcl(jpol_b(j)) else 0
def MG_b(a: Nat, b: Nat) -> Real:
    return MGord_b(mang_b(a), mrad_b(a), mang_b(b), mrad_b(b)) if mang_b(a) <= mang_b(b) else MGord_b(mang_b(b), mrad_b(b), mang_b(a), mrad_b(a))
def nX_b(b: Nat, c: Nat) -> Nat:
    return bpow_b(b) * nFe_b(b, c)
@table(nGr_b(), 17, nB_b(), 32)
def gco_b(h: Nat, n: Nat, b: Nat, x: Nat) -> Real:
    return cco_b(b, x // nFe_b(b, hcen_b(h))) * mco_b(h, n, b, x % nFe_b(b, hcen_b(h))) * (gnorm_b(mex_b(b, hcen_b(h), x % nFe_b(b, hcen_b(h))) + b2t_b(b)) * (b2t_b(b) / (mex_b(b, hcen_b(h), x % nFe_b(b, hcen_b(h))) + b2t_b(b))) ** hdeg_b(h)) if x < nX_b(b, hcen_b(h)) else 0
def gex_b(c: Nat, b: Nat, x: Nat) -> Real:
    return cex_b(b, x // nFe_b(b, c)) + mex_b(b, c, x % nFe_b(b, c)) * b2t_b(b) / (mex_b(b, c, x % nFe_b(b, c)) + b2t_b(b))
def rstep_b(i: Nat) -> Real:
    return i * 3.324 / 4000
assert all(band_b(b) < nBand_b() and bown_b(b) < 2 and all(rcen_b(b, f) < 2 and (bown_b(b) == rcen_b(b, f) or bexp_b(b) == 0) for f in range(nRef_b(b))) and all(nFe_b(b, jcen_b(j)) == 0 or bown_b(b) == jcen_b(j) or bexp_b(b) == 0 for j in range(nJ_b())) for b in range(nB_b()))
assert all(sum(bnorm_b(b) * (bamp_b(b) * chi_b(b, rstep_b(i) if bown_b(b) == 0 else rstep_b(3999 - i))) ** 2 if band_b(b) == a else 0 for b in range(nB_b())) <= bwt_b(a) for a in range(nBand_b()) for i in range(4000))
assert 0 < nPm_b() and pmsh_b(0) == 0 and pmsh_b(nPm_b()) == 0 and kshift_b() <= 0 and all(kshift_b() <= kcell_b(pmsh_b(i), pmsh_b(i + 1), 0) + sum(min(0, kcell_b(pmsh_b(i), pmsh_b(i + 1), k + 1)) for k in range(8)) for i in range(nPm_b()))
assert all(0 < hardyc_b(c) and all(vshift_b(c) <= pcell_b(c, pmsh_b(i), pmsh_b(i + 1), 0) + sum(min(0, pcell_b(c, pmsh_b(i), pmsh_b(i + 1), k + 1)) for k in range(8)) for i in range(nPm_b())) for c in range(2))
assert all(jpol_b(j) < nY() and jgr_b(j) < nGr_b() and pdeg(jpol_b(j)) == hdeg_b(jgr_b(j)) and all(mid_b(j, n) < nMo_b() and mang_b(mid_b(j, n)) == j and mrad_b(mid_b(j, n)) == n for n in range(mnum_b(jgr_b(j)))) for j in range(nJ_b()))
assert all(mang_b(a) < nJ_b() and mrad_b(a) < mnum_b(jgr_b(mang_b(a))) and mid_b(mang_b(a), mrad_b(a)) == a for a in range(nMo_b()))
assert psd(nMo_b(), lambda a, b: (real(1) if a == b else 0) - MG_b(a, b))

def nI_b() -> Nat: ...
def nO_b() -> Nat: ...
def fang_b(p: Nat) -> Nat: ...
def frad_b(p: Nat) -> Nat: ...
def fid_b(j: Nat, k: Nat) -> Nat: ...
def hsh_b(h: Nat, k: Nat) -> Nat: ...
def hexp_b(h: Nat, t: Nat) -> Nat: ...
def hnE_b(h: Nat) -> Nat: ...
def hnF_b(h: Nat) -> Nat: ...
def hnO_b(h: Nat) -> Nat: ...
def hnI_b(h: Nat) -> Nat: ...
def hio_b(h: Nat, k: Nat) -> Nat: ...
def xd_b(g: Nat, n: Nat, i: Nat, h: Nat, k: Nat) -> Real: ...
def pid_b(h: Nat, k: Nat, g: Nat, e: Nat) -> Nat: ...
def pinf_b(p: Nat, r: Nat) -> Nat: ...
def nPi_b() -> Nat: ...
def ton_b(h: Nat, g: Nat, e: Nat) -> Nat: ...
def etad_b(p: Nat, b: Nat) -> Real: ...
def xx_b(g: Nat, n: Nat, h: Nat, k: Nat, e: Nat, l: Nat) -> Real:
    return xd_b(g, n, hio_b(h, k), e, l) if k < hnI_b(h) else 0
def xy_b(g: Nat, n: Nat, h: Nat, k: Nat, e: Nat, l: Nat) -> Real:
    return xx_b(g, n, h, k, e, l) - xx_b(g, n, e, l, h, k)
@table(nJ_b(), nJ_b(), nJ_b())
def Gs_b(m: Nat, i: Nat, j: Nat) -> Real:
    return gau(jpol_b(m), min(jpol_b(i), jpol_b(j)), max(jpol_b(i), jpol_b(j))) if min(jpol_b(i), jpol_b(j)) < 9 and jcen_b(i) == jcen_b(m) and jcen_b(j) == jcen_b(m) else 0
def hco_b(h: Nat, k: Nat, t: Nat) -> Real:
    return fco_b(hsh_b(h, k), t)
def hex_b(h: Nat, t: Nat) -> Real:
    return eex_b(hexp_b(h, t))
@table(240)
def qr_b(r: Nat) -> Real:
    return exp(r / 19 - 9.5)
@table(nGr_b(), 17, nB_b(), 240)
def qG_b(g: Nat, n: Nat, b: Nat, r: Nat) -> Real:
    return qr_b(r) ** hdeg_b(g) * sum(gco_b(g, n, b, x) * exp(-gex_b(hcen_b(g), b, x) * qr_b(r) ** 2) for x in range(nX_b(b, hcen_b(g)))) if n < mnum_b(g) else 0
@table(nGr_b(), 60, 240)
def qF_b(h: Nat, k: Nat, r: Nat) -> Real:
    return qr_b(r) ** hdeg_b(h) * sum(hco_b(h, k, t) * exp(-hex_b(h, t) * qr_b(r) ** 2) for t in range(hnE_b(h))) if k < hnF_b(h) else 0
@table(nPi_b(), 17, 240)
def qO_b(p: Nat, n: Nat, r: Nat) -> Real:
    return qr_b(r) ** 3 / 19 * sum(xy_b(pinf_b(p, 2), n, pinf_b(p, 0), pinf_b(p, 1), pinf_b(p, 3), l) * qF_b(pinf_b(p, 3), l, r) for l in range(hnO_b(pinf_b(p, 3))))
@table(nPi_b(), nB_b(), 240)
def qP_b(p: Nat, b: Nat, r: Nat) -> Real:
    return 0 if nFe_b(b, hcen_b(pinf_b(p, 0))) == 0 else sum(qO_b(p, n, r) * qG_b(pinf_b(p, 2), n, b, r) for n in range(mnum_b(pinf_b(p, 2))))
@table(nPi_b(), nB_b(), 60)
def dfit_b(p: Nat, b: Nat, k: Nat) -> Real:
    return (2 * hdeg_b(pinf_b(p, 2)) + 1) / (2 * hdeg_b(pinf_b(p, 0)) + 1) * kapp(hdeg_b(pinf_b(p, 2)), hdeg_b(pinf_b(p, 0)), hdeg_b(pinf_b(p, 3))) ** 2 * sum(qP_b(p, b, r) * qF_b(pinf_b(p, 0), k, r) for r in range(240)) if k < hnF_b(pinf_b(p, 0)) and 0 < nFe_b(b, hcen_b(pinf_b(p, 0))) else 0
def Ac_b(j: Nat, g: Nat, e: Nat, N: Nat, A: Nat) -> Real:
    return sum(sum((0 if Gs_b(m, j, i) == 0 else Gs_b(m, j, i) * sum(0 if pco(jpol_b(m), n, a) == 0 else pco(jpol_b(m), n, a) * sum(pco(jpol_b(i), q, b) if n + q == N and a + b == A else 0 for q in range(pdeg(jpol_b(i)) + 1) for b in range(pdeg(jpol_b(i)) + 1 - q)) for n in range(pdeg(jpol_b(m)) + 1) for a in range(pdeg(jpol_b(m)) + 1 - n))) if jgr_b(i) == e else 0 for i in range(nJ_b())) if jgr_b(m) == g else 0 for m in range(nJ_b()))
def AAd_b(j: Nat, g: Nat, e: Nat, w: Nat) -> Real:
    d = hdeg_b(g) + hdeg_b(e)
    @table(d + 1, d + 1)
    def C(N: Nat, A: Nat) -> Real:
        return Ac_b(j, g, e, N, A) if A < d + 1 - N else 0
    return tp3 * (sum(C(n, a) * sum(C(m, b) * (mom(a + b) * mom(d - n - a + (d - m - b)) * mom(n + m)) for m in range(d + 1) for b in range(d + 1 - m)) for n in range(d + 1) for a in range(d + 1 - n)) if w == 0 else
        sum(C(n, a) * sum(pco(jpol_b(j), m, b) * (mom(a + b) * mom(d - n - a + (pdeg(jpol_b(j)) - m - b)) * mom(n + m)) for m in range(pdeg(jpol_b(j)) + 1) for b in range(pdeg(jpol_b(j)) + 1 - m)) for n in range(d + 1) for a in range(d + 1 - n)))
@table(nJ_b(), nGr_b(), nGr_b(), 2)
def AA_b(j: Nat, g: Nat, e: Nat, w: Nat) -> Real:
    return 0 if ton_b(jgr_b(j), g, e) == 0 else AAd_b(j, g, e, w)
def eta_b(p: Nat, b: Nat) -> Real:
    return max(etad_b(p, b), 0.000000000001)
def occn_b(h: Nat, k: Nat) -> Real:
    return 1 if k < hnI_b(h) else 0
def zex_b(g: Nat, e: Nat, b: Nat, z: Nat) -> Real:
    return gex_b(hcen_b(g), b, z // hnO_b(e)) + hex_b(e, z % hnO_b(e))
def yo_b(h: Nat, k: Nat, g: Nat, e: Nat, n: Nat, t: Nat) -> Real:
    return sum(xy_b(g, n, h, k, e, l) * hco_b(e, l, t) for l in range(hnO_b(e)))
def Lossd_b(h: Nat, g: Nat, e: Nat, b: Nat) -> Real:
    nz = nX_b(b, hcen_b(g)) * hnO_b(e)
    d = hdeg_b(g) + hdeg_b(e)
    @table(nz)
    def Z(z: Nat) -> Real:
        return zex_b(g, e, b, z)
    @table(nz, nz)
    def W1(z: Nat, y: Nat) -> Real:
        return omg(d + d, Z(z) + Z(y)) if y < z else 0
    @table(nz, hnE_b(h))
    def W2(z: Nat, t: Nat) -> Real:
        return omg(d + hdeg_b(h), Z(z) + hex_b(h, t))
    @table(hnE_b(h), hnE_b(h))
    def W3(s: Nat, t: Nat) -> Real:
        return omg(hdeg_b(h) + hdeg_b(h), hex_b(h, s) + hex_b(h, t))
    @table(nz, nX_b(b, hcen_b(g)), hnI_b(e))
    def T1(z: Nat, x: Nat, l: Nat) -> Real:
        return sum(hco_b(e, l, t) * (W1(z, t + hnO_b(e) * x) if t + hnO_b(e) * x < z else W1(t + hnO_b(e) * x, z) if z < t + hnO_b(e) * x else omg(d + d, Z(z) + Z(z))) for t in range(hnO_b(e)))
    @table(nX_b(b, hcen_b(g)), hnI_b(e), nX_b(b, hcen_b(g)), hnI_b(e))
    def T2(x: Nat, l: Nat, y: Nat, m: Nat) -> Real:
        return sum(hco_b(e, l, t) * T1(t + hnO_b(e) * x, y, m) for t in range(hnO_b(e)))
    def one(k: Nat) -> Real:
        @table(mnum_b(g), hnO_b(e))
        def O(n: Nat, t: Nat) -> Real:
            return yo_b(h, k, g, e, n, t)
        @table(nz)
        def C(z: Nat) -> Real:
            return sum(gco_b(g, n, b, z // hnO_b(e)) * O(n, z % hnO_b(e)) for n in range(mnum_b(g)))
        @table(hnE_b(h))
        def E(t: Nat) -> Real:
            return sum(dfit_b(pid_b(h, k, g, e), b, l) * hco_b(h, l, t) for l in range(hnF_b(h)))
        @table(nX_b(b, hcen_b(g)), hnI_b(e))
        def B(x: Nat, l: Nat) -> Real:
            return sum(gco_b(g, n, b, x) * xy_b(g, n, h, k, e, l) for n in range(mnum_b(g)))
        r1 = sum(B(x, l) * sum(B(y, m) * T2(x, l, y, m) for y in range(nX_b(b, hcen_b(g))) for m in range(hnI_b(e))) for x in range(nX_b(b, hcen_b(g))) for l in range(hnI_b(e))) if hnI_b(h) <= k and hnI_b(e) <= hnO_b(e) else sum(C(z) * (C(z) * omg(d + d, Z(z) + Z(z)) + 2 * sum(C(y) * W1(z, y) for y in range(z))) for z in range(nz))
        r2 = sum(C(z) * sum(E(t) * W2(z, t) for t in range(hnE_b(h))) for z in range(nz))
        r3 = sum(E(z) * sum(E(t) * W3(z, t) for t in range(hnE_b(h))) for z in range(hnE_b(h)))
        r4 = sum(C(z) * sum(hco_b(h, k, t) * W2(z, t) for t in range(hnE_b(h))) for z in range(nz))
        r5 = sum(E(z) * sum(hco_b(h, k, t) * W3(z, t) for t in range(hnE_b(h))) for z in range(hnE_b(h)))
        r6 = sum(hco_b(h, k, z) * sum(hco_b(h, k, t) * W3(z, t) for t in range(hnE_b(h))) for z in range(hnE_b(h)))
        return sum(occn_b(h, k) * (AA_b(j, g, e, 1) * r4 - tp3 * yy(jpol_b(j), jpol_b(j)) * (r5 + eta_b(pid_b(h, k, g, e), b) * r6)) - (AA_b(j, g, e, 0) * r1 - 2 * AA_b(j, g, e, 1) * r2 + tp3 * yy(jpol_b(j), jpol_b(j)) * r3) / (4 * eta_b(pid_b(h, k, g, e), b)) if jgr_b(j) == h else 0 for j in range(nJ_b()))
    return sum(0 if pid_b(h, k, g, e) == 0 else one(k) for k in range(hnO_b(h)))
@table(nB_b(), nGr_b(), nGr_b(), nGr_b())
def Loss_b(b: Nat, h: Nat, g: Nat, e: Nat) -> Real:
    return 0 if ton_b(h, g, e) == 0 else Lossd_b(h, g, e, b)
lossT_b = sum(Loss_b(b, h, g, e) for b in range(nB_b()) for h in range(nGr_b()) for g in range(nGr_b()) for e in range(nGr_b()))
@table(nGr_b(), 30, 60)
def DT_b(h: Nat, k: Nat, l: Nat) -> Real:
    return sum(0 if pid_b(h, k, g, e) == 0 else dfit_b(pid_b(h, k, g, e), b, l) + ((2 * occn_b(h, k) - 1) * eta_b(pid_b(h, k, g, e), b) if k == l else 0) for b in range(nB_b()) for g in range(nGr_b()) for e in range(nGr_b()))
assert nI_b() <= nO_b() and nO_b() <= nS_b() and all(hnO_b(h) <= hnE_b(h) and hnO_b(h) <= hnF_b(h) and all(t < hnO_b(h) or hco_b(h, k, t) == 0 for k in range(hnO_b(h)) for t in range(hnE_b(h))) for h in range(nGr_b()))
assert all(fid_b(j, k) < nS_b() and fang_b(fid_b(j, k)) == j and frad_b(fid_b(j, k)) == k and (fid_b(j, k) < nO_b() or hnO_b(jgr_b(j)) <= k) and fsh_b(fid_b(j, k)) == hsh_b(jgr_b(j), k) and flen_b(hsh_b(jgr_b(j), k)) == hnE_b(jgr_b(j)) and all(
    gtyp_b(fdic_b(fid_b(j, k), t)) == 0 and gpol_b(fdic_b(fid_b(j, k), t)) == jpol_b(j) and gexp_b(fdic_b(fid_b(j, k), t)) == hexp_b(jgr_b(j), t) and ecen_b(hexp_b(jgr_b(j), t)) == jcen_b(j) for t in range(hnE_b(jgr_b(j)))) for j in range(nJ_b()) for k in range(hnF_b(jgr_b(j))))
assert all(frad_b(p) < hnF_b(jgr_b(fang_b(p))) and fid_b(fang_b(p), frad_b(p)) == p for p in range(nS_b()))
assert all(fang_b(p) < nJ_b() and frad_b(p) < hnO_b(jgr_b(fang_b(p))) and (p < nI_b() or hnI_b(jgr_b(fang_b(p))) <= frad_b(p)) for p in range(nO_b()))
assert all((all(xy_b(g, n, h, k, e, l) == 0 for n in range(mnum_b(g)) for l in range(hnO_b(e))) if pid_b(h, k, g, e) == 0 else ton_b(h, g, e) != 0 and hcen_b(g) == hcen_b(h) and hcen_b(e) == hcen_b(h)) for h in range(nGr_b()) for k in range(hnO_b(h)) for g in range(nGr_b()) for e in range(nGr_b()))

def bkd_b(i: Nat, a: Nat) -> Nat: ...
def mblk_b(m: Nat) -> Nat: ...
def dd0_b(g: Nat, n: Nat) -> Real: ...
def psz_b(q: Nat, L: Nat) -> Nat: ...
def ppos_b(i: Nat, a: Nat, L: Nat) -> Nat: ...
def prep_b(q: Nat, L: Nat, x: Nat, r: Nat) -> Nat: ...
def Cd_b(w: Nat, q: Nat, L: Nat, x: Nat, r: Nat) -> Real: ...
def Cdiag_b(w: Nat, p: Nat) -> Real: ...
def Csc_b(p: Nat) -> Real: ...
def mxP_b() -> Nat: ...
def bq_b(c: Nat) -> Nat: ...
def nZ_b() -> Nat: ...
def zv_b(p: Nat, m: Nat) -> Real: ...
@table(nGr_b(), 17)
def dpar_b(g: Nat, n: Nat) -> Real:
    return max(dd0_b(g, n), 0.000000001)
@table(2, nGr_b(), 17)
def dk_b(w: Nat, g: Nat, n: Nat) -> Real:
    return (1 + dpar_b(g, n)) ** 2 / dpar_b(g, n) if w == 0 else (1 + dpar_b(g, n)) / 2
@table(nI_b(), nO_b(), nGr_b(), 17)
def xp_b(i: Nat, a: Nat, g: Nat, n: Nat) -> Real:
    return xx_b(g, n, jgr_b(fang_b(i)), frad_b(i), jgr_b(fang_b(a)), frad_b(a))
def Zrad_b(w: Nat, g: Nat, i: Nat, a: Nat, j: Nat, b: Nat) -> Real:
    return sum(dk_b(w, g, n) * (xp_b(i, a, g, n) * xp_b(j, b, g, n)) for n in range(mnum_b(g)))
@table(nI_b(), nJ_b(), nJ_b())
def gnz_b(i: Nat, a: Nat, m: Nat) -> Nat:
    return 0 if Gs_b(m, fang_b(i), a) == 0 else 1
def rp2_b(g: Nat, x: Nat, r: Nat) -> Nat:
    return prep_b(2 * hcen_b(g) + hdeg_b(g) % 2, hdeg_b(g), x, r)
@table(2, nGr_b(), mxP_b(), mxP_b())
def ZT_b(w: Nat, g: Nat, x: Nat, y: Nat) -> Real:
    return Zrad_b(w, g, rp2_b(g, x, 0), rp2_b(g, x, 1), rp2_b(g, y, 0), rp2_b(g, y, 1))
@table(nI_b(), nO_b(), nGr_b())
def zok_b(i: Nat, a: Nat, g: Nat) -> Nat:
    return 1 if jgr_b(fang_b(rp2_b(g, ppos_b(i, a, hdeg_b(g)), 0))) == jgr_b(fang_b(i)) and frad_b(rp2_b(g, ppos_b(i, a, hdeg_b(g)), 0)) == frad_b(i) and jgr_b(fang_b(rp2_b(g, ppos_b(i, a, hdeg_b(g)), 1))) == jgr_b(fang_b(a)) and frad_b(rp2_b(g, ppos_b(i, a, hdeg_b(g)), 1)) == frad_b(a) else 0
def Zget_b(w: Nat, g: Nat, i: Nat, a: Nat, j: Nat, b: Nat) -> Real:
    return ZT_b(w, g, ppos_b(i, a, hdeg_b(g)), ppos_b(j, b, hdeg_b(g))) if zok_b(i, a, g) == 1 and zok_b(j, b, g) == 1 else Zrad_b(w, g, i, a, j, b)
@table(nI_b(), nJ_b(), nJ_b() + 1)
def gcnt_b(i: Nat, a: Nat, m: Nat) -> Nat:
    return sum(gnz_b(i, a, u) for u in range(m))
@table(nI_b(), nJ_b(), 12)
def glst_b(i: Nat, a: Nat, r: Nat) -> Nat:
    return sum(m if gnz_b(i, a, m) == 1 and gcnt_b(i, a, m) == r else 0 for m in range(nJ_b()))
def Zt_b(w: Nat, i: Nat, a: Nat, j: Nat, b: Nat, m: Nat) -> Real:
    return 0 if gnz_b(j, fang_b(b), m) == 0 else Gs_b(m, fang_b(i), fang_b(a)) * Gs_b(m, fang_b(j), fang_b(b)) * Zget_b(w, jgr_b(m), i, a, j, b)
def Zm_b(w: Nat, i: Nat, a: Nat, j: Nat, b: Nat) -> Real:
    return sum(Zt_b(w, i, a, j, b, glst_b(i, fang_b(a), r)) for r in range(gcnt_b(i, fang_b(a), nJ_b()))) if bkd_b(i, a) < 16 and bkd_b(j, b) == bkd_b(i, a) else 0
@table(2, 4, 12, mxP_b(), mxP_b())
def N01_b(w: Nat, q: Nat, L: Nat, x: Nat, y: Nat) -> Real:
    return Csc_b(prep_b(q, L, x, 1)) * Csc_b(prep_b(q, L, y, 1)) * (sum(Cd_b(w, q, L, x, r) * Cd_b(w, q, L, y, r) for r in range(min(x, y) + 1)) + (Cdiag_b(w, prep_b(q, L, x, 1)) if x == y else 0)) if max(x, y) < psz_b(q, L) else 0
def fl_b(p: Nat) -> Nat:
    return pdeg(fpol_b(p))
def N2_b(c: Nat, L: Nat, i: Nat, a: Nat, j: Nat, b: Nat) -> Real:
    q = 2 * c + (fl_b(j) + fl_b(a)) % 2
    return sum(0 if sixj(K, L, fl_b(j), fl_b(a), fl_b(i), fl_b(b)) == 0 else sixj(K, L, fl_b(j), fl_b(a), fl_b(i), fl_b(b)) * sum(N01_b(w, q, K, ppos_b(j, a, K), ppos_b(i, b, K)) for w in range(2)) for K in range(12)) - (
        kapp(L, fl_b(i), fl_b(a)) * kapp(L, fl_b(j), fl_b(b)) * Zrad_b(0, 11 * c + L, i, a, j, b) if L < 11 and 11 * c + L < nGr_b() else 0)
@table(3, 4, 12, mxP_b(), mxP_b())
def Nm3_b(w: Nat, q: Nat, L: Nat, x: Nat, y: Nat) -> Real:
    return N01_b(w, q, L, x, y) if w < 2 else 0 if psz_b(q, L) <= max(x, y) else 1 if psz_b(q, L) == 1 else N2_b(q // 2, L, prep_b(q, L, x, 0), prep_b(q, L, x, 1), prep_b(q, L, y, 0), prep_b(q, L, y, 1))
def Mf_b(w: Nat, i: Nat, a: Nat, j: Nat, b: Nat) -> Real:
    return sum(0 if projT(fpol_b(i), fpol_b(a), fpol_b(j), fpol_b(b), L) == 0 else projT(fpol_b(i), fpol_b(a), fpol_b(j), fpol_b(b), L) * Nm3_b(w, bq_b(bkd_b(i, a)), L, ppos_b(i, a, L), ppos_b(j, b, L)) for L in range(12)) if bkd_b(i, a) < 16 and bkd_b(j, b) == bkd_b(i, a) else 0
resid_b = sum(abs(Mf_b(0, j, a, i, b) + Mf_b(1, j, a, i, b) - Mf_b(2, i, a, j, b) - Zm_b(0, i, a, j, b)) if (bkd_b(i, a) < 16 and bkd_b(j, b) == bkd_b(i, a)) or (bkd_b(j, a) < 16 and bkd_b(i, b) == bkd_b(j, a)) else 0 for i in range(nI_b()) for a in range(nO_b()) for j in range(nI_b()) for b in range(nO_b()))
@table(nO_b(), nO_b())
def So_b(p: Nat, q: Nat) -> Real:
    return FF_b(p, q)
@table(nO_b(), nO_b())
def Wvv_b(a: Nat, b: Nat) -> Real:
    return sum(0 if fcl_b(i) != fcl_b(j) else So_b(i, j) * (Zm_b(1, i, a, j, b) - Mf_b(0, j, a, i, b)) for i in range(nI_b()) for j in range(nI_b()))
@table(nI_b(), nI_b())
def Uoo_b(i: Nat, j: Nat) -> Real:
    return sum(0 if fcl_b(a) != fcl_b(b) else So_b(a, b) * Mf_b(1, j, a, i, b) for a in range(nO_b()) for b in range(nO_b()))
@table(nI_b(), nI_b())
def Zoo_b(i: Nat, j: Nat) -> Real:
    return sum(0 if fcl_b(a) != fcl_b(b) else So_b(a, b) * Zm_b(1, i, a, j, b) for a in range(nO_b()) for b in range(nO_b()))
@table(nI_b(), nO_b())
def Uov_b(i: Nat, a: Nat) -> Real:
    return sum(0 if fcl_b(j) != fcl_b(b) else So_b(j, b) * Mf_b(1, j, a, i, b) for j in range(nI_b()) for b in range(nO_b()))
@table(nI_b(), nO_b())
def Vov_b(j: Nat, b: Nat) -> Real:
    return sum(0 if fcl_b(i) != fcl_b(a) else So_b(i, a) * Mf_b(1, j, a, i, b) for i in range(nI_b()) for a in range(nO_b()))
cst2_b = sum(Uov_b(i, a) * So_b(i, a) for i in range(nI_b()) for a in range(nO_b())) - sum(Uoo_b(i, j) * So_b(i, j) for i in range(nI_b()) for j in range(nI_b())) - 4 * show(resid_b)
def Tot_b(p: Nat, q: Nat) -> Real:
    return KK_b(p, q) + (Wvv_b(p, q) if p < nO_b() and q < nO_b() else 0) + (Uoo_b(p, q) - Zoo_b(p, q) if p < nI_b() and q < nI_b() else 0) - (Uov_b(p, q) + Vov_b(p, q) if p < nI_b() and q < nO_b() else 0) + (
        (DT_b(jgr_b(fang_b(p)), frad_b(p), frad_b(q)) if fang_b(q) == fang_b(p) else 0) if p < nO_b() and q < nS_b() else 0) + sum(0 if zv_b(p, m) == 0 else zv_b(p, m) * zv_b(q, m) for m in range(nZ_b()))
fill_b = sum(0 if zv_b(p, m) == 0 else zv_b(p, m) * sum(zv_b(q, m) * FF_b(p, q) for q in range(nT_b())) for m in range(nZ_b()) for p in range(nT_b()))
def lowE_b(N: Nat) -> Real:
    return 252 / 3.324 + (N * real(N) * kshift_b() - sum(rself_b(b) for b in range(nB_b())) / 2) + N * (vshift_b(0) + vshift_b(1) - delt_b()) + 2 * (show(lossT_b) + cst2_b - fill_b)
assert kinc_b(0) + kinc_b(1) + 8 * (hardyc_b(0) + hardyc_b(1)) <= 1 and all(So_b(p, p) <= 2 for p in range(nO_b()))
assert all((bkd_b(i, a) < 16 and bkd_b(i, a) == mblk_b(m)) or Gs_b(m, fang_b(i), fang_b(a)) == 0 or all(xp_b(i, a, jgr_b(m), n) == 0 for n in range(mnum_b(jgr_b(m)))) for i in range(nI_b()) for a in range(nO_b()) for m in range(nJ_b()))
assert all(bq_b(c) < 4 for c in range(16)) and all(16 <= bkd_b(i, a) or ppos_b(i, a, L) < psz_b(bq_b(bkd_b(i, a)), L) for i in range(nI_b()) for a in range(nO_b()) for L in range(12))
assert all(psd(psz_b(q, L), lambda x, y: Nm3_b(w, q, L, x, y)) for w in range(3) for q in range(4) for L in range(12))
assert psd(nT_b(), lambda p, q: Tot_b(p, q))
assert all(all(gnz_b(i, fang_b(a), m) != 1 or (gcnt_b(i, fang_b(a), m) < gcnt_b(i, fang_b(a), nJ_b()) and glst_b(i, fang_b(a), gcnt_b(i, fang_b(a), m)) == m) for m in range(nJ_b())) and all(glst_b(i, fang_b(a), r) < nJ_b() and gnz_b(i, fang_b(a), glst_b(i, fang_b(a), r)) == 1 and gcnt_b(i, fang_b(a), glst_b(i, fang_b(a), r)) == r for r in range(gcnt_b(i, fang_b(a), nJ_b()))) for i in range(nI_b()) for a in range(nO_b()))

bits = 118
assert uoc_a(0) == 19 and uoc_a(1) == 18 and uoc_b(0) == 10 and uoc_b(1) == 10
assert 69.2916 <= show(lowE_b(20)) - show(uppE_a) and show(uppE_b) - show(lowE_a(37)) < 103.22
```

The certificate's arrays, by value or by size: pdeg: 221; pint: 221 × 12 × 12; pscale: 221; pcl: 221; nY = 121; nYB = 100; nP = 221; gau: 121 × 9 × 121; cg: 12 × 23 × 9 × 100; tr1: 24310; tr2: 24310; sixj: 12 × 12 × 3 × 10 × 3 × 10; kapp: 12 × 11 × 11; nB_a = 46; nBand_a = 31; btd_a: 31; bwt_a: 31; band_a: 46; bown_a: 46; bamp_a: 46; bad_a: 46; bpow_a: 46; nRef_a: 46; rco_a: 46 × 18; rexd_a: 46 × 18; rcen_a: 46 × 18; pmsh_a: 1179; nPm_a = 1178; kshift_a = -1e-09; nE_a = 167; exd_a: 167; ecen_a: 167; edeg_a: 167; nCell_a = 12619; msh_a: 12620; nL_a = 7; nnod_a = [[6, 5, 3, 1, 0, 0, 0, 0], [3, 2, 1, 0, 0, 0, 0, 0]]; node_a: 2 × 8 × 12; nodk_a: 2 × 8 × 12620; ric_a: 2 × 8 × 12620; kinc_a = [0.58, 0.4199649856666667]; delt_a = 0.11007037264440625; hardyc_a = [2.4266666666666666e-06, 1.95e-06]; vshift_a = [-0.7208697376562354, -0.08376359786915644]; nV_a = 92; vcen_a: 92; vexd_a: 92; vcd_a: 92; nG_a = 12264; gtyp_a: 12264; gpol_a: 12264; gexp_a: 12264; gzero_a: 12264; gpos_a: 12264; gmem_a: 19 × 1988; mxG_a = 1988; nT_a = 3483; nS_a = 3426; nC_a = 19; mxF_a = 511; mxB_a = 772; fsh_a: 3483; fpol_a: 3483; flen_a: 511; fco_a: 511 × 84; fdic_a: 3483 × 84; fpos_a: 3483; fmem_a: 19 × 511; fnum_a = [511, 394, 394, 303, 303, 232, 232, 187, 187, 144, 144, 102, 102, 63, 63, 41, 41, 20, 20]; bnum_a = [772, 607, 607, 482, 482, 371, 371, 293, 293, 225, 225, 159, 159, 99, 99, 64, 64, 31, 31]; bmem_a: 19 × 772; bgrp_a: 10 × 772; bind0_a: 10 × 772; blen_a = [84, 64, 58, 43, 39, 37, 35, 35, 33, 31, 0, 81, 61, 53, 35, 29, 29, 25, 0]; bco_a: 19 × 84 × 84; nJ_a = 185; nGr_a = 19; jpol_a: 185; jgr_a: 185; hcen_a = [0, 0, 0, 0, 0, 0, 0, 0, 0, 0, 0, 1, 1, 1, 1, 1, 1, 1, 1]; ….

The calls to `show` printed:

```text
[1.355328414425759233758454e-9 +/- 2.94e-28]
[1.172589186908373549190585e-9 +/- 2.60e-28]
[-1606.267895731221847427367 +/- 7.40e-23]
[-0.5311677193315430446597403 +/- 1.72e-12]
[-1536.976230628659298385998 +/- 3.43e-12]
[-0.6047067506573639526028010 +/- 2.64e-12]
[-1627.642882715771636261905 +/- 5.27e-12]
[-1524.445160585790002864107 +/- 3.45e-22]
```

## Proof

Comments that start with `-->` or `/->` are Lean's own output: what is new in the first goal and its hypotheses before the next tactic, apart from very long entries. In them, … is a subterm that hasn't changed since that goal or hypothesis was last shown.

```lean
-- Left out here: 1253 repetitive declarations (Config, unit, unitOf, …, minorant_poles).
section
noncomputable section
namespace NF
open QM Finset Fock
open Numerics (psd)

def TS : Submodule ℝ (Space → ℝ) where
  carrier := {f | Trial f}
  add_mem' := fun a b => Trial.add a b
  zero_mem' := Trial.zero
  smul_mem' := fun c _ h => Trial.const_mul h c
def H : Type := TS
instance : AddCommGroup H := inferInstanceAs (AddCommGroup TS)
instance : Module ℝ H := inferInstanceAs (Module ℝ TS)
def H.f (u : H) : Space → ℝ := Subtype.val (p := (· ∈ TS)) u
def mk (f : Space → ℝ) (h : Trial f) : H := (⟨f, h⟩ : TS)
@[fun_prop] theorem H.tr (u : H) : Trial u.f := Subtype.prop (p := (· ∈ TS)) u
@[fun_prop] theorem H.ra (u : H) : Rapid u.f := u.tr.rapid
@[fun_prop] theorem H.te (u : H) : Tempered u.f := u.tr.tempered
@[fun_prop] theorem H.sl (u : H) : Slow u.f := u.ra.slow
@[ext] theorem H.ext {u v : H} (h : ∀ x, u.f x = v.f x) : u = v := Subtype.ext (funext h)
@[simp] theorem f_mk (f h) : (mk f h).f = f := rfl
@[simp] theorem f_add (u v : H) : (u + v).f = fun x => u.f x + v.f x := rfl
@[simp] theorem f_sub (u v : H) : (u - v).f = fun x => u.f x - v.f x := rfl
@[simp] theorem f_smul (c : ℝ) (v : H) : (c • v).f = fun x => c * v.f x := rfl
@[simp] theorem f_zero : (0 : H).f = fun _ => 0 := rfl
@[simp] theorem f_sum {ι} (s : Finset ι) (v : ι → H) : (∑ i ∈ s, v i).f = fun x => ∑ i ∈ s, (v i).f x := by
  classical
  induction s using Finset.induction <;> simp [*]

structure Bil (V : Type) [AddCommGroup V] [Module ℝ V] where
  b : V → V → ℝ
  comm : ∀ u v, b u v = b v u
  addl : ∀ u v w, b (u + v) w = b u w + b v w
  smull : ∀ (c : ℝ) u w, b (c • u) w = c * b u w
namespace Bil
variable {V : Type} [AddCommGroup V] [Module ℝ V] (B : Bil V)
def lin (w : V) : V →ₗ[ℝ] ℝ := ⟨⟨fun u => B.b u w, fun _ _ => B.addl ..⟩, fun _ _ => B.smull ..⟩
theorem suml {ι} (s : Finset ι) (u : ι → V) (w) : B.b (∑ i ∈ s, u i) w = ∑ i ∈ s, B.b (u i) w := map_sum (B.lin w) ..
theorem subl (u v w) : B.b (u - v) w = B.b u w - B.b v w := map_sub (B.lin w) ..
@[simp] theorem zl (w) : B.b 0 w = 0 := map_zero (B.lin w)
@[simp] theorem zr (w) : B.b w 0 = 0 := by rw [B.comm, zl]
theorem sumr {ι} (s : Finset ι) (u : ι → V) (w) : B.b w (∑ i ∈ s, u i) = ∑ i ∈ s, B.b w (u i) := by simp only [B.comm w, suml]
theorem subr (u v w) : B.b w (u - v) = B.b w u - B.b w v := by simp only [B.comm w, subl]
theorem addr (u v w) : B.b w (u + v) = B.b w u + B.b w v := by simp only [B.comm w, addl]
theorem smulr (c : ℝ) (u w) : B.b w (c • u) = c * B.b w u := by simp only [B.comm w, smull]
theorem ex {ι κ} (s : Finset ι) (t : Finset κ) (c : ι → ℝ) (d : κ → ℝ) (u : ι → V) (v : κ → V) :
    B.b (∑ i ∈ s, c i • u i) (∑ j ∈ t, d j • v j) = ∑ i ∈ s, ∑ j ∈ t, c i * B.b (u i) (v j) * d j := by
  rw [suml]; simp only [sumr, smull, smulr]
  --> ⊢ ∑ x ∈ s, ∑ x_1 ∈ t, d x_1 * (c x * B.b (u x) (v x_1)) = ∑ i ∈ s, ∑ j ∈ t, c i * B.b (u i) (v j) * d j
  exact sum_congr rfl fun _ _ => sum_congr rfl fun _ _ => by ring
theorem ex' {ι κ} (s : Finset ι) (t : Finset κ) (c : ι → ℝ) (d : κ → ℝ) (u : ι → V) (v : κ → V) :
    B.b (∑ i ∈ s, c i • u i) (∑ j ∈ t, d j • v j) = ∑ i ∈ s, c i * ∑ j ∈ t, d j * B.b (u i) (v j) := by
  rw [suml]; simp only [smull]; /-> ⊢ ∑ x ∈ s, c x * B.b (u x) (∑ j ∈ t, d j • v j) = ∑ i ∈ s, c i * ∑ j ∈ t, d j * B.b (u i) (v j) -/ simp only [sumr, smulr]
theorem young (h : ∀ u, 0 ≤ B.b u u) {d : ℝ} (hd : 0 < d) (u v) : 2 * |B.b u v| ≤ B.b u u / d + d * B.b v v := by
  have a := h (u - d • v)
  --> a : 0 ≤ B.b (u - d • v) (u - d • v)
  have b := h (u + d • v)
  --> b : 0 ≤ B.b (u + d • v) (u + d • v)
  simp only [subl, subr, addl, addr, smull, smulr, B.comm v u] at a b
  --> a : 0 ≤ B.b u u - d * B.b u v - d * (B.b u v - d * B.b v v)
  --> b : 0 ≤ B.b u u + d * B.b u v + d * (B.b u v + d * B.b v v)
  rw [← sub_le_iff_le_add, le_div_iff₀ hd]
  --> ⊢ (2 * |B.b u v| - d * B.b v v) * d ≤ B.b u u
  rcases abs_choice (B.b u v) with e | e <;> rw [e] <;> linarith
end Bil
macro "sc" : tactic => `(tactic| refine Finset.sum_congr rfl fun _ _ => ?_)
macro "scr" : tactic => `(tactic| ((repeat sc); ring))
theorem zskip (a b : ℝ) [Decidable (a = 0)] : (if a = 0 then 0 else a * b) = a * b := by split_ifs <;> simp [*]

def ip : Bil H where
  b u v := ∫ x, u.f x * v.f x
  comm u v := by simp only [mul_comm]
  addl u v w := by simp only [f_add, add_mul]; /-> ⊢ ∫ (x : Space), u.f x * w.f x + v.f x * w.f x = (∫ (x : Space), u.f x * w.f x) + ∫ (x : Space), v.f x * w.f x -/ exact integral_add (by fun_prop) (by fun_prop)
  smull c u w := by simp only [f_smul, mul_assoc, integral_const_mul]
theorem ip_def (u v : H) : ip.b u v = ∫ x, u.f x * v.f x := rfl
theorem ip_pos (u) : 0 ≤ ip.b u u := integral_nonneg fun _ => mul_self_nonneg _
def fmul (v : Space → ℝ) (h : Tempered v) : H →ₗ[ℝ] H where
  toFun u := mk (fun x => v x * u.f x) (by fun_prop)
  map_add' _ _ := by ext; /-> x✝ : Space  ⊢ (mk (fun x => v x * (x✝² + x✝¹).f x) ⋯).f x✝ = (mk (fun x => v x * x✝².f x) ⋯ + mk (fun x => v x * x✝¹.f x) ⋯).f x✝ -/ simp [mul_add]
  map_smul' _ _ := by ext; simp; /-> x✝ : Space  ⊢ v x✝ * (x✝² * x✝¹.f x✝) = x✝² * (v x✝ * x✝¹.f x✝) -/ ring
@[simp] theorem f_fmul (v h u) : (fmul v h u).f = fun x => v x * u.f x := rfl
def mul (g u : H) : H := fmul g.f g.te u
@[simp] theorem f_mul (g u) : (mul g u).f = fun x => g.f x * u.f x := rfl
def kin : Bil H where
  b u v := form₁ (fun _ => 0) u.f v.f
  comm u v := form₁_comm ..
  addl u v w := form₁_add (by fun_prop) u.tr v.tr w.tr
  smull c u w := by
    --> ⊢ form₁ (fun x => 0) (c • u).f w.f = c * form₁ (fun x => 0) u.f w.f
    have := u.tr; have := w.tr
    --> this✝ : Trial u.f;  this : Trial w.f
    simp only [f_smul]; /-> ⊢ form₁ (fun x => 0) (fun x => c * u.f x) w.f = c * form₁ (fun x => 0) u.f w.f -/ apply form₁_const_mul <;> assumption
theorem kin_self (u : H) : kin.b u u = (∫ x, gradSq u.f x) / 2 := by
  simpa [kin] using form₁_self (V := fun _ => 0) (by fun_prop) u.tr

def fi : Bil Fock := ⟨fun u v => inner ℝ u v, fun _ _ => real_inner_comm _ _, inner_add_left, fun _ _ _ => real_inner_smul_left ..⟩
theorem fi_pos (u) : 0 ≤ fi.b u u := real_inner_self_nonneg
def Dn (s : ℕ) (u : H) := destroy s u.f
def Cr (s : ℕ) (u : H) := create s u.f
theorem adj (s u a b) : fi.b (Cr s u a) b = fi.b a (Dn s u b) := inner_create ..
theorem adj' (s u a b) : fi.b b (Cr s u a) = fi.b (Dn s u b) a := by rw [fi.comm, adj, fi.comm]
theorem car (s t u v a) : Dn s u (Cr t v a) = (if s = t then ip.b u v else 0) • a - Cr t v (Dn s u a) := destroy_create _ _ _ u.ra v.ra
theorem dd (s t u v a) : Dn s u (Dn t v a) = (-1 : ℝ) • Dn t v (Dn s u a) := by rw [neg_one_smul]; /-> ⊢ (Dn s u) ((Dn t v) a) = -(Dn t v) ((Dn s u) a) -/ exact destroy_destroy ..
theorem cc (s t u v a b) : fi.b (Cr s u a) (Cr t v b) = (if s = t then ip.b u v else 0) * fi.b a b - fi.b (Dn t v a) (Dn s u b) := by
  rw [adj, car, fi.subr, fi.smulr, adj']
def gam (Φ : Fock) (s : ℕ) : Bil H where
  b u v := fi.b (Dn s u Φ) (Dn s v Φ)
  comm u v := fi.comm ..
  addl u v w := by
    --> ⊢ fi.b ((Dn s (u + v)) Φ) ((Dn s w) Φ) = fi.b ((Dn s u) Φ) ((Dn s w) Φ) + fi.b ((Dn s v) Φ) ((Dn s w) Φ)
    have := destroy_sum s Φ (I := univ) (F := fun b : Bool => (cond b u v).f) (fun _ _ => H.ra _) (fun _ => 1)
    --> this : (destroy s fun y => ∑ a, 1 * (bif a then u else v).f y) Φ = ∑ a, 1 • (destroy s (bif a then u else v).f) Φ
    simp at this; /-> this : (destroy s fun y => u.f y + v.f y) Φ = (destroy s u.f) Φ + (destroy s v.f) Φ -/ simp only [Dn, f_add, this, fi.addl]
  smull c u w := by
    --> ⊢ fi.b ((Dn s (c • u)) Φ) ((Dn s w) Φ) = c * fi.b ((Dn s u) Φ) ((Dn s w) Φ)
    have := destroy_sum s Φ (I := range 1) (F := fun _ => u.f) (fun _ _ => H.ra _) (fun _ => c)
    --> this : (destroy s fun y => ∑ a ∈ range 1, c * u.f y) Φ = ∑ a ∈ range 1, c • (destroy s u.f) Φ
    simp only [sum_range_one] at this; /-> this : (destroy s fun y => c * u.f y) Φ = c • (destroy s u.f) Φ -/ simp only [Dn, f_smul, this, fi.smull]
variable {Φ : Fock}
theorem gam_pos (s u) : 0 ≤ (gam Φ s).b u u := fi_pos _
theorem gam_le (h : fi.b Φ Φ = 1) (s u) : (gam Φ s).b u u ≤ ip.b u u := by
  simpa [cc, h, gam] using fi_pos (Cr s u Φ)
def Ex (Φ : Fock) (s : ℕ) (u v : H) := Cr s u (Dn s v Φ)
theorem ex_swap (s t i a j b) : fi.b (Ex Φ s a i) (Ex Φ t b j) = fi.b (Ex Φ s i a) (Ex Φ t j b) +
    if s = t then ip.b a b * (gam Φ s).b i j - ip.b i j * (gam Φ s).b a b else 0 := by
  simp only [Ex, cc]
  --> ⊢ (if s = t then ip.b a b else 0) * fi.b ((Dn s i) Φ) ((Dn t j) Φ) - fi.b ((Dn t b) ((Dn s i) Φ)) ((Dn s a) ((Dn t j) Φ)) = (if s = t then ip.b i j else 0) * fi.b ((Dn s a) Φ) ((Dn t b) Φ) - fi.b ((Dn t j) ((Dn s a) Φ)) ((Dn s i) ((Dn t b) Φ)) + …
  rw [dd t s b i, dd s t a j, fi.smull, fi.smulr, fi.comm (Dn s i (Dn t b Φ))]
  --> ⊢ … - -1 * (-1 * …) = (if s = t then ip.b i j else 0) * fi.b ((Dn s a) Φ) ((Dn t b) Φ) - fi.b ((Dn t j) ((Dn s a) Φ)) ((Dn s i) ((Dn t b) Φ)) + …
  split_ifs with h
  --> h : s = t
  --> ⊢ ip.b a b * fi.b ((Dn s i) Φ) ((Dn t j) Φ) - … = ip.b i j * fi.b ((Dn s a) Φ) ((Dn t b) Φ) - … + (ip.b a b * (gam Φ s).b i j - ip.b i j * (gam Φ s).b a b)
  · subst h; simp only [gam]; /-> ⊢ ip.b a b * fi.b ((Dn s i) Φ) ((Dn s j) Φ) - -1 * (-1 * fi.b ((Dn s j) ((Dn s a) Φ)) ((Dn s i) ((Dn s b) Φ))) = ip.b i j * fi.b ((Dn s a) Φ) ((Dn s b) Φ) - fi.b ((Dn s j) ((Dn s a) Φ)) ((Dn s i) ((Dn s b) Φ)) + (ip.b a b * fi.b ((Dn s i) Φ) ((Dn s j) Φ) - ip.b i j * fi.b ((Dn s a) Φ) ((Dn s b) Φ)) -/ ring
  --> h : ¬s = t  ⊢ 0 * fi.b ((Dn s i) Φ) ((Dn t j) Φ) - … = 0 * fi.b ((Dn s a) Φ) ((Dn t b) Φ) - … + 0
  · ring
theorem ex_P (s i a j b) : fi.b (Dn s j (Dn s a Φ)) (Dn s i (Dn s b Φ)) =
    ip.b i j * (gam Φ s).b a b - fi.b (Ex Φ s i a) (Ex Φ s j b) := by simp [Ex, cc, gam]
theorem ex_Q (h : fi.b Φ Φ = 1) (s i a j b) : fi.b (Cr s j (Cr s a Φ)) (Cr s i (Cr s b Φ)) =
    ip.b a b * (ip.b i j - (gam Φ s).b i j) - ip.b j b * (ip.b i a - (gam Φ s).b i a) + ip.b i a * (gam Φ s).b j b
      - fi.b (Ex Φ s i a) (Ex Φ s j b) := by
  have := ex_swap (Φ := Φ) s s i a j b
  --> this : fi.b (Ex Φ s a i) (Ex Φ s b j) = fi.b (Ex Φ s i a) (Ex Φ s j b) + if s = s then ip.b a b * (gam Φ s).b i j - ip.b i j * (gam Φ s).b a b else 0
  rw [cc, cc, car, car]
  --> ⊢ (if s = s then ip.b j i else 0) * ((if s = s then ip.b a b else 0) * fi.b Φ Φ - fi.b ((Dn s b) Φ) ((Dn s a) Φ)) - fi.b ((if s = s then ip.b i a else 0) • Φ - (Cr s a) ((Dn s i) Φ)) ((if s = s then ip.b j b else 0) • Φ - (Cr s b) ((Dn s j) Φ)) = …
  simp only [if_true, fi.subl, fi.subr, fi.smull, fi.smulr, h, Ex, gam] at this ⊢
  --> this : fi.b ((Cr s a) ((Dn s i) Φ)) ((Cr s b) ((Dn s j) Φ)) = fi.b ((Cr s i) ((Dn s a) Φ)) ((Cr s j) ((Dn s b) Φ)) + (ip.b a b * fi.b ((Dn s i) Φ) ((Dn s j) Φ) - ip.b i j * fi.b ((Dn s a) Φ) ((Dn s b) Φ))
  --> ⊢ (long)
  rw [this, adj' s b _ Φ, adj s a _ Φ, ip.comm j i, fi.comm (Dn s b Φ), fi.comm (Dn s b Φ)]; ring
theorem H.bd (g : H) : ∃ C, ∀ x, |g.f x| ≤ C := by simpa using g.ra.decay 0
def Nm (Φ : Fock) (g : H) (n : ℝ) := number 0 g.f Φ + number 1 g.f Φ - n • Φ
theorem n_comm (g n i a) {s} (hs : s < 2) : fi.b (Nm Φ g n) (Ex Φ s i a) - fi.b (Nm Φ g n) (Ex Φ s a i) =
    (gam Φ s).b (mul g i) a - (gam Φ s).b (mul g a) i := by
  obtain ⟨C, hC⟩ := g.bd
  --> C : ℝ;  hC : ∀ (x : Space), |g.f x| ≤ C
  have k (t) (u : H) : Dn s u (number t g.f Φ) = number t g.f (Dn s u Φ) + if s = t then Dn s (mul g u) Φ else 0 := by
    simp [Dn, number_destroy t s Φ u.ra g.ra.measurable hC]
  have l (t) : fi.b (number t g.f (Dn s i Φ)) (Dn s a Φ) = fi.b (number t g.f (Dn s a Φ)) (Dn s i Φ) :=
    (inner_number t _ _ g.ra.measurable hC).trans (fi.comm _ _)
  simp only [Ex, adj', Nm, map_add, map_sub, map_smul, k, fi.addl, fi.subl, fi.smull, l, gam, fi.comm (Dn s i Φ)]
  interval_cases s <;> simp <;> ring

theorem one_mode {ι} (P : Finset ι) (I A : ι → H) (X : ι → ℝ) (g : H) (n : ℝ) {d : ℝ} (hd : 0 < d) :
    ∑ s ∈ range 2, (∑ p ∈ P, X p * ((gam Φ s).b (mul g (A p)) (I p) - (gam Φ s).b (mul g (I p)) (A p))
      - ∑ p ∈ P, ∑ q ∈ P, (1 + d) ^ 2 / d * (X p * X q) * fi.b (Ex Φ s (I p) (A p)) (Ex Φ s (I q) (A q))
      - ∑ p ∈ P, ∑ q ∈ P, (1 + d) / 2 * (X p * X q) *
        (ip.b (A p) (A q) * (gam Φ s).b (I p) (I q) - ip.b (I p) (I q) * (gam Φ s).b (A p) (A q)))
      ≤ fi.b (Nm Φ g n) (Nm Φ g n) / 2 := by
  let a s := ∑ p ∈ P, X p • Ex Φ s (I p) (A p)
  let b s := ∑ p ∈ P, X p • Ex Φ s (A p) (I p)
  have h1 (s) (hs : s < 2) : ∑ p ∈ P, X p * ((gam Φ s).b (mul g (A p)) (I p) - (gam Φ s).b (mul g (I p)) (A p))
      = fi.b (Nm Φ g n) (b s) - fi.b (Nm Φ g n) (a s) := by
    simp only [a, b, fi.sumr, fi.smulr, ← sum_sub_distrib, ← mul_sub, n_comm _ _ _ _ hs]
  have h2 (s) (c : ℝ) : ∑ p ∈ P, ∑ q ∈ P, c * (X p * X q) * fi.b (Ex Φ s (I p) (A p)) (Ex Φ s (I q) (A q)) = c * fi.b (a s) (a s) := by
    simp only [a, fi.ex, mul_sum]; /-> ⊢ … = ∑ x ∈ P, ∑ i ∈ P, c * (X x * fi.b (Ex Φ s (I x) (A x)) (Ex Φ s (I i) (A i)) * X i) -/ scr
  have h3 (s) (c : ℝ) : ∑ p ∈ P, ∑ q ∈ P, c * (X p * X q) * (ip.b (A p) (A q) * (gam Φ s).b (I p) (I q) - ip.b (I p) (I q) * (gam Φ s).b (A p) (A q))
      = c * (fi.b (b s) (b s) - fi.b (a s) (a s)) := by
    simp only [a, b, fi.ex, ← sum_sub_distrib, mul_sum]; sc; sc; rw [ex_swap s s (I _), if_pos rfl]; ring
  have h4 : fi.b (b 0) (b 1) = fi.b (a 0) (a 1) := by
    simp only [a, b, fi.ex]; sc; sc; rw [ex_swap]; /-> x✝³ : ι;  x✝² : x✝³ ∈ P;  x✝¹ : ι;  x✝ : x✝¹ ∈ P  ⊢ X x✝³ * (fi.b (Ex Φ 0 (I x✝³) (A x✝³)) (Ex Φ 1 (I x✝¹) (A x✝¹)) + if 0 = 1 then ip.b (A x✝³) (A x✝¹) * (gam Φ 0).b (I x✝³) (I x✝¹) - ip.b (I x✝³) (I x✝¹) * (gam Φ 0).b (A x✝³) (A x✝¹) else 0) * X x✝¹ = X x✝³ * fi.b (Ex Φ 0 (I x✝³) (A x✝³)) (Ex Φ 1 (I x✝¹) (A x✝¹)) * X x✝¹ -/ simp
  simp only [h2, h3, sum_range_succ, sum_range_zero, h1 0 (by omega), h1 1 (by omega)]
  --> ⊢ 0 + (fi.b (Nm Φ g n) (b 0) - fi.b (Nm Φ g n) (a 0) - (1 + d) ^ 2 / d * fi.b (a 0) (a 0) - (1 + d) / 2 * (fi.b (b 0) (b 0) - fi.b (a 0) (a 0))) + (fi.b (Nm Φ g n) (b 1) - fi.b (Nm Φ g n) (a 1) - (1 + d) ^ 2 / d * fi.b (a 1) (a 1) - (1 + d) / 2 * (fi.b (b 1) (b 1) - fi.b (a 1) (a 1))) ≤ fi.b (Nm Φ g n) (Nm Φ g n) / 2
  clear_value a b
  generalize Nm Φ g n = N
  --> N : Fock
  --> ⊢ 0 + (fi.b N (b 0) - fi.b N (a 0) - (1 + d) ^ 2 / d * fi.b (a 0) (a 0) - …) + (fi.b N (b 1) - fi.b N (a 1) - (1 + d) ^ 2 / d * fi.b (a 1) (a 1) - …) ≤ fi.b N N / 2
  have e1 := fi_pos (N + (a 0 + a 1) - (b 0 + b 1))
  --> e1 : 0 ≤ fi.b (N + (a 0 + a 1) - (b 0 + b 1)) (N + (a 0 + a 1) - (b 0 + b 1))
  have e2 := fi.young fi_pos hd (a 0 + a 1) (b 0 + b 1)
  --> e2 : 2 * |fi.b (a 0 + a 1) (b 0 + b 1)| ≤ fi.b (a 0 + a 1) (a 0 + a 1) / d + d * fi.b (b 0 + b 1) (b 0 + b 1)
  have e4 := neg_abs_le (fi.b (a 0 + a 1) (b 0 + b 1))
  --> e4 : -|fi.b (a 0 + a 1) (b 0 + b 1)| ≤ fi.b (a 0 + a 1) (b 0 + b 1)
  have e3 := mul_nonneg (show 0 ≤ 2 + d + d⁻¹ by positivity) (fi_pos (a 0 - a 1))
  --> e3 : 0 ≤ (2 + d + d⁻¹) * fi.b (a 0 - a 1) (a 0 - a 1)
  rw [show (1 + d) ^ 2 / d = 2 + d + d⁻¹ by field_simp; /-> ⊢ (1 + d) ^ 2 = d * (2 + d) + 1 -/ ring]
  --> ⊢ 0 + (fi.b N (b 0) - fi.b N (a 0) - (2 + d + d⁻¹) * fi.b (a 0) (a 0) - …) + (fi.b N (b 1) - fi.b N (a 1) - (2 + d + d⁻¹) * fi.b (a 1) (a 1) - …) ≤ fi.b N N / 2
  simp only [fi.addl, fi.addr, fi.subl, fi.subr, fi.comm (a _) N, fi.comm (b _) N, fi.comm (b _) (a _), fi.comm (a 1) (a 0), fi.comm (b 1) (b 0), h4, div_eq_mul_inv] at e1 e2 e3 e4 ⊢
  --> e2 : 2 * |fi.b (a 0) (b 0) + fi.b (a 0) (b 1) + (fi.b (a 1) (b 0) + fi.b (a 1) (b 1))| ≤ (fi.b (a 0) (a 0) + fi.b (a 0) (a 1) + (fi.b (a 0) (a 1) + fi.b (a 1) (a 1))) * d⁻¹ + d * (fi.b (b 0) (b 0) + fi.b (a 0) (a 1) + (fi.b (a 0) (a 1) + fi.b (b 1) (b 1)))
  --> e3 : 0 ≤ (2 + d + d⁻¹) * (fi.b (a 0) (a 0) - fi.b (a 0) (a 1) - (fi.b (a 0) (a 1) - fi.b (a 1) (a 1)))
  --> e4 : -|fi.b (a 0) (b 0) + fi.b (a 0) (b 1) + (fi.b (a 1) (b 0) + fi.b (a 1) (b 1))| ≤ fi.b (a 0) (b 0) + fi.b (a 0) (b 1) + (fi.b (a 1) (b 0) + fi.b (a 1) (b 1))
  --> ⊢ 0 + (… - (1 + d) * 2⁻¹ * …) + (… - (1 + d) * 2⁻¹ * …) ≤ fi.b N N * 2⁻¹
  linarith

theorem err_v (h : fi.b Φ Φ = 1) (s e o) {d : ℝ} (hd : 0 < d) (ν : ℝ) (hν : ν = 0 ∨ ν = 1) :
    ν * (ip.b e o - d * ip.b o o) - ip.b e e / (4 * d) + (2 * ν - 1) * d * (gam Φ s).b o o ≤ (gam Φ s).b e o := by
  have k : ip.b e e = 4 * d * (ip.b e e / (4 * d)) := by field_simp
  have a := gam_pos (Φ := Φ) s (e + (2 * d) • o)
  --> a : 0 ≤ (gam Φ s).b (e + (2 * d) • o) (e + (2 * d) • o)
  have b := gam_le h s (e - (2 * d) • o)
  --> b : (gam Φ s).b (e - (2 * d) • o) (e - (2 * d) • o) ≤ ip.b (e - (2 * d) • o) (e - (2 * d) • o)
  simp only [Bil.addl, Bil.addr, Bil.subl, Bil.subr, Bil.smull, Bil.smulr, Bil.comm _ o e] at a b
  --> a : 0 ≤ (gam Φ s).b e e + 2 * d * (gam Φ s).b e o + 2 * d * ((gam Φ s).b e o + 2 * d * (gam Φ s).b o o)
  --> b : (gam Φ s).b e e - 2 * d * (gam Φ s).b e o - 2 * d * ((gam Φ s).b e o - 2 * d * (gam Φ s).b o o) ≤ ip.b e e - 2 * d * ip.b e o - 2 * d * (ip.b e o - 2 * d * ip.b o o)
  apply le_of_mul_le_mul_left _ hd
  --> ⊢ d * (… + (2 * ν - 1) * d * (gam Φ s).b o o) ≤ d * (gam Φ s).b e o
  rcases hν with rfl | rfl <;> linarith [gam_pos (Φ := Φ) s e, gam_le h s e]

theorem sum_sym (n : ℕ) (f : ℕ → ℕ → ℝ) : ∑ i ∈ range n, ∑ j ∈ range n, f i j =
    ∑ i ∈ range n, ∑ j ∈ range (i + 1), if j = i then f i j else f i j + f j i := by
  induction n with
  | zero => simp
  | succ n ih =>
    rw [sum_range_succ (fun i => ∑ j ∈ range (i + 1), _), ← ih]
    simp only [sum_range_succ, if_true]
    rw [sum_ite_of_false (fun j hj => (mem_range.1 hj).ne)]; simp only [sum_add_distrib]; ring
theorem sum_sym2 (n : ℕ) (c : ℕ → ℝ) (f : ℕ → ℕ → ℝ) (h : ∀ i j, f i j = f j i) :
    ∑ i ∈ range n, c i * ∑ j ∈ range n, c j * f i j = ∑ i ∈ range n, c i * (c i * f i i + 2 * ∑ j ∈ range i, c j * f i j) := by
  induction n with
  | zero => simp
  | succ n ih =>
    rw [sum_range_succ, sum_range_succ (fun i => c i * (c i * _ + _)), ← ih]
    simp only [sum_range_succ, mul_add, sum_add_distrib, h n, mul_left_comm (c _) (c n), ← mul_sum]; ring
theorem sum_cut {V} [AddCommMonoid V] {n N : ℕ} (h : n ≤ N) (f : ℕ → V) : ∑ i ∈ range N, (if i < n then f i else 0) = ∑ i ∈ range n, f i := by
  rw [← sum_filter]; congr 1; ext; simp; omega
theorem sum_enum {V ι} [AddCommMonoid V] {P : Finset ι} {B pos : ι → ℕ} {c n : ℕ} {m : ℕ → ι}
    (h1 : ∀ p ∈ P, B p = c → pos p < n ∧ m (pos p) = p) (h2 : ∀ k < n, m k ∈ P ∧ B (m k) = c ∧ pos (m k) = k) (f : ι → V) :
    ∑ p ∈ P, (if B p = c then f p else 0) = ∑ k ∈ range n, f (m k) := by
  rw [← sum_filter]
  --> ⊢ ∑ a ∈ P with B a = c, f a = ∑ k ∈ range n, f (m k)
  apply sum_nbij' pos m <;> simp only [mem_filter, mem_range] <;> grind
structure Enum {ι} (P : Finset ι) (B pos : ι → ℕ) (nb : ℕ) (n : ℕ → ℕ) (m : ℕ → ℕ → ι) : Prop where
  a : ∀ p ∈ P, B p < nb → pos p < n (B p) ∧ m (B p) (pos p) = p
  b : ∀ c < nb, ∀ k < n c, m c k ∈ P ∧ B (m c k) = c ∧ pos (m c k) = k
section
variable {ι : Type} {P : Finset ι} {B pos : ι → ℕ} {nb : ℕ} {n : ℕ → ℕ} {m : ℕ → ℕ → ι} (E : Enum P B pos nb n m)
include E
theorem Enum.one {V} [AddCommMonoid V] {c} (hc : c < nb) (f : ι → V) : ∑ p ∈ P, (if B p = c then f p else 0) = ∑ k ∈ range (n c), f (m c k) :=
  sum_enum (fun p hp e => by subst e; exact E.a p hp hc) (E.b c hc) f
theorem Enum.all {V} [AddCommMonoid V] (f : ι → V) (h : ∀ p ∈ P, ¬ B p < nb → f p = 0) : ∑ p ∈ P, f p = ∑ c ∈ range nb, ∑ k ∈ range (n c), f (m c k) := by
  rw [← sum_congr rfl fun c hc => E.one (mem_range.1 hc) f, sum_comm]
  --> ⊢ ∑ p ∈ P, f p = ∑ y ∈ P, ∑ x ∈ range nb, if B y = x then f y else 0
  refine sum_congr rfl fun p hp => ?_
  --> p : ι;  hp : p ∈ P  ⊢ f p = ∑ x ∈ range nb, if B p = x then f p else 0
  by_cases e : B p < nb <;> simp [e, h p hp]
theorem Enum.psd (M : ι → ι → ℝ) (h0 : ∀ p q, ¬ (B p < nb ∧ B q = B p) → M p q = 0)
    (h : ∀ c < nb, psd (n c) fun k l => M (m c k) (m c l)) (u : ι → Fock) : 0 ≤ ∑ p ∈ P, ∑ q ∈ P, M p q * fi.b (u p) (u q) := by
  rw [E.all _ fun p _ e => sum_eq_zero fun q _ => by simp [h0 p q (by tauto)]]
  --> ⊢ 0 ≤ ∑ c ∈ range nb, ∑ k ∈ range (n c), ∑ x ∈ P, M (m c k) x * fi.b (u (m c k)) (u x)
  refine sum_nonneg fun c hc => ?_
  --> c : ℕ;  hc : c ∈ range nb  ⊢ 0 ≤ ∑ k ∈ range (n c), ∑ x ∈ P, M (m c k) x * fi.b (u (m c k)) (u x)
  rw [mem_range] at hc
  --> hc : c < nb
  refine (sum_inner_nonneg (h c hc) fun k => u (m c k)).trans (sum_congr rfl fun k hk => ?_).le
  --> k : ℕ;  hk : k ∈ range (n c)
  --> ⊢ ∑ j ∈ range (n c), M (m c k) (m c j) * inner ℝ (u (m c k)) (u (m c j)) = …
  refine (E.one hc fun q => M (m c k) q * fi.b (u (m c k)) (u q)).symm.trans (sum_congr rfl fun q _ => ?_)
  --> q : ι;  x✝ : q ∈ P
  --> ⊢ (if B q = c then M (m c k) q * fi.b (u (m c k)) (u q) else 0) = M (m c k) q * fi.b (u (m c k)) (u q)
  split_ifs with e
  --> e : B q = c  ⊢ M (m c k) q * fi.b (u (m c k)) (u q) = M (m c k) q * fi.b (u (m c k)) (u q)
  · rfl
  --> e : ¬B q = c  ⊢ 0 = M (m c k) q * fi.b (u (m c k)) (u q)
  · rw [h0 _ _ (by simp [(E.b c hc k (mem_range.1 hk)).2.1, e]), zero_mul]
end

/-- Goerisch's bound. -/
theorem goer (Q : Bil H) {δ : ℝ} (hδ : 0 < δ) (nh n : ℕ) (h w z l : ℕ → H)
    (hQ : ∀ u, δ * ip.b u u ≤ Q.b u u + ∑ k ∈ range nh, ip.b (h k) u ^ 2)
    (hz : ∀ p < n, ∀ u, Q.b (w p) u = ip.b (z p) u) (u : H) (y : ℕ → ℝ) :
    quad n (fun p q => ip.b (z p - (2:ℝ) • l p) (w q) - ip.b (z p - l p) (z q - l q) / δ) y + 2 * ∑ p ∈ range n, y p * ip.b (l p) u
      - ∑ k ∈ range nh, (ip.b (h k) u - ∑ p ∈ range n, y p * ip.b (h k) (w p)) ^ 2 ≤ Q.b u u := by
  let S (v : ℕ → H) := ∑ p ∈ range n, y p • v p
  have e (v) : Q.b (S w) v = ip.b (S z) v := by
    simp only [S, Bil.suml, Bil.smull]; /-> ⊢ ∑ x ∈ range n, y x * Q.b (w x) v = ∑ x ∈ range n, y x * ip.b (z x) v -/ exact sum_congr rfl fun p hp => by rw [hz p (mem_range.1 hp)]
  have q : quad n (fun p q => ip.b (z p - (2:ℝ) • l p) (w q) - ip.b (z p - l p) (z q - l q) / δ) y =
      ip.b (S z) (S w) - 2 * ip.b (S l) (S w) - ip.b (S z - S l) (S z - S l) / δ := by
    simp only [quad, S, ip.subl, ip.subr, ip.smull, ip.ex]
    simp only [mul_sum, ← sum_sub_distrib, sum_div]; scr
  have a := hQ (u - S w)
  --> a : δ * ip.b (u - S w) (u - S w) ≤ Q.b (u - S w) (u - S w) + ∑ k ∈ range nh, ip.b (h k) (u - S w) ^ 2
  have b := ip.young ip_pos hδ (S z - S l) (u - S w)
  --> b : 2 * |ip.b (S z - S l) (u - S w)| ≤ ip.b (S z - S l) (S z - S l) / δ + δ * ip.b (u - S w) (u - S w)
  have c := neg_abs_le (ip.b (S z - S l) (u - S w))
  --> c : -|ip.b (S z - S l) (u - S w)| ≤ ip.b (S z - S l) (u - S w)
  have d (k) : ∑ p ∈ range n, y p * ip.b (h k) (w p) = ip.b (h k) (S w) := by simp only [S, ip.sumr, ip.smulr]
  have d' : ∑ p ∈ range n, y p * ip.b (l p) u = ip.b (S l) u := by simp only [S, ip.suml, ip.smull]
  simp only [q, d, d']
  --> ⊢ ip.b (S z) (S w) - 2 * ip.b (S l) (S w) - ip.b (S z - S l) (S z - S l) / δ + 2 * ip.b (S l) u - ∑ x ∈ range nh, (ip.b (h x) u - ip.b (h x) (S w)) ^ 2 ≤ Q.b u u
  simp only [Bil.subl, Bil.subr, Q.comm u (S w), e] at a b c ⊢
  --> a : δ * (ip.b u u - ip.b (S w) u - (ip.b u (S w) - ip.b (S w) (S w))) ≤ Q.b u u - ip.b (S z) u - (ip.b (S z) u - ip.b (S z) (S w)) + ∑ x ∈ range nh, (ip.b (h x) u - ip.b (h x) (S w)) ^ 2
  --> b : 2 * |ip.b (S z) u - ip.b (S l) u - (ip.b (S z) (S w) - ip.b (S l) (S w))| ≤ (ip.b (S z) (S z) - ip.b (S l) (S z) - (ip.b (S z) (S l) - ip.b (S l) (S l))) / δ + δ * (ip.b u u - ip.b (S w) u - (ip.b u (S w) - ip.b (S w) (S w)))
  --> c : -|ip.b (S z) u - ip.b (S l) u - (ip.b (S z) (S w) - ip.b (S l) (S w))| ≤ ip.b (S z) u - ip.b (S l) u - (ip.b (S z) (S w) - ip.b (S l) (S w))
  --> ⊢ … - (ip.b (S z) (S z) - ip.b (S l) (S z) - (ip.b (S z) (S l) - ip.b (S l) (S l))) / δ + 2 * ip.b (S l) u - … ≤ Q.b u u
  linarith
end NF
end
end

-- Module Poly
def Poly.Facts : Prop :=
  (∀ «i» : ℕ, «i» < (Numerics.«nP») → (∀ «j» : ℕ, «j» < (Numerics.«nP») → (((Numerics.«pcl» «i») = (Numerics.«pcl» «j»)) ∨ (∀ «n» : ℕ, «n» < ((Numerics.«pdeg» «i») + (1 : ℕ)) → (∀ «m» : ℕ, «m» < ((Numerics.«pdeg» «j») + (1 : ℕ)) → ((Numerics.«angT» «i» «j» «n» «m») = (0 : … (the rest restates the numerics in Lean)
section
noncomputable section
namespace NF
open QM Finset Numerics MvPolynomial
abbrev MP := MvPolynomial (Fin 3) ℝ
def ev (c x : Space) : MP →ₐ[ℝ] ℝ := aeval fun k => x k - c k
@[simp] theorem ev_X (c x k) : ev c x (X k) = x k - c k := by simp [ev]
@[simp] theorem ev_C (c x a) : ev c x (C a) = a := by simp [ev]
theorem ev_te (c P) : Tempered fun x => ev c x P := by
  induction P using MvPolynomial.induction_on with
  --> a : ℝ  ⊢ Tempered fun x => (ev c x) (C a)
  | C a => simp only [ev_C]; /-> ⊢ Tempered fun x => a -/ fun_prop
  --> p q : MvPolynomial (Fin 3) ℝ;  a : Tempered fun x => (ev c x) p;  b : Tempered fun x => (ev c x) q
  --> ⊢ Tempered fun x => (ev c x) (p + q)
  | add p q a b => simp only [map_add]; /-> ⊢ Tempered fun x => (ev c x) p + (ev c x) q -/ exact a.add b
  --> p : MvPolynomial (Fin 3) ℝ;  k : Fin 3;  a : Tempered fun x => (ev c x) p
  --> ⊢ Tempered fun x => (ev c x) (p * X k)
  | mul_X p k a => simp only [map_mul, ev_X]; /-> ⊢ Tempered fun x => (ev c x) p * (x.ofLp k - c.ofLp k) -/ exact a.mul (by fun_prop)
theorem ev_cd (c P) : ContDiff ℝ 2 fun x => ev c x P := …  -- left out, as it's much like another proof
theorem ev_df (c P x) : DifferentiableAt ℝ (fun x => ev c x P) x := (ev_cd c P).differentiable (by simp) x
theorem ev_pd (c P k x) : pd (unit k) (fun x => ev c x P) x = ev c x (pderiv k P) := by
  induction P using MvPolynomial.induction_on with
  --> a : ℝ  ⊢ pd (unit k) (fun x => (ev c x) (C a)) x = (ev c x) ((pderiv k) (C a))
  | C a => simp [pd]
  --> p q : MvPolynomial (Fin 3) ℝ;  a : pd (unit k) (fun x => (ev c x) p) x = (ev c x) ((pderiv k) p)
  --> b : pd (unit k) (fun x => (ev c x) q) x = (ev c x) ((pderiv k) q)
  --> ⊢ pd (unit k) (fun x => (ev c x) (p + q)) x = (ev c x) ((pderiv k) (p + q))
  | add p q a b => simp only [map_add]; /-> ⊢ pd (unit k) (fun x => (ev c x) p + (ev c x) q) x = (ev c x) ((pderiv k) p) + (ev c x) ((pderiv k) q) -/ rw [pd_add (ev_df ..) (ev_df ..), a, b]
  | mul_X p l a =>
    --> p : MvPolynomial (Fin 3) ℝ;  l : Fin 3
    --> a : pd (unit k) (fun x => (ev c x) p) x = (ev c x) ((pderiv k) p)
    --> ⊢ pd (unit k) (fun x => (ev c x) (p * X l)) x = (ev c x) ((pderiv k) (p * X l))
    simp only [map_mul, ev_X]
    --> ⊢ pd (unit k) (fun x => (ev c x) p * (x.ofLp l - c.ofLp l)) x = (ev c x) ((pderiv k) (p * X l))
    rw [pd_mul (ev_df ..) (by fun_prop), a, pd_sub (by fun_prop) (by fun_prop), pd_coord]
    --> ⊢ (ev c x) ((pderiv k) p) * (x.ofLp l - c.ofLp l) + (ev c x) p * ((if l = k then 1 else 0) - pd (unit k) (fun x => c.ofLp l) x) = (ev c x) ((pderiv k) (p * X l))
    by_cases h : l = k <;> simp [pd, pderiv_X, h] <;> ring
def gs (a : ℝ) (c x : Space) : ℝ := Real.exp (-a * ‖x - c‖ ^ 2)
theorem gs_eq (a c) : gs a c = gto a c 0 := by ext; simp [gs, gto]
theorem gs_tr {a} (h : 0 < a) (c) : Trial (gs a c) := gs_eq a c ▸ trial_gto h
theorem gs_te {a} (h : 0 ≤ a) (c) : Tempered (gs a c) := gs_eq a c ▸ tempered_gto h
theorem gs_cd (a c) : ContDiff ℝ 2 (gs a c) := gs_eq a c ▸ contDiff_gto
theorem gs_add (a b c x) : gs (a + b) c x = gs a c x * gs b c x := by simp only [gs, ← Real.exp_add]; ring_nf
@[simp] theorem gs_zero (c x) : gs 0 c x = 1 := by simp [gs]
theorem gs_pd (a c k x) : pd (unit k) (gs a c) x = -2 * a * (x k - c k) * gs a c x := by
  rw [gs_eq, pd_gto]; fin_cases k <;> simp [gto, Fin.prod_univ_three] <;> ring
theorem nsq (x c : Space) : ‖x - c‖ ^ 2 = (x 0 - c 0) ^ 2 + (x 1 - c 1) ^ 2 + (x 2 - c 2) ^ 2 := by
  simp [EuclideanSpace.norm_sq_eq, Fin.sum_univ_three]
theorem pg_tr {a} (h : 0 < a) (c d P) : Trial fun x => ev c x P * gs a d x := (gs_tr h d).tempered_mul (ev_te c P)
def lp (P : MP) : MP := ∑ k, pderiv k (pderiv k P)
theorem pcomm (k l : Fin 3) (P : MP) : pderiv k (pderiv l P) = pderiv l (pderiv k P) := by
  induction P using MvPolynomial.induction_on with
  | C a => simp
  | add p q a b => simp [a, b]
  | mul_X p j a =>
    have z (u v : Fin 3) : pderiv u (pderiv v (X j : MP)) = 0 := by by_cases h : j = v <;> simp [pderiv_X, h]
    simp only [pderiv_mul, map_add, a, z]; ring
def pg (c : Space) (P : MP) (a : ℝ) : H := if h : 0 < a then mk _ (pg_tr h c c P) else 0
theorem f_pg {a} (h : 0 < a) (c P) : (pg c P a).f = fun x => ev c x P * gs a c x := by simp [pg, h]
def r2 : MP := X 0 ^ 2 + X 1 ^ 2 + X 2 ^ 2
theorem euler {P : MP} {l} (h : P.IsHomogeneous l) (c x) : ∑ k, (x k - c k) * ev c x (pderiv k P) = l * ev c x P := by
  simpa using congrArg (ev c x) h.sum_X_mul_pderiv
theorem kin_pg {P : MP} {l a} (h : P.IsHomogeneous l) (hl : lp P = 0) (ha : 0 < a) (c u) :
    kin.b (pg c P a) u = ip.b ((a * (2 * l + 3)) • pg c P a - (2 * a * a) • pg c (r2 * P) a) u := by
  have d (k Q) : pd (unit k) (fun x => ev c x Q * gs a c x) = fun x => ev c x (pderiv k Q - (2 * a) • (X k * Q)) * gs a c x := by
    ext x; rw [pd_mul (ev_df ..) ((gs_cd a c).differentiable (by simp) x), ev_pd, gs_pd]; simp; /-> x : Space  ⊢ (ev c x) ((pderiv k) Q) * gs a c x + -((ev c x) Q * (2 * a * (x.ofLp k - c.ofLp k) * gs a c x)) = ((ev c x) ((pderiv k) Q) - 2 * a * ((x.ofLp k - c.ofLp k) * (ev c x) Q)) * gs a c x -/ ring
  refine green₁ [] (by fun_prop) (H.tr _) u.tr (H.tr _).weight (fun x _ => ?_) fun x _ => ?_
  --> x : Space;  x✝ : x ∉ []  ⊢ ContDiffAt ℝ 2 (pg c P a).f x
  · rw [f_pg ha]; /-> ⊢ ContDiffAt ℝ 2 (fun x => (ev c x) P * gs a c x) x -/ exact ((ev_cd c P).mul (gs_cd a c)).contDiffAt
  --> x : Space;  x✝ : x ∉ []  ⊢ -lap (pg c P a).f x / 2 + 0 * (pg c P a).f x = ….f x
  have e := euler h c x
  --> e : ∑ k, (x.ofLp k - c.ofLp k) * (ev c x) ((pderiv k) P) = ↑l * (ev c x) P
  have z := congrArg (ev c x) hl
  --> z : (ev c x) (lp P) = (ev c x) 0
  simp only [f_sub, f_smul, f_pg ha, lap, d]
  --> ⊢ (-∑ x_1, (ev c x) ((pderiv x_1) ((pderiv x_1) P - (2 * a) • (X x_1 * P)) - (2 * a) • (X x_1 * ((pderiv x_1) P - (2 * a) • (X x_1 * P)))) * gs a c x) / 2 + 0 * ((ev c x) P * gs a c x) = a * (2 * ↑l + 3) * ((ev c x) P * gs a c x) - 2 * a * a * ((ev c x) (r2 * P) * gs a c x)
  simp [lp, Fin.sum_univ_three, r2] at e z ⊢
  --> e : (x.ofLp 0 - c.ofLp 0) * (ev c x) ((pderiv 0) P) + (x.ofLp 1 - c.ofLp 1) * (ev c x) ((pderiv 1) P) + (x.ofLp 2 - c.ofLp 2) * (ev c x) ((pderiv 2) P) = ↑l * (ev c x) P
  --> z : (ev c x) ((pderiv 0) ((pderiv 0) P)) + (ev c x) ((pderiv 1) ((pderiv 1) P)) + (ev c x) ((pderiv 2) ((pderiv 2) P)) = 0
  --> ⊢ (long)
  linear_combination (2 * a * gs a c x) * e - gs a c x / 2 * z

theorem sig_sq {p} (h : 0 < p) : sig p ^ 2 = 1 / (2 * p) := by
  unfold sig; push_cast; exact Real.sq_sqrt (by positivity)
theorem int1 {p : ℝ} (h : 0 < p) (n : ℕ) : Integrable fun x : ℝ => x ^ n * Real.exp (-p * x ^ 2) := …  -- left out, as it's much like another proof
theorem mom1 {p : ℝ} (h : 0 < p) (n : ℕ) : ∫ x : ℝ, x ^ n * Real.exp (-p * x ^ 2) = √(2 * Real.pi) * sig p * (mom n * sig p ^ n) := by
  have r (n : ℕ) : ∫ x : ℝ, x ^ (n + 1) * Real.exp (-p * x ^ 2) = sig p ^ 2 * n * ∫ x : ℝ, x ^ (n - 1) * Real.exp (-p * x ^ 2) := by
    have := integral_eq_zero_of_hasDerivAt_of_integrable (fun x => ((hasDerivAt_pow n x).mul ((hasDerivAt_pow 2 x).const_mul (-p)).exp).congr_deriv (by simp; /-> x : ℝ  ⊢ ↑n * x ^ (n - 1) * Real.exp (-(p * x ^ 2)) + -(x ^ n * (Real.exp (-(p * x ^ 2)) * (p * (2 * x)))) = ↑n * (x ^ (n - 1) * Real.exp (-(p * x ^ 2))) - 2 * p * (x ^ (n + 1) * Real.exp (-(p * x ^ 2))) -/ ring))
      (((int1 h (n - 1)).const_mul n).sub ((int1 h (n + 1)).const_mul (2 * p))) (int1 h n)
    --> this : ∫ (x : ℝ), ((fun x => ↑n * (x ^ (n - 1) * Real.exp (-p * x ^ 2))) - fun x => 2 * p * (x ^ (n + 1) * Real.exp (-p * x ^ 2))) x = 0
    rw [integral_sub' ((int1 h _).const_mul _) ((int1 h _).const_mul _), integral_const_mul, integral_const_mul] at this
    --> this : (↑n * ∫ (a : ℝ), a ^ (n - 1) * Real.exp (-p * a ^ 2)) - 2 * p * ∫ (a : ℝ), a ^ (n + 1) * Real.exp (-p * a ^ 2) = 0
    rw [mul_assoc, sub_eq_zero.1 this, sig_sq h]; /-> ⊢ … = 1 / (2 * p) * (2 * p * ∫ (a : ℝ), a ^ (n + 1) * Real.exp (-p * a ^ 2)) -/ field_simp
  induction n using Nat.twoStepInduction with
  | zero =>
    --> ⊢ ∫ (x : ℝ), x ^ 0 * Real.exp (-p * x ^ 2) = √(2 * Real.pi) * sig p * (mom 0 * sig p ^ 0)
    rw [mom]; simp only [pow_zero, one_mul, integral_gaussian, sig, if_true]; push_cast
    --> ⊢ √(Real.pi / p) = √(2 * Real.pi) * √(1 / (2 * p)) * 1
    rw [← Real.sqrt_mul (by positivity), mul_one]; congr 1; /-> ⊢ Real.pi / p = 2 * Real.pi * (1 / (2 * p)) -/ field_simp
  --> ⊢ ∫ (x : ℝ), x ^ 1 * Real.exp (-p * x ^ 2) = √(2 * Real.pi) * sig p * (mom 1 * sig p ^ 1)
  | one => rw [r 0, mom]; /-> ⊢ sig p ^ 2 * ↑0 * ∫ (x : ℝ), x ^ (0 - 1) * Real.exp (-p * x ^ 2) = √(2 * Real.pi) * sig p * ((if 1 = 0 then 1 else if 1 = 1 then 0 else (↑1 - 1) * mom (1 - 2)) * sig p ^ 1) -/ simp
  --> a : ∫ (x : ℝ), x ^ n * Real.exp (-p * x ^ 2) = √(2 * Real.pi) * sig p * (mom n * sig p ^ n)
  --> a✝ : ∫ (x : ℝ), x ^ (n + 1) * Real.exp (-p * x ^ 2) = √(2 * Real.pi) * sig p * (mom (n + 1) * sig p ^ (n + 1))
  --> ⊢ ∫ (x : ℝ), x ^ (n + 2) * Real.exp (-p * x ^ 2) = √(2 * Real.pi) * sig p * (mom (n + 2) * sig p ^ (n + 2))
  | more n a _ => rw [r, Nat.add_sub_cancel, a, mom.eq_1 (n + 2)]; simp; /-> ⊢ sig p ^ 2 * (↑n + 1) * (√2 * √Real.pi * sig p * (mom n * sig p ^ n)) = √2 * √Real.pi * sig p * ((↑n + 2 - 1) * mom n * sig p ^ (n + 2)) -/ ring
def zm (s P : ℝ) (n : ℕ) := ∑ k ∈ range (n + 1), mom k * (binom n k * (s ^ k * P ^ (n - k)))
theorem mom2 {p : ℝ} (h : 0 < p) (n : ℕ) (c d : ℝ) : ∫ x : ℝ, (x - c) ^ n * Real.exp (-p * (x - d) ^ 2) = √(2 * Real.pi) * sig p * zm (sig p) (d - c) n := by
  rw [← integral_add_right_eq_self _ d]
  --> ⊢ ∫ (x : ℝ), (x + d - c) ^ n * Real.exp (-p * (x + d - d) ^ 2) ∂volume = …
  have (x : ℝ) : (x + d - c) ^ n * Real.exp (-p * (x + d - d) ^ 2) = ∑ k ∈ range (n + 1), ((d - c) ^ (n - k) * n.choose k) * (x ^ k * Real.exp (-p * x ^ 2)) := by
    rw [add_sub_cancel_right, add_sub_assoc, add_pow, sum_mul]; /-> ⊢ ∑ i ∈ range (n + 1), x ^ i * (d - c) ^ (n - i) * ↑(n.choose i) * Real.exp (-p * x ^ 2) = … -/ scr
  simp only [this]; rw [integral_finsetSum _ fun _ _ => (int1 h _).const_mul _]
  --> ⊢ ∑ i ∈ range (n + 1), ∫ (a : ℝ), (d - c) ^ (n - i) * ↑(n.choose i) * (a ^ i * Real.exp (-p * a ^ 2)) = …
  simp only [integral_const_mul, mom1 h, zm, mul_sum, binom]; /-> ⊢ ∑ x ∈ range (n + 1), (d - c) ^ (n - x) * ↑(n.choose x) * (√(2 * Real.pi) * sig p * (mom x * sig p ^ x)) = ∑ i ∈ range (n + 1), √(2 * Real.pi) * sig p * (mom i * (↑(n.choose i) * (sig p ^ i * (d - c) ^ (n - i)))) -/ scr
theorem zm0 (s n) : zm s 0 n = mom n * s ^ n := by
  rw [zm, sum_range_succ, sum_eq_zero]; /-> ⊢ 0 + mom n * (binom n n * (s ^ n * 0 ^ (n - n))) = mom n * s ^ n -/ · simp [binom]
  --> ⊢ ∀ x ∈ range n, mom x * (binom n x * (s ^ x * 0 ^ (n - x))) = 0
  intro k hk; /-> k : ℕ;  hk : k ∈ range n  ⊢ mom k * (binom n k * (s ^ k * 0 ^ (n - k))) = 0 -/ simp [Nat.sub_ne_zero_of_lt (mem_range.1 hk)]
def mon (a b n : ℕ) : MP := X 0 ^ a * X 1 ^ b * X 2 ^ n
theorem mon_mul (a b n a' b' n') : mon a b n * mon a' b' n' = mon (a + a') (b + b') (n + n') := by unfold mon; ring
def Mg (c d : Space) {p : ℝ} (h : 0 < p) : MP →ₗ[ℝ] ℝ where
  toFun P := ∫ x, ev c x P * gs p d x
  map_add' _ _ := by simp only [map_add, add_mul]; /-> ⊢ ∫ (x : Space), (ev c x) x✝¹ * gs p d x + (ev c x) x✝ * gs p d x = (∫ (x : Space), (ev c x) x✝¹ * gs p d x) + ∫ (x : Space), (ev c x) x✝ * gs p d x -/ exact integral_add (pg_tr h ..).integrable (pg_tr h ..).integrable
  map_smul' _ _ := by simp [mul_assoc, integral_const_mul]
theorem Mg_def (c d p) (h : 0 < p) (P) : Mg c d h P = ∫ x, ev c x P * gs p d x := rfl
theorem Mg_mon (c d p) (h : 0 < p) (a b n) : Mg c d h (mon a b n) = tp3 * sig p ^ 3 *
    (zm (sig p) (d 0 - c 0) a * zm (sig p) (d 1 - c 1) b * zm (sig p) (d 2 - c 2) n) := by
  have := HermiteGaussian.integral_prod_coord fun k x => (x - c k) ^ (![a, b, n] k) * Real.exp (-p * (x - d k) ^ 2)
  --> this : ∫ (x : Space), ∏ k, (x.ofLp k - c.ofLp k) ^ ![a, b, n] k * Real.exp (-p * (x.ofLp k - d.ofLp k) ^ 2) = ∏ k, ∫ (x : ℝ), (x - c.ofLp k) ^ ![a, b, n] k * Real.exp (-p * (x - d.ofLp k) ^ 2)
  simp only [mom2 h, Fin.prod_univ_three] at this
  refine Eq.trans ?_ (this.trans ?_)
  --> ⊢ (Mg c d h) (mon a b n) = ∫ (x : Space), (x.ofLp 0 - c.ofLp 0) ^ ![a, b, n] 0 * Real.exp (-p * (x.ofLp 0 - d.ofLp 0) ^ 2) * ((x.ofLp 1 - c.ofLp 1) ^ ![a, b, n] 1 * Real.exp (-p * (x.ofLp 1 - d.ofLp 1) ^ 2)) * ((x.ofLp 2 - c.ofLp 2) ^ ![a, b, n] 2 * Real.exp (-p * (x.ofLp 2 - d.ofLp 2) ^ 2))
  · rw [Mg_def]; congr 1; ext x; simp only [gs, nsq, mul_add, Real.exp_add]; simp [mon]; ring
  --> ⊢ √(2 * Real.pi) * sig p * zm (sig p) (d.ofLp 0 - c.ofLp 0) (![a, b, n] 0) * (√(2 * Real.pi) * sig p * zm (sig p) (d.ofLp 1 - c.ofLp 1) (![a, b, n] 1)) * (√(2 * Real.pi) * sig p * zm (sig p) (d.ofLp 2 - c.ofLp 2) (![a, b, n] 2)) = …
  · simp [tp3]; /-> ⊢ √2 * √Real.pi * sig p * zm (sig p) (d.ofLp 0 - c.ofLp 0) a * (√2 * √Real.pi * sig p * zm (sig p) (d.ofLp 1 - c.ofLp 1) b) * (√2 * √Real.pi * sig p * zm (sig p) (d.ofLp 2 - c.ofLp 2) n) = (√2 * √Real.pi) ^ 3 * sig p ^ 3 * … -/ ring
theorem Mg_one (c d p) (h : 0 < p) : Mg c d h 1 = tp3 * sig p ^ 3 := by
  have m : mom 0 = 1 := by rw [mom]; /-> ⊢ (if 0 = 0 then 1 else if 0 = 1 then 0 else (↑0 - 1) * mom (0 - 2)) = 1 -/ simp
  simpa [mon, zm, m, binom] using Mg_mon c d p h 0 0 0
theorem Mg_X (c d p) (h : 0 < p) (k P) : Mg c d h (X k * P) = (d k - c k) * Mg c d h P + Mg c d h (pderiv k P) / (2 * p) := by
  have : Mg c d h (pderiv k P - (2 * p) • (X k * P - (d k - c k) • P)) = 0 := by
    rw [← integral_pd (pg_tr h c d P) (unit k), Mg_def]; congr 1; ext x
    --> x : Space  ⊢ (ev c x) … * gs p d x = pd (unit k) (fun x => (ev c x) P * gs p d x) x
    rw [pd_mul (ev_df ..) ((gs_cd p d).differentiable (by simp) x), ev_pd, gs_pd]; simp; /-> ⊢ ((ev c x) ((pderiv k) P) - 2 * p * ((x.ofLp k - c.ofLp k) * (ev c x) P - (d.ofLp k - c.ofLp k) * (ev c x) P)) * gs p d x = (ev c x) ((pderiv k) P) * gs p d x + -((ev c x) P * (2 * p * (x.ofLp k - d.ofLp k) * gs p d x)) -/ ring
  simp only [map_sub, map_smul, smul_eq_mul] at this
  --> this : (Mg c d h) ((pderiv k) P) - 2 * p * ((Mg c d h) (X k * P) - (d.ofLp k - c.ofLp k) * (Mg c d h) P) = 0
  field_simp; /-> ⊢ (Mg c d h) (X k * P) * 2 * p = (d.ofLp k - c.ofLp k) * (Mg c d h) P * 2 * p + (Mg c d h) ((pderiv k) P) -/ linarith
theorem hobson (c d p) (h : 0 < p) {l} {P : MP} (hP : P.IsHomogeneous l) (hl : lp P = 0) : Mg c d h P = tp3 * sig p ^ 3 * ev c d P := by
  induction l generalizing P with
  | zero =>
    --> hP : IsHomogeneous P 0
    rw [totalDegree_eq_zero_iff_eq_C.1 (Nat.le_zero.1 hP.totalDegree_le), ev_C, C_eq_smul_one, map_smul, Mg_one]; /-> ⊢ coeff 0 P • (tp3 * sig p ^ 3) = tp3 * sig p ^ 3 * coeff 0 P -/ simp [mul_comm]
  | succ l ih =>
    --> ih : ∀ {P : MP}, IsHomogeneous P l → lp P = 0 → (Mg c d h) P = tp3 * sig p ^ 3 * (ev c d) P
    --> hP : IsHomogeneous P (l + 1)
    have a := congrArg (Mg c d h) hP.sum_X_mul_pderiv
    --> a : (Mg c d h) (∑ i, X i * (pderiv i) P) = (Mg c d h) ((l + 1) • P)
    have b (k) := ih (P := pderiv k P) hP.pderiv (by
      --> k : Fin 3  ⊢ lp ((pderiv k) P) = 0
      have := congrArg (pderiv k) hl
      --> this : (pderiv k) (lp P) = (pderiv k) 0
      simpa only [lp, map_sum, pcomm k, map_zero] using this)
    --> b : ∀ (k : Fin 3), (Mg c d h) ((pderiv k) P) = tp3 * sig p ^ 3 * (ev c d) ((pderiv k) P)
    have e := euler hP c d
    --> e : ∑ k, (d.ofLp k - c.ofLp k) * (ev c d) ((pderiv k) P) = ↑(l + 1) * (ev c d) P
    have z := congrArg (Mg c d h) hl
    --> z : (Mg c d h) (lp P) = (Mg c d h) 0
    simp only [lp, Fin.sum_univ_three, map_add, Mg_X, b, map_nsmul, map_zero] at a e z
    --> a : (d.ofLp 0 - c.ofLp 0) * (tp3 * sig p ^ 3 * (ev c d) ((pderiv 0) P)) + (Mg c d h) ((pderiv 0) ((pderiv 0) P)) / (2 * p) + ((d.ofLp 1 - c.ofLp 1) * (tp3 * sig p ^ 3 * (ev c d) ((pderiv 1) P)) + (Mg c d h) ((pderiv 1) ((pderiv 1) P)) / (2 * p)) + ((d.ofLp 2 - c.ofLp 2) * (tp3 * sig p ^ 3 * (ev c d) ((pderiv 2) P)) + (Mg c d h) ((pderiv 2) ((pderiv 2) P)) / (2 * p)) = (l + 1) • (Mg c d h) P
    --> e : (d.ofLp 0 - c.ofLp 0) * (ev c d) ((pderiv 0) P) + (d.ofLp 1 - c.ofLp 1) * (ev c d) ((pderiv 1) P) + (d.ofLp 2 - c.ofLp 2) * (ev c d) ((pderiv 2) P) = ↑(l + 1) * (ev c d) P
    --> z : (Mg c d h) ((pderiv 0) ((pderiv 0) P)) + (Mg c d h) ((pderiv 1) ((pderiv 1) P)) + (Mg c d h) ((pderiv 2) ((pderiv 2) P)) = 0
    rw [nsmul_eq_mul] at a
    --> a : … = ↑(l + 1) * (Mg c d h) P
    apply mul_left_cancel₀ (show ((l + 1 : ℕ) : ℝ) ≠ 0 by positivity)
    --> ⊢ ↑(l + 1) * (Mg c d h) P = ↑(l + 1) * (tp3 * sig p ^ 3 * (ev c d) P)
    linear_combination -a + z / (2 * p) + tp3 * sig p ^ 3 * e
theorem gs_mul {a b : ℝ} (h : 0 < a + b) (c d x) : gs a c x * gs b d x = gs (a * b / (a + b)) c d * gs (a + b) (productCentre a c b d) x := by
  simp only [gs, ← Real.exp_add, nsq, productCentre]; congr 1; field_simp; ring
def dp (d : ℕ) (c : ℕ → ℕ → ℝ) : MP := ∑ n ∈ range (d + 1), ∑ a ∈ range (d + 1 - n), c n a • mon a (d - n - a) n
theorem dp_hom (d c) : (dp d c).IsHomogeneous d := by
  refine IsHomogeneous.sum _ _ _ fun n hn => IsHomogeneous.sum _ _ _ fun a ha => ?_
  --> n : ℕ;  hn : n ∈ range (d + 1);  a : ℕ;  ha : a ∈ range (d + 1 - n)
  --> ⊢ IsHomogeneous (c n a • mon a (d - n - a) n) d
  rw [smul_eq_C_mul]; apply IsHomogeneous.C_mul
  --> ⊢ IsHomogeneous (mon a (d - n - a) n) d
  rw [mem_range] at ha
  --> ha : a < d + 1 - n
  have := ((isHomogeneous_X_pow (R := ℝ) (0 : Fin 3) a).mul (isHomogeneous_X_pow 1 (d - n - a))).mul (isHomogeneous_X_pow 2 n)
  --> this : (X 0 ^ a * X 1 ^ (d - n - a) * X 2 ^ n).IsHomogeneous (a + (d - n - a) + n)
  rwa [show a + (d - n - a) + n = d by omega] at this
theorem dp_add (d c e) : dp d (fun n a => c n a + e n a) = dp d c + dp d e := by simp [dp, add_smul, sum_add_distrib]
theorem dp_mul (d c) (t : ℝ) : dp d (fun n a => t * c n a) = t • dp d c := by simp [dp, mul_smul, smul_sum]
theorem dp_sum (d) (s : Finset ℕ) (c : ℕ → ℕ → ℕ → ℝ) : dp d (fun n a => ∑ i ∈ s, c i n a) = ∑ i ∈ s, dp d (c i) := by
  induction s using Finset.induction with
  --> ⊢ (dp d fun n a => ∑ i ∈ ∅, c i n a) = ∑ i ∈ ∅, dp d (c i)
  | empty => simp [dp]
  --> a : ℕ;  h : a ∉ s;  ih : (dp d fun n a => ∑ i ∈ s, c i n a) = ∑ i ∈ s, dp d (c i)
  --> ⊢ (dp d fun n a_1 => ∑ i ∈ insert a s, c i n a_1) = ∑ i ∈ insert a s, dp d (c i)
  | insert a s h ih => simp only [sum_insert h, dp_add, ih]
theorem dp_one (d n a b) (t : ℝ) (h : t = 0 ∨ a + b + n = d) : dp d (fun N A => if n = N ∧ a = A then t else 0) = t • mon a b n := by
  rcases h with h | h; /-> h : t = 0 -/ · simp [dp, h]
  --> h : a + b + n = d
  simp only [dp, ite_and, ite_smul, zero_smul, sum_ite_irrel, sum_const_zero, sum_ite_eq, mem_range]
  --> ⊢ (if n < d + 1 then if a < d + 1 - n then t • mon a (d - n - a) n else 0 else 0) = t • mon a b n
  rw [if_pos (by omega), if_pos (by omega), show d - n - a = b by omega]
theorem dp_congr {d c e} (h : ∀ n < d + 1, ∀ a < d + 1 - n, c n a = e n a) : dp d c = dp d e :=
  sum_congr rfl fun n hn => sum_congr rfl fun a ha => by rw [h n (mem_range.1 hn) a (mem_range.1 ha)]
theorem dp_prod (d e c c') : dp d c * dp e c' = ∑ n ∈ range (d + 1), ∑ a ∈ range (d + 1 - n), c n a •
    ∑ m ∈ range (e + 1), ∑ b ∈ range (e + 1 - m), c' m b • mon (a + b) (d - n - a + (e - m - b)) (n + m) := by
  rw [dp]; simp only [sum_mul, smul_mul_assoc]; /-> ⊢ ∑ x ∈ range (d + 1), ∑ x_1 ∈ range (d + 1 - x), c x x_1 • (mon x_1 (d - x - x_1) x * dp e c') = … -/ simp only [dp, mul_sum, mul_smul_comm, mon_mul]
def Y (i : ℕ) := dp (pdeg i) (pco i)
theorem Y_eq (i) : Y i = pscale i • dp (pdeg i) (pint i) := dp_mul ..
theorem Y_harm (F : Poly.Facts) {i} (hi : i < nY) : lp (Y i) = 0 := by
  have := dp_congr (d := pdeg i - 2) fun N hN A hA => F.2.1 i hi N (by omega) A (by omega)
  --> this : (dp (pdeg i - 2) fun N A => ∑ n ∈ range (pdeg i + 1), ∑ a ∈ range (pdeg i + 1 - n), (((if n = N ∧ a - 2 = A then pint i n a * ↑(a * (a - 1)) else 0) + if n = N ∧ a = A then pint i n a * ↑((pdeg i - n - a) * (pdeg i - n - a - 1)) else 0) + if n - 2 = N ∧ a = A then pint i n a * ↑(n * (n - 1)) else 0)) = dp (pdeg i - 2) fun N A => 0
  simp only [dp_sum, dp_add, Nat.cast_zero] at this
  --> this : ∑ x ∈ range (pdeg i + 1), ∑ x_1 ∈ range (pdeg i + 1 - x), (((dp (pdeg i - 2) fun n a => if x = n ∧ x_1 - 2 = a then pint i x x_1 * ↑(x_1 * (x_1 - 1)) else 0) + dp (pdeg i - 2) fun n a => if x = n ∧ x_1 = a then pint i x x_1 * ↑((pdeg i - x - x_1) * (pdeg i - x - x_1 - 1)) else 0) + dp (pdeg i - 2) fun n a => if x - 2 = n ∧ x_1 = a then pint i x x_1 * ↑(x * (x - 1)) else 0) = dp (pdeg i - 2) fun N A => 0
  have z : lp (dp (pdeg i) (pint i)) = 0 := by
    refine Eq.trans ?_ (this.trans (by simp [dp]))
    --> ⊢ lp (dp (pdeg i) (pint i)) = ∑ x ∈ range (pdeg i + 1), ∑ x_1 ∈ range (pdeg i + 1 - x), (((dp (pdeg i - 2) fun n a => if x = n ∧ x_1 - 2 = a then pint i x x_1 * ↑(x_1 * (x_1 - 1)) else 0) + dp (pdeg i - 2) fun n a => if x = n ∧ x_1 = a then pint i x x_1 * ↑((pdeg i - x - x_1) * (pdeg i - x - x_1 - 1)) else 0) + dp (pdeg i - 2) fun n a => if x - 2 = n ∧ x_1 = a then pint i x x_1 * ↑(x * (x - 1)) else 0)
    rw [dp, lp]; simp only [map_sum]; rw [sum_comm]; refine sum_congr rfl fun n hn => ?_
    --> n : ℕ;  hn : n ∈ range (pdeg i + 1)  ⊢ (long)
    rw [sum_comm]; refine sum_congr rfl fun a ha => ?_
    --> a : ℕ;  ha : a ∈ range (pdeg i + 1 - n)
    --> ⊢ ∑ x, (pderiv x) ((pderiv x) (pint i n a • mon a (pdeg i - n - a) n)) = ((dp (pdeg i - 2) fun n_1 a_1 => if n = n_1 ∧ a - 2 = a_1 then pint i n a * ↑(a * (a - 1)) else 0) + dp (pdeg i - 2) fun n_1 a_1 => if n = n_1 ∧ a = a_1 then pint i n a * ↑((pdeg i - n - a) * (pdeg i - n - a - 1)) else 0) + dp (pdeg i - 2) fun n_1 a_1 => if n - 2 = n_1 ∧ a = a_1 then pint i n a * ↑(n * (n - 1)) else 0
    rw [mem_range] at ha
    --> ha : a < pdeg i + 1 - n
    rw [dp_one _ _ _ (pdeg i - n - a), dp_one _ _ _ (pdeg i - n - a - 2), dp_one _ _ _ (pdeg i - n - a)]
    --> ⊢ … = (pint i n a * ↑(a * (a - 1))) • mon (a - 2) (pdeg i - n - a) n + (pint i n a * …) • mon a (pdeg i - n - a - 2) n + (pint i n a * ↑(n * (n - 1))) • mon a (pdeg i - n - a) (n - 2)
    · generalize pdeg i - n - a = b
      --> b : ℕ
      --> ⊢ ∑ x, (pderiv x) ((pderiv x) (pint i n a • mon a b n)) = (pint i n a * ↑(a * (a - 1))) • mon (a - 2) b n + (pint i n a * ↑(b * (b - 1))) • mon a (b - 2) n + (pint i n a * ↑(n * (n - 1))) • mon a b (n - 2)
      simp [Fin.sum_univ_three, mon, pderiv_X, smul_eq_C_mul, Nat.sub_sub]; ring
    --> ⊢ pint i n a * ↑(n * (n - 1)) = 0 ∨ a + (pdeg i - n - a) + (n - 2) = pdeg i - 2
    all_goals simp only [mul_eq_zero, Nat.cast_eq_zero, or_assoc]; right; omega
  rw [Y_eq]; simp only [lp, Derivation.map_smul, ← smul_sum] at z ⊢; /-> z : ∑ k, (pderiv k) ((pderiv k) (dp (pdeg i) (pint i))) = 0  ⊢ pscale i • ∑ x, (pderiv x) ((pderiv x) (dp (pdeg i) (pint i))) = 0 -/ simp [z]
theorem Y_r2 (F : Poly.Facts) {i} (hi : i < nYB) : Y (nY + i) = r2 * Y i := by
  obtain ⟨-, -, -, h1, h2, h⟩ := F.2.2.1 i hi
  --> h1 : pdeg (nY + i) = pdeg i + 2;  h2 : pscale (nY + i) = pscale i
  --> h : ∀ N < pdeg i + 2 + 1, ∀ A < pdeg i + 2 + 1 - N, ∑ n ∈ range (pdeg i + 1), ∑ a ∈ range (pdeg i + 1 - n), (((if n = N ∧ a + 2 = A then pint i n a else 0) + if n = N ∧ a = A then pint i n a else 0) + if n + 2 = N ∧ a = A then pint i n a else 0) = pint (nY + i) N A
  rw [Y_eq, Y_eq, h1, h2, ← dp_congr h, mul_smul_comm]; congr 1
  --> ⊢ (dp (pdeg i + 2) fun n a => ∑ n_1 ∈ range (pdeg i + 1), ∑ a_1 ∈ range (pdeg i + 1 - n_1), (((if n_1 = n ∧ a_1 + 2 = a then pint i n_1 a_1 else 0) + if n_1 = n ∧ a_1 = a then pint i n_1 a_1 else 0) + if n_1 + 2 = n ∧ a_1 = a then pint i n_1 a_1 else 0)) = r2 * dp (pdeg i) (pint i)
  simp only [dp_sum, dp_add, Nat.cast_zero]; rw [dp]; simp only [mul_sum]
  --> ⊢ ∑ x ∈ range (pdeg i + 1), ∑ x_1 ∈ range (pdeg i + 1 - x), (((dp (pdeg i + 2) fun n a => if x = n ∧ x_1 + 2 = a then pint i x x_1 else 0) + dp (pdeg i + 2) fun n a => if x = n ∧ x_1 = a then pint i x x_1 else 0) + dp (pdeg i + 2) fun n a => if x + 2 = n ∧ x_1 = a then pint i x x_1 else 0) = ∑ x ∈ range (pdeg i + 1), ∑ i_1 ∈ range (pdeg i + 1 - x), r2 * pint i x i_1 • mon i_1 (pdeg i - x - i_1) x
  refine sum_congr rfl fun n hn => sum_congr rfl fun a ha => ?_
  --> n : ℕ;  hn : n ∈ range (pdeg i + 1);  a : ℕ;  ha : a ∈ range (pdeg i + 1 - n)
  --> ⊢ (((dp (pdeg i + 2) fun n_1 a_1 => if n = n_1 ∧ a + 2 = a_1 then pint i n a else 0) + dp (pdeg i + 2) fun n_1 a_1 => if n = n_1 ∧ a = a_1 then pint i n a else 0) + dp (pdeg i + 2) fun n_1 a_1 => if n + 2 = n_1 ∧ a = a_1 then pint i n a else 0) = r2 * pint i n a • mon a (pdeg i - n - a) n
  rw [mem_range] at ha
  --> ha : a < pdeg i + 1 - n
  rw [dp_one _ _ _ (pdeg i - n - a), dp_one _ _ _ (pdeg i - n - a + 2), dp_one _ _ _ (pdeg i - n - a)]
  --> ⊢ pint i n a • mon (a + 2) (pdeg i - n - a) n + pint i n a • mon a (pdeg i - n - a + 2) n + pint i n a • mon a (pdeg i - n - a) (n + 2) = …
  · simp only [smul_eq_C_mul, mon, r2]; /-> ⊢ C (pint i n a) * (X 0 ^ (a + 2) * X 1 ^ (pdeg i - n - a) * X 2 ^ n) + C (pint i n a) * (X 0 ^ a * X 1 ^ (pdeg i - n - a + 2) * X 2 ^ n) + C (pint i n a) * (X 0 ^ a * X 1 ^ (pdeg i - n - a) * X 2 ^ (n + 2)) = (X 0 ^ 2 + X 1 ^ 2 + X 2 ^ 2) * (C (pint i n a) * (X 0 ^ a * X 1 ^ (pdeg i - n - a) * X 2 ^ n)) -/ ring
  --> ⊢ pint i n a = 0 ∨ a + (pdeg i - n - a) + (n + 2) = pdeg i + 2
  all_goals right; omega
def an (d : ℕ) (c : ℕ → ℕ → ℝ) (e : ℕ) (c' : ℕ → ℕ → ℝ) := ∑ n ∈ range (d + 1), ∑ a ∈ range (d + 1 - n), c n a *
  ∑ m ∈ range (e + 1), ∑ b ∈ range (e + 1 - m), c' m b * (mom (a + b) * mom (d - n - a + (e - m - b)) * mom (n + m))
theorem ip_one {p q} (hp : 0 < p) (hq : 0 < q) (z d e c c') :
    ip.b (pg z (dp d c) p) (pg z (dp e c') q) = tp3 * an d c e c' * omg (d + e) (p + q) := by
  trans Mg z z (add_pos hp hq) (dp d c * dp e c')
  --> ⊢ ip.b (pg z (dp d c) p) (pg z (dp e c') q) = (Mg z z ⋯) (dp d c * dp e c')
  · rw [ip_def, Mg_def, f_pg hp, f_pg hq]; congr 1; ext x; rw [gs_add, map_mul]; /-> x : Space  ⊢ (fun x => (ev z x) (dp d c) * gs p z x) x * (fun x => (ev z x) (dp e c') * gs q z x) x = (ev z x) (dp d c) * (ev z x) (dp e c') * (gs p z x * gs q z x) -/ ring
  --> ⊢ (Mg z z ⋯) (dp d c * dp e c') = tp3 * an d c e c' * omg (d + e) (p + q)
  simp only [dp_prod, map_sum, map_smul, Mg_mon, sub_self, zm0, an, smul_eq_mul, mul_sum, sum_mul, omg]
  refine sum_congr rfl fun n hn => sum_congr rfl fun a ha => sum_congr rfl fun m hm => sum_congr rfl fun b hb => ?_
  --> n : ℕ;  hn : n ∈ range (d + 1);  a : ℕ;  ha : a ∈ range (d + 1 - n);  m : ℕ;  hm : m ∈ range (e + 1)
  --> b : ℕ;  hb : b ∈ range (e + 1 - m)
  --> ⊢ c n a * (c' m b * (tp3 * sig (p + q) ^ 3 * (mom (a + b) * sig (p + q) ^ (a + b) * (mom (d - n - a + (e - m - b)) * sig (p + q) ^ (d - n - a + (e - m - b))) * (mom (n + m) * sig (p + q) ^ (n + m))))) = tp3 * (c n a * (c' m b * (mom (a + b) * mom (d - n - a + (e - m - b)) * mom (n + m)))) * sig (p + q) ^ (d + e + 3)
  rw [mem_range] at ha hb
  --> ha : a < d + 1 - n;  hb : b < e + 1 - m
  rw [show d + e = a + b + (d - n - a + (e - m - b)) + (n + m) by omega]; /-> ⊢ … = … * sig (p + q) ^ (a + b + (d - n - a + (e - m - b)) + (n + m) + 3) -/ ring
theorem conv_Y (F : Poly.Facts) {i} (hi : i < nY) {p t} (hp : 0 < p) (ht : 0 < t) (c x) :
    ip.b (pg x 1 t) (pg c (Y i) p) = tp3 * sig (p + t) ^ 3 * (t / (p + t)) ^ pdeg i * (ev c x (Y i) * gs (p * t / (p + t)) c x) := by
  have h := add_pos hp ht
  --> h : 0 < p + t
  trans gs (p * t / (p + t)) c x * Mg c (productCentre p c t x) h (Y i)
  --> ⊢ ip.b (pg x 1 t) (pg c (Y i) p) = gs (p * t / (p + t)) c x * (Mg c (productCentre p c t x) h) (Y i)
  · rw [ip_def, Mg_def, f_pg hp, f_pg ht, ← integral_const_mul]; congr 1; ext y
    --> y : Space
    --> ⊢ (fun x_1 => (ev x x_1) 1 * gs t x x_1) y * (fun x => (ev c x) (Y i) * gs p c x) y = gs (p * t / (p + t)) c x * ((ev c y) (Y i) * gs (p + t) (productCentre p c t x) y)
    simp only [map_one]; /-> ⊢ 1 * gs t x y * ((ev c y) (Y i) * gs p c y) = … -/ linear_combination ev c y (Y i) * gs_mul h c x y
  --> ⊢ gs (p * t / (p + t)) c x * (Mg c (productCentre p c t x) h) (Y i) = …
  rw [hobson _ _ _ _ (P := Y i) (dp_hom _ _) (Y_harm F hi)]
  --> ⊢ gs (p * t / (p + t)) c x * (tp3 * sig (p + t) ^ 3 * (ev c (productCentre p c t x)) (Y i)) = …
  have e (k) : productCentre p c t x k - c k = t / (p + t) * (x k - c k) := by simp only [productCentre]; field_simp; /-> ⊢ p * c.ofLp k + t * x.ofLp k - c.ofLp k * (p + t) = t * (x.ofLp k - c.ofLp k) -/ ring
  have : ev c (productCentre p c t x) (Y i) = (t / (p + t)) ^ pdeg i * ev c x (Y i) := by
    simp only [Y, dp, map_sum, map_smul, mon, map_mul, map_pow, ev_X, e, mul_sum, smul_eq_mul]
    refine sum_congr rfl fun n hn => sum_congr rfl fun a ha => ?_
    --> n : ℕ;  hn : n ∈ range (pdeg i + 1);  a : ℕ;  ha : a ∈ range (pdeg i + 1 - n)
    --> ⊢ pco i n a * ((t / (p + t) * (x.ofLp 0 - c.ofLp 0)) ^ a * (t / (p + t) * (x.ofLp 1 - c.ofLp 1)) ^ (pdeg i - n - a) * (t / (p + t) * (x.ofLp 2 - c.ofLp 2)) ^ n) = (t / (p + t)) ^ pdeg i * (pco i n a * ((x.ofLp 0 - c.ofLp 0) ^ a * (x.ofLp 1 - c.ofLp 1) ^ (pdeg i - n - a) * (x.ofLp 2 - c.ofLp 2) ^ n))
    rw [mem_range] at ha
    --> ha : a < pdeg i + 1 - n
    generalize t / (p + t) = r
    --> r : ℝ
    --> ⊢ pco i n a * ((r * (x.ofLp 0 - c.ofLp 0)) ^ a * (r * (x.ofLp 1 - c.ofLp 1)) ^ (pdeg i - n - a) * (r * (x.ofLp 2 - c.ofLp 2)) ^ n) = r ^ pdeg i * …
    rw [show r ^ pdeg i = r ^ (a + (pdeg i - n - a) + n) by congr 1; omega]; simp only [mul_pow]; /-> ⊢ pco i n a * (r ^ a * (x.ofLp 0 - c.ofLp 0) ^ a * (r ^ (pdeg i - n - a) * …) * (r ^ n * (x.ofLp 2 - c.ofLp 2) ^ n)) = r ^ (a + (pdeg i - n - a) + n) * (pco i n a * ((x.ofLp 0 - c.ofLp 0) ^ a * (x.ofLp 1 - c.ofLp 1) ^ (pdeg i - n - a) * (x.ofLp 2 - c.ofLp 2) ^ n)) -/ ring
  rw [this]; /-> ⊢ gs (p * t / (p + t)) c x * (tp3 * sig (p + t) ^ 3 * ((t / (p + t)) ^ pdeg i * (ev c x) (Y i))) = … -/ ring
def ce (c : ℕ) : Space := !₂[0, 0, zc c]
theorem zd_eq (c d) : zd c d = zc c - zc d := by by_cases h : c = d <;> simp [zd, h]
theorem gs_on (c a x) : gs a (ce c) x = gs (onA c a) (ce 0) x * gs (onB c a) (ce 1) x := by
  by_cases h : c = 0 <;> simp [onA, onB, h, ce, zc]
theorem on_add (c a) : onA c a + onB c a = a := by by_cases h : c = 0 <;> simp [onA, onB, h]
def lin2 (i c j d : ℕ) (T : ℕ → ℕ → ℝ) := ∑ n ∈ range (pdeg i + 1), ∑ m ∈ range (pdeg j + 1), angT i j n m *
  ∑ u ∈ range (m + 1), shiftT c d m u * ∑ k ∈ range (n + u + 1), mom k * (binom (n + u) k * T (pdeg i - n + (pdeg j - m) + k) (n + u - k))
theorem two_int {a b : ℝ} (h : 0 < a + b) (i c j d) : Integrable fun x => ev (ce c) x (Y i) * ev (ce d) x (Y j) * (gs a (ce 0) x * gs b (ce 1) x) := by
  simp only [gs_mul h]
  --> ⊢ Integrable (fun x => … * (gs (a * b / (a + b)) (ce 0) (ce 1) * gs (a + b) (productCentre a (ce 0) b (ce 1)) x)) volume
  exact (((gs_tr h _).const_mul _).tempered_mul ((ev_te _ _).mul (ev_te _ _))).integrable
theorem two {a b : ℝ} (h : 0 < a + b) (i c j d) :
    ∫ x, ev (ce c) x (Y i) * ev (ce d) x (Y j) * (gs a (ce 0) x * gs b (ce 1) x) = lin2 i c j d (baseI c a b) := by
  set P := productCentre a (ce 0) b (ce 1)
  have e (x) : ev (ce c) x (Y i) * ev (ce d) x (Y j) = ev (ce c) x (∑ n ∈ range (pdeg i + 1), ∑ m ∈ range (pdeg j + 1), ∑ u ∈ range (m + 1),
      ∑ a ∈ range (pdeg i + 1 - n), ∑ b ∈ range (pdeg j + 1 - m), (pco i n a * pco j m b * shiftT c d m u) • mon (a + b) (pdeg i - n - a + (pdeg j - m - b)) (n + u)) := by
    simp only [Y, dp, map_sum]; rw [sum_mul_sum]; sc; sc; rw [sum_mul_sum]; symm; rw [sum_comm]; sc; rw [sum_comm]; sc
    --> x✝⁶ : x✝⁷ ∈ range (pdeg i + 1);  x✝⁴ : x✝⁵ ∈ range (pdeg j + 1);  x✝² : x✝³ ∈ range (pdeg i + 1 - x✝⁷)
    --> x✝ : x✝¹ ∈ range (pdeg j + 1 - x✝⁵)
    --> ⊢ ∑ x_1 ∈ range (x✝⁵ + 1), (ev (ce c) x) ((pco i x✝⁷ x✝³ * pco j x✝⁵ x✝¹ * shiftT c d x✝⁵ x_1) • mon (x✝³ + x✝¹) (pdeg i - x✝⁷ - x✝³ + (pdeg j - x✝⁵ - x✝¹)) (x✝⁷ + x_1)) = (ev (ce c) x) (pco i x✝⁷ x✝³ • mon x✝³ (pdeg i - x✝⁷ - x✝³) x✝⁷) * (ev (ce d) x) (pco j x✝⁵ x✝¹ • mon x✝¹ (pdeg j - x✝⁵ - x✝¹) x✝⁵)
    simp only [map_smul, mon, map_mul, map_pow, ev_X, smul_eq_mul]
    rw [show x 2 - ce d 2 = (x 2 - ce c 2) + zd c d by simp [ce, zd_eq], add_pow]
    simp only [mul_sum, shiftT]; sc; simp [ce]; /-> x✝⁸ : x✝⁹ ∈ range (pdeg i + 1);  x✝⁶ : x✝⁷ ∈ range (pdeg j + 1);  x✝⁴ : x✝⁵ ∈ range (pdeg i + 1 - x✝⁹);  x✝² : x✝³ ∈ range (pdeg j + 1 - x✝⁷);  x✝ : x✝¹ ∈ range (x✝⁷ + 1)  ⊢ (long) -/ ring
  simp only [e, gs_mul h, mul_left_comm _ (gs _ _ (ce 1)), integral_const_mul, ← Mg_def _ _ _ h]
  --> ⊢ gs (a * b / (a + b)) (ce 0) (ce 1) * (Mg (ce c) (productCentre a (ce 0) b (ce 1)) h) (∑ n ∈ range (pdeg i + 1), ∑ m ∈ range (pdeg j + 1), ∑ u ∈ range (m + 1), ∑ a ∈ range (pdeg i + 1 - n), ∑ b ∈ range (pdeg j + 1 - m), (pco i n a * pco j m b * shiftT c d m u) • mon (a + b) (pdeg i - n - a + (pdeg j - m - b)) (n + u)) = lin2 i c j d (baseI c a b)
  have p0 : productCentre a (ce 0) b (ce 1) 0 - ce c 0 = 0 := by simp [productCentre, ce]
  have p1 : productCentre a (ce 0) b (ce 1) 1 - ce c 1 = 0 := by simp [productCentre, ce]
  have p2 : productCentre a (ce 0) b (ce 1) 2 - ce c 2 = cent c a b := by
    by_cases hc : c = 0 <;> simp [productCentre, ce, cent, zd, zc, hc] <;> field_simp <;> ring
  have g : gs (a * b / (a + b)) (ce 0) (ce 1) = Real.exp (-(a * b / (a + b) * zd 0 1 ^ 2)) := by
    rw [gs, nsq]; congr 1; simp only [ce, zd_eq]; simp; left; /-> ⊢ (zc 1 - zc 0) ^ 2 = (zc 0 - zc 1) ^ 2 -/ ring
  simp only [map_sum, map_smul, Mg_mon, p0, p1, p2, zm0, g, lin2]
  rw [mul_sum]; refine sum_congr rfl fun n _ => ?_
  --> n : ℕ;  x✝ : n ∈ range (pdeg i + 1)  ⊢ (long)
  rw [mul_sum]; refine sum_congr rfl fun m _ => ?_
  --> m : ℕ;  x✝ : m ∈ range (pdeg j + 1)  ⊢ (long)
  rw [mul_sum, mul_sum]; sc
  --> x✝ : x✝¹ ∈ range (m + 1)  ⊢ (long)
  simp only [angT, Nat.cast_zero, zskip]
  rw [mul_sum, mul_sum, sum_mul]; refine sum_congr rfl fun a ha => ?_
  --> h : 0 < a✝ + b;  p0 : (productCentre a✝ (ce 0) b (ce 1)).ofLp 0 - (ce c).ofLp 0 = 0
  --> p1 : (productCentre a✝ (ce 0) b (ce 1)).ofLp 1 - (ce c).ofLp 1 = 0
  --> p2 : (productCentre a✝ (ce 0) b (ce 1)).ofLp 2 - (ce c).ofLp 2 = cent c a✝ b
  --> g : gs (a✝ * b / (a✝ + b)) (ce 0) (ce 1) = Real.exp (-(a✝ * b / (a✝ + b) * zd 0 1 ^ 2));  a : ℕ
  --> ha : a ∈ range (pdeg i + 1 - n)  ⊢ (long)
  rw [mul_sum, mul_sum, mul_sum, sum_mul]; refine sum_congr rfl fun b hb => ?_
  --> h : 0 < a✝ + b✝;  p0 : (productCentre a✝ (ce 0) b✝ (ce 1)).ofLp 0 - (ce c).ofLp 0 = 0
  --> p1 : (productCentre a✝ (ce 0) b✝ (ce 1)).ofLp 1 - (ce c).ofLp 1 = 0
  --> p2 : (productCentre a✝ (ce 0) b✝ (ce 1)).ofLp 2 - (ce c).ofLp 2 = cent c a✝ b✝
  --> g : gs (a✝ * b✝ / (a✝ + b✝)) (ce 0) (ce 1) = Real.exp (-(a✝ * b✝ / (a✝ + b✝) * zd 0 1 ^ 2));  b : ℕ
  --> hb : b ∈ range (pdeg j + 1 - m)  ⊢ (long)
  rw [mem_range] at ha hb
  --> ha : a < pdeg i + 1 - n;  hb : b < pdeg j + 1 - m  ⊢ (long)
  simp only [zm, smul_eq_mul, mul_sum, baseI, pref, pco]; sc
  --> x✝² : x✝³ ∈ range (m + 1);  x✝ : x✝¹ ∈ range (n + x✝³ + 1)  ⊢ (long)
  rw [show pdeg i - n + (pdeg j - m) = a + b + (pdeg i - n - a + (pdeg j - m - b)) by omega]; ring
theorem lin2_sum (i c j d) (s : Finset ℕ) (w : ℕ → ℝ) (T : ℕ → ℕ → ℕ → ℝ) :
    lin2 i c j d (fun k n => ∑ t ∈ s, w t * T t k n) = ∑ t ∈ s, w t * lin2 i c j d (T t) := by
  simp only [lin2, mul_sum, sum_comm (s := s)]; scr
theorem lin2_cl (F : Poly.Facts) {i j} (hi : i < nP) (hj : j < nP) (h : pcl i ≠ pcl j) (c d T) : lin2 i c j d T = 0 :=
  sum_eq_zero fun n hn => sum_eq_zero fun m hm => by simp [(F.1 i hi j hj).resolve_left h n (mem_range.1 hn) m (mem_range.1 hm)]
theorem ovl_eq (i c j d a b) : ovl i c j d a b = lin2 i c j d (baseI c a b) := by
  simp only [ovl, Nat.cast_zero, zskip, lin2, baseI, mul_sum]
  simp only [← mul_sum, zskip]; simp only [mul_sum]; scr
theorem ip_two {p q} (hp : 0 < p) (hq : 0 < q) (i c j d) :
    ip.b (pg (ce c) (Y i) p) (pg (ce d) (Y j) q) = ovl i c j d (onA c p + onA d q) (onB c p + onB d q) := by
  rw [ovl_eq, ← two (by linarith [on_add c p, on_add d q]), ip_def, f_pg hp, f_pg hq]; congr 1; ext x
  --> x : Space
  --> ⊢ (fun x => (ev (ce c) x) (Y i) * gs p (ce c) x) x * (fun x => (ev (ce d) x) (Y j) * gs q (ce d) x) x = (ev (ce c) x) (Y i) * (ev (ce d) x) (Y j) * (gs (onA c p + onA d q) (ce 0) x * gs (onB c p + onB d q) (ce 1) x)
  simp only [gs_add, gs_on c p, gs_on d q]; /-> ⊢ (ev (ce c) x) (Y i) * (gs (onA c p) (ce 0) x * gs (onB c p) (ce 1) x) * ((ev (ce d) x) (Y j) * (gs (onA d q) (ce 0) x * gs (onB d q) (ce 1) x)) = … * (gs (onA c p) (ce 0) x * gs (onA d q) (ce 0) x * (gs (onB c p) (ce 1) x * gs (onB d q) (ce 1) x)) -/ ring
end NF
end
end

-- Module Upp_a
def Upp_a.Facts : Prop :=
  (∀ «s» : ℕ, «s» < (2 : ℕ) → (∀ «i» : ℕ, «i» < (Numerics.«uoc_a» «s») → ((0 : ℝ) < (Numerics.«uW_a» «s» «i» «i»)))) ∧
  True
section
noncomputable section
namespace NF.Sa
open QM Finset Numerics
set_option maxHeartbeats 1000000
theorem up0 (e) : 0 < uex_a e := lt_max_of_lt_right (by norm_num)
theorem up2 (e f) : 0 < uex_a e + uex_a f := add_pos (up0 e) (up0 f)
def bf (p : ℕ) : Space → ℝ := gto (uex_a (ue_a p)) (ce (ucen_a (ue_a p))) fun k => ul_a p k
@[fun_prop] theorem bft (p) : Trial (bf p) := trial_gto (up0 _)
theorem uO_eq (p q) : ∫ y, bf p y * bf q y = uO_a p q := by rw [bf, bf, gto_overlap (up2 _ _), Fin.prod_univ_three]; /-> ⊢ qm_overlap (uex_a (ue_a p)) ((ce (ucen_a (ue_a p))).ofLp 0) (ul_a p ↑0) (uex_a (ue_a q)) ((ce (ucen_a (ue_a q))).ofLp 0) (ul_a q ↑0) * qm_overlap (uex_a (ue_a p)) ((ce (ucen_a (ue_a p))).ofLp 1) (ul_a p ↑1) (uex_a (ue_a q)) ((ce (ucen_a (ue_a q))).ofLp 1) (ul_a q ↑1) * qm_overlap (uex_a (ue_a p)) ((ce (ucen_a (ue_a p))).ofLp 2) (ul_a p ↑2) (uex_a (ue_a q)) ((ce (ucen_a (ue_a q))).ofLp 2) (ul_a q ↑2) = uO_a p q -/ rfl
theorem pcz (a b) : productCentre (uex_a a) (ce (ucen_a a)) (uex_a b) (ce (ucen_a b)) = !₂[0, 0, ucz_a a b] := by
  ext k; /-> k : Fin 3  ⊢ (productCentre (uex_a a) (ce (ucen_a a)) (uex_a b) (ce (ucen_a b))).ofLp k = !₂[0, 0, ucz_a a b].ofLp k -/ fin_cases k <;> simp [productCentre, ce, ucz_a]
theorem uV_eq (p q c) : ∫ y, 1 / ‖y - ce c‖ * (bf p y * bf q y) = uV_a p q c := by
  rw [bf, bf, gto_coulomb (up2 _ _), pcz]; /-> ⊢ (2 * Real.pi / (uex_a (ue_a p) + uex_a (ue_a q)) * hermiteSum (uex_a (ue_a p)) (ce (ucen_a (ue_a p))) (fun k => ul_a p ↑k) (uex_a (ue_a q)) (ce (ucen_a (ue_a q))) (fun k => ul_a q ↑k) fun t => hermiteCoulomb 0 (uex_a (ue_a p) + uex_a (ue_a q)) t (!₂[0, 0, ucz_a (ue_a p) (ue_a q)] - ce c)) = uV_a p q c -/ simp [hermiteSum, hermiteCoulomb_eq, uV_a, uH_a, upos_a, ce]
theorem uG_eq (p q r s) : ∫ y, ∫ z, (bf p * bf q) y * (bf r * bf s) z / ‖y - z‖ = uG_a p q r s := by
  simp only [Pi.mul_apply, bf]; rw [gto_repulsion (up2 _ _) (up2 _ _), pcz, pcz]
  have m (a b c d n) : uB0_a a b c d n = uBd_a a b c d n := by unfold uB0_a uBt_a; /-> ⊢ (if b ≤ a ∧ d ≤ c then if b ≤ a ∧ d ≤ c then uBd_a a b c d n else 0 else uBd_a a b c d n) = uBd_a a b c d n -/ split_ifs <;> rfl
  simp only [uG_a, uIn_a, uR_a, zskip, m]
  simp [hermiteSum, hermiteCoulomb_eq_sum, uH_a, upos_a, ce, upre_a, usg_a, ugc_a, udz_a, uBd_a, ured_a]
theorem uh_eq (p q) : form₁ (fun y => -(nuclei.map fun n => n.1 / ‖y - n.2‖).sum) (bf p) (bf q) = uh1_a p q := by
  have : (fun y => -(nuclei.map fun n => n.1 / ‖y - n.2‖).sum) = fun y => -28 * (1 / ‖y - ce 0‖) - 9 * (1 / ‖y - ce 1‖) := by
    rw [show nuclei = [(28, ce 0), (9, ce 1)] from rfl]; ext; simp; /-> x✝ : Space  ⊢ -(9 / ‖x✝ - ce 1‖) + -(28 / ‖x✝ - ce 0‖) = -(28 * ‖x✝ - ce 0‖⁻¹) - 9 * ‖x✝ - ce 1‖⁻¹ -/ ring
  rw [this, form₁_eq (by fun_prop) (bft p) (bft q)]
  --> ⊢ ∑ k, (∫ (x : Space), pd (unit k) (bf p) x * pd (unit k) (bf q) x) / 2 + ∫ (x : Space), (-28 * (1 / ‖x - ce 0‖) - 9 * (1 / ‖x - ce 1‖)) * (bf p x * bf q x) = uh1_a p q
  simp (disch := fun_prop) only [sub_mul, mul_assoc, integral_sub, integral_const_mul, uV_eq]
  --> ⊢ … + (-28 * uV_a p q 0 - 9 * uV_a p q 1) = uh1_a p q
  simp only [bf, gto_slopes (up2 _ _), Fin.sum_univ_three, Fin.prod_univ_three]
  simp [uh1_a, usl_a, uov_a, upos_a, ce]; ring
theorem uTm_eq (p q r s) : uTm_a p q r s = uD2_a p q r s * uG_a p q r s := by
  have z (p q) : uz_a p q = 0 ↔ uP_a 0 p q = 0 ∧ uP_a 1 p q = 0 := by unfold uz_a; /-> ⊢ (if uP_a 0 p q = 0 ∧ uP_a 1 p q = 0 then 0 else 1) = 0 ↔ uP_a 0 p q = 0 ∧ uP_a 1 p q = 0 -/ split_ifs with h <;> simp [h]
  unfold uTm_a; split_ifs with h; swap; /-> h : ¬((uz_a p q = 0 ∨ uz_a r s = 0) ∧ (uz_a p s = 0 ∨ uz_a q r = 0) ∧ (uz_a p r = 0 ∨ uz_a q s = 0))  ⊢ uD2_a p q r s * uG_a p q r s = uD2_a p q r s * uG_a p q r s -/ rfl
  --> h : (uz_a p q = 0 ∨ uz_a r s = 0) ∧ (uz_a p s = 0 ∨ uz_a q r = 0) ∧ (uz_a p r = 0 ∨ uz_a q s = 0)
  --> ⊢ 0 = uD2_a p q r s * uG_a p q r s
  simp only [z] at h
  --> h : (uP_a 0 p q = 0 ∧ uP_a 1 p q = 0 ∨ uP_a 0 r s = 0 ∧ uP_a 1 r s = 0) ∧ (uP_a 0 p s = 0 ∧ uP_a 1 p s = 0 ∨ uP_a 0 q r = 0 ∧ uP_a 1 q r = 0) ∧ (uP_a 0 p r = 0 ∧ uP_a 1 p r = 0 ∨ uP_a 0 q s = 0 ∧ uP_a 1 q s = 0)
  have ps (w) : uP_a w s r = uP_a w r s := by simp only [uP_a, mul_comm]
  obtain ⟨a | a, b | b, c | c⟩ := h <;> simp [uD2_a, uD_a, ps, a, b, c]
theorem upper (FH : Upp_a.Facts) {N} (hN : uoc_a 0 + uoc_a 1 = N) : (molecule N (uoc_a 0) nuclei).groundEnergy ≤ uppE_a := by
  have o (s) (hs : s < 2) := orbitals_of_gramSchmidt (M := uM_a) (b := bf) (n := uoc_a s) (U := uU_a s) (fun p _ => bft p) uO_a (uC_a s) (uW_a s)
    (fun p _ q _ => uO_eq p q) (fun j _ i _ => by rw [uW_a]) (fun i p => by rw [uU_a]) (FH.1 s hs)
  --> o : ∀ s < 2, Orbitals (uoc_a s) (combine uM_a bf (uU_a s))
  obtain ⟨a, b, c⟩ := occupy_spec (o 0 (by omega)) (o 1 (by omega)) hN
  --> a : Trial (occupy N (uoc_a 0) (combine uM_a bf (uU_a 0)) (combine uM_a bf (uU_a 1)))
  --> b : Pauli (uoc_a 0) (occupy N (uoc_a 0) (combine uM_a bf (uU_a 0)) (combine uM_a bf (uU_a 1)))
  --> c : ∫ (x : Config N), occupy N (uoc_a 0) (combine uM_a bf (uU_a 0)) (combine uM_a bf (uU_a 1)) x ^ 2 = 1
  refine (regular_molecule ..).groundEnergy_le ((smoothable_pauli _).admits a b) (by simp [c]) (le_of_eq ?_)
  --> ⊢ (molecule N (uoc_a 0) nuclei).energy (occupy N (uoc_a 0) (combine uM_a bf (uU_a 0)) (combine uM_a bf (uU_a 1))) = uppE_a * ∫ (x : Config N), occupy N (uoc_a 0) (combine uM_a bf (uU_a 0)) (combine uM_a bf (uU_a 1)) x ^ 2
  rw [c, mul_one, ← form_self, (elements_molecule ..).density (P := uP_a 0) (Q := uP_a 1) (fun p _ => bft p) (o 0 (by omega)) (o 1 (by omega)) hN (fun _ _ => rfl) fun _ _ => rfl]
  have d : ‖ce 0 - ce 1‖ = 3.324 := by rw [← sq_eq_sq₀ (norm_nonneg _) (by norm_num), nsq]; simp [ce, zc]; /-> ⊢ (0.809 + 2.515) ^ 2 = 3.324 ^ 2 -/ norm_num
  have nr : nuclearRepulsion nuclei = 252 / 3.324 := by
    rw [show nuclei = [(28, ce 0), (9, ce 1)] from rfl]; simp [nuclearRepulsion, d]; /-> ⊢ 28 * 9 / 3.324 = 252 / 3.324 -/ norm_num
  simp only [nr, uh_eq, uG_eq, uppE_a]; congr 2
  --> ⊢ ∑ x ∈ range uM_a, ∑ x_1 ∈ range uM_a, ∑ x_2 ∈ range uM_a, ∑ x_3 ∈ range uM_a, ((uP_a 0 x x_1 + uP_a 1 x x_1) * (uP_a 0 x_2 x_3 + uP_a 1 x_2 x_3) - uP_a 0 x x_3 * uP_a 0 x_1 x_2 - uP_a 1 x x_3 * uP_a 1 x_1 x_2) * uG_a x x_1 x_2 x_3 = ∑ p ∈ range uM_a, ∑ q ∈ range (p + 1), (if q = p then 1 else 2) * ∑ r ∈ range uM_a, ∑ s ∈ range (r + 1), uTm_a p q r s
  have g1 (p q r s) : uG_a p q r s = uG_a q p r s := by simp only [← uG_eq, mul_comm (bf p)]
  have g2 (p q r s) : uG_a p q r s = uG_a p q s r := by simp only [← uG_eq, mul_comm (bf r)]
  have ps (s p q) : uP_a s p q = uP_a s q p := by simp only [uP_a, mul_comm]
  have e (p q) : ∑ r ∈ range uM_a, ∑ s ∈ range (r + 1), uTm_a p q r s = ∑ r ∈ range uM_a, ∑ s ∈ range uM_a, uD_a p q r s * uG_a p q r s := by
    rw [sum_sym]; refine sum_congr rfl fun r _ => sum_congr rfl fun s _ => ?_
    --> r : ℕ;  x✝¹ : r ∈ range uM_a;  s : ℕ;  x✝ : s ∈ range (r + 1)
    --> ⊢ uTm_a p q r s = if s = r then uD_a p q r s * uG_a p q r s else uD_a p q r s * uG_a p q r s + uD_a p q s r * uG_a p q s r
    rw [uTm_eq, uD2_a, g2 p q s r]; /-> ⊢ (if s = r then uD_a p q r s else uD_a p q r s + uD_a p q s r) * uG_a p q r s = if s = r then uD_a p q r s * uG_a p q r s else uD_a p q r s * uG_a p q r s + uD_a p q s r * uG_a p q r s -/ split_ifs <;> ring
  rw [sum_sym]; refine sum_congr rfl fun p _ => sum_congr rfl fun q _ => ?_
  --> p : ℕ;  x✝¹ : p ∈ range uM_a;  q : ℕ;  x✝ : q ∈ range (p + 1)  ⊢ (long)
  rw [e]; split_ifs
  --> h✝ : q = p
  --> ⊢ ∑ x ∈ range uM_a, ∑ x_1 ∈ range uM_a, ((uP_a 0 p q + uP_a 1 p q) * (uP_a 0 x x_1 + uP_a 1 x x_1) - uP_a 0 p x_1 * uP_a 0 q x - uP_a 1 p x_1 * uP_a 1 q x) * uG_a p q x x_1 = 1 * ∑ r ∈ range uM_a, ∑ s ∈ range uM_a, uD_a p q r s * uG_a p q r s
  · simp [uD_a]
  --> h✝ : ¬q = p
  --> ⊢ ∑ x ∈ range uM_a, ∑ x_1 ∈ range uM_a, ((uP_a 0 p q + uP_a 1 p q) * (uP_a 0 x x_1 + uP_a 1 x x_1) - uP_a 0 p x_1 * uP_a 0 q x - uP_a 1 p x_1 * uP_a 1 q x) * uG_a p q x x_1 + ∑ x ∈ range uM_a, ∑ x_1 ∈ range uM_a, ((uP_a 0 q p + uP_a 1 q p) * (uP_a 0 x x_1 + uP_a 1 x x_1) - uP_a 0 q x_1 * uP_a 0 p x - uP_a 1 q x_1 * uP_a 1 p x) * uG_a q p x x_1 = 2 * ∑ r ∈ range uM_a, ∑ s ∈ range uM_a, uD_a p q r s * uG_a p q r s
  rw [two_mul]; congr 1; rw [sum_comm]; refine sum_congr rfl fun r _ => sum_congr rfl fun s _ => ?_
  --> r : ℕ;  x✝¹ : r ∈ range uM_a;  s : ℕ;  x✝ : s ∈ range uM_a
  --> ⊢ ((uP_a 0 q p + uP_a 1 q p) * (uP_a 0 s r + uP_a 1 s r) - uP_a 0 q r * uP_a 0 p s - uP_a 1 q r * uP_a 1 p s) * uG_a q p s r = uD_a p q r s * uG_a p q r s
  simp only [uD_a, g1 q p, g2 p q s, ps _ q p, ps _ s r]; /-> ⊢ ((uP_a 0 p q + uP_a 1 p q) * (uP_a 0 r s + uP_a 1 r s) - uP_a 0 q r * uP_a 0 p s - uP_a 1 q r * uP_a 1 p s) * uG_a p q r s = ((uP_a 0 p q + uP_a 1 p q) * (uP_a 0 r s + uP_a 1 r s) - uP_a 0 p s * uP_a 0 q r - uP_a 1 p s * uP_a 1 q r) * uG_a p q r s -/ ring
end NF.Sa
end
end

-- Module Upp_b
def Upp_b.Facts : Prop :=
  (∀ «s» : ℕ, «s» < (2 : ℕ) → (∀ «i» : ℕ, «i» < (Numerics.«uoc_b» «s») → ((0 : ℝ) < (Numerics.«uW_b» «s» «i» «i»)))) ∧
  True
section
noncomputable section
namespace NF.Sb
open QM Finset Numerics
set_option maxHeartbeats 1000000
theorem up0 (e) : 0 < uex_b e := lt_max_of_lt_right (by norm_num)
theorem up2 (e f) : 0 < uex_b e + uex_b f := add_pos (up0 e) (up0 f)
def bf (p : ℕ) : Space → ℝ := gto (uex_b (ue_b p)) (ce (ucen_b (ue_b p))) fun k => ul_b p k
@[fun_prop] theorem bft (p) : Trial (bf p) := trial_gto (up0 _)
theorem uO_eq (p q) : ∫ y, bf p y * bf q y = uO_b p q := by rw [bf, bf, gto_overlap (up2 _ _), Fin.prod_univ_three]; /-> ⊢ qm_overlap (uex_b (ue_b p)) ((ce (ucen_b (ue_b p))).ofLp 0) (ul_b p ↑0) (uex_b (ue_b q)) ((ce (ucen_b (ue_b q))).ofLp 0) (ul_b q ↑0) * qm_overlap (uex_b (ue_b p)) ((ce (ucen_b (ue_b p))).ofLp 1) (ul_b p ↑1) (uex_b (ue_b q)) ((ce (ucen_b (ue_b q))).ofLp 1) (ul_b q ↑1) * qm_overlap (uex_b (ue_b p)) ((ce (ucen_b (ue_b p))).ofLp 2) (ul_b p ↑2) (uex_b (ue_b q)) ((ce (ucen_b (ue_b q))).ofLp 2) (ul_b q ↑2) = uO_b p q -/ rfl
theorem pcz (a b) : productCentre (uex_b a) (ce (ucen_b a)) (uex_b b) (ce (ucen_b b)) = !₂[0, 0, ucz_b a b] := by
  ext k; /-> k : Fin 3  ⊢ (productCentre (uex_b a) (ce (ucen_b a)) (uex_b b) (ce (ucen_b b))).ofLp k = !₂[0, 0, ucz_b a b].ofLp k -/ fin_cases k <;> simp [productCentre, ce, ucz_b]
theorem uV_eq (p q c) : ∫ y, 1 / ‖y - ce c‖ * (bf p y * bf q y) = uV_b p q c := by
  rw [bf, bf, gto_coulomb (up2 _ _), pcz]; /-> ⊢ (2 * Real.pi / (uex_b (ue_b p) + uex_b (ue_b q)) * hermiteSum (uex_b (ue_b p)) (ce (ucen_b (ue_b p))) (fun k => ul_b p ↑k) (uex_b (ue_b q)) (ce (ucen_b (ue_b q))) (fun k => ul_b q ↑k) fun t => hermiteCoulomb 0 (uex_b (ue_b p) + uex_b (ue_b q)) t (!₂[0, 0, ucz_b (ue_b p) (ue_b q)] - ce c)) = uV_b p q c -/ simp [hermiteSum, hermiteCoulomb_eq, uV_b, uH_b, upos_b, ce]
theorem uG_eq (p q r s) : ∫ y, ∫ z, (bf p * bf q) y * (bf r * bf s) z / ‖y - z‖ = uG_b p q r s := by
  simp only [Pi.mul_apply, bf]; rw [gto_repulsion (up2 _ _) (up2 _ _), pcz, pcz]
  have m (a b c d n) : uB0_b a b c d n = uBd_b a b c d n := by unfold uB0_b uBt_b; /-> ⊢ (if b ≤ a ∧ d ≤ c then if b ≤ a ∧ d ≤ c then uBd_b a b c d n else 0 else uBd_b a b c d n) = uBd_b a b c d n -/ split_ifs <;> rfl
  simp only [uG_b, uIn_b, uR_b, zskip, m]
  simp [hermiteSum, hermiteCoulomb_eq_sum, uH_b, upos_b, ce, upre_b, usg_b, ugc_b, udz_b, uBd_b, ured_b]
theorem uh_eq (p q) : form₁ (fun y => -(nuclei.map fun n => n.1 / ‖y - n.2‖).sum) (bf p) (bf q) = uh1_b p q := …  -- left out, as it's much like another proof
theorem uTm_eq (p q r s) : uTm_b p q r s = uD2_b p q r s * uG_b p q r s := by
  have z (p q) : uz_b p q = 0 ↔ uP_b 0 p q = 0 ∧ uP_b 1 p q = 0 := by unfold uz_b; /-> ⊢ (if uP_b 0 p q = 0 ∧ uP_b 1 p q = 0 then 0 else 1) = 0 ↔ uP_b 0 p q = 0 ∧ uP_b 1 p q = 0 -/ split_ifs with h <;> simp [h]
  unfold uTm_b; split_ifs with h; swap; /-> h : ¬((uz_b p q = 0 ∨ uz_b r s = 0) ∧ (uz_b p s = 0 ∨ uz_b q r = 0) ∧ (uz_b p r = 0 ∨ uz_b q s = 0))  ⊢ uD2_b p q r s * uG_b p q r s = uD2_b p q r s * uG_b p q r s -/ rfl
  --> h : (uz_b p q = 0 ∨ uz_b r s = 0) ∧ (uz_b p s = 0 ∨ uz_b q r = 0) ∧ (uz_b p r = 0 ∨ uz_b q s = 0)
  --> ⊢ 0 = uD2_b p q r s * uG_b p q r s
  simp only [z] at h
  --> h : (uP_b 0 p q = 0 ∧ uP_b 1 p q = 0 ∨ uP_b 0 r s = 0 ∧ uP_b 1 r s = 0) ∧ (uP_b 0 p s = 0 ∧ uP_b 1 p s = 0 ∨ uP_b 0 q r = 0 ∧ uP_b 1 q r = 0) ∧ (uP_b 0 p r = 0 ∧ uP_b 1 p r = 0 ∨ uP_b 0 q s = 0 ∧ uP_b 1 q s = 0)
  have ps (w) : uP_b w s r = uP_b w r s := by simp only [uP_b, mul_comm]
  obtain ⟨a | a, b | b, c | c⟩ := h <;> simp [uD2_b, uD_b, ps, a, b, c]
theorem upper (FH : Upp_b.Facts) {N} (hN : uoc_b 0 + uoc_b 1 = N) : (molecule N (uoc_b 0) nuclei).groundEnergy ≤ uppE_b := by
  have o (s) (hs : s < 2) := orbitals_of_gramSchmidt (M := uM_b) (b := bf) (n := uoc_b s) (U := uU_b s) (fun p _ => bft p) uO_b (uC_b s) (uW_b s)
    (fun p _ q _ => uO_eq p q) (fun j _ i _ => by rw [uW_b]) (fun i p => by rw [uU_b]) (FH.1 s hs)
  --> o : ∀ s < 2, Orbitals (uoc_b s) (combine uM_b bf (uU_b s))
  obtain ⟨a, b, c⟩ := occupy_spec (o 0 (by omega)) (o 1 (by omega)) hN
  --> a : Trial (occupy N (uoc_b 0) (combine uM_b bf (uU_b 0)) (combine uM_b bf (uU_b 1)))
  --> b : Pauli (uoc_b 0) (occupy N (uoc_b 0) (combine uM_b bf (uU_b 0)) (combine uM_b bf (uU_b 1)))
  --> c : ∫ (x : Config N), occupy N (uoc_b 0) (combine uM_b bf (uU_b 0)) (combine uM_b bf (uU_b 1)) x ^ 2 = 1
  refine (regular_molecule ..).groundEnergy_le ((smoothable_pauli _).admits a b) (by simp [c]) (le_of_eq ?_)
  --> ⊢ (molecule N (uoc_b 0) nuclei).energy (occupy N (uoc_b 0) (combine uM_b bf (uU_b 0)) (combine uM_b bf (uU_b 1))) = uppE_b * ∫ (x : Config N), occupy N (uoc_b 0) (combine uM_b bf (uU_b 0)) (combine uM_b bf (uU_b 1)) x ^ 2
  rw [c, mul_one, ← form_self, (elements_molecule ..).density (P := uP_b 0) (Q := uP_b 1) (fun p _ => bft p) (o 0 (by omega)) (o 1 (by omega)) hN (fun _ _ => rfl) fun _ _ => rfl]
  have d : ‖ce 0 - ce 1‖ = 3.324 := by rw [← sq_eq_sq₀ (norm_nonneg _) (by norm_num), nsq]; simp [ce, zc]; norm_num
  have nr : nuclearRepulsion nuclei = 252 / 3.324 := by
    rw [show nuclei = [(28, ce 0), (9, ce 1)] from rfl]; simp [nuclearRepulsion, d]; norm_num
  simp only [nr, uh_eq, uG_eq, uppE_b]; congr 2
  --> ⊢ ∑ x ∈ range uM_b, ∑ x_1 ∈ range uM_b, ∑ x_2 ∈ range uM_b, ∑ x_3 ∈ range uM_b, ((uP_b 0 x x_1 + uP_b 1 x x_1) * (uP_b 0 x_2 x_3 + uP_b 1 x_2 x_3) - uP_b 0 x x_3 * uP_b 0 x_1 x_2 - uP_b 1 x x_3 * uP_b 1 x_1 x_2) * uG_b x x_1 x_2 x_3 = ∑ p ∈ range uM_b, ∑ q ∈ range (p + 1), (if q = p then 1 else 2) * ∑ r ∈ range uM_b, ∑ s ∈ range (r + 1), uTm_b p q r s
  have g1 (p q r s) : uG_b p q r s = uG_b q p r s := by simp only [← uG_eq, mul_comm (bf p)]
  have g2 (p q r s) : uG_b p q r s = uG_b p q s r := by simp only [← uG_eq, mul_comm (bf r)]
  have ps (s p q) : uP_b s p q = uP_b s q p := by simp only [uP_b, mul_comm]
  have e (p q) : ∑ r ∈ range uM_b, ∑ s ∈ range (r + 1), uTm_b p q r s = ∑ r ∈ range uM_b, ∑ s ∈ range uM_b, uD_b p q r s * uG_b p q r s := by
    rw [sum_sym]; refine sum_congr rfl fun r _ => sum_congr rfl fun s _ => ?_
    --> r : ℕ;  x✝¹ : r ∈ range uM_b;  s : ℕ;  x✝ : s ∈ range (r + 1)
    --> ⊢ uTm_b p q r s = if s = r then uD_b p q r s * uG_b p q r s else uD_b p q r s * uG_b p q r s + uD_b p q s r * uG_b p q s r
    rw [uTm_eq, uD2_b, g2 p q s r]; /-> ⊢ (if s = r then uD_b p q r s else uD_b p q r s + uD_b p q s r) * uG_b p q r s = if s = r then uD_b p q r s * uG_b p q r s else uD_b p q r s * uG_b p q r s + uD_b p q s r * uG_b p q r s -/ split_ifs <;> ring
  rw [sum_sym]; refine sum_congr rfl fun p _ => sum_congr rfl fun q _ => ?_
  --> p : ℕ;  x✝¹ : p ∈ range uM_b;  q : ℕ;  x✝ : q ∈ range (p + 1)  ⊢ (long)
  rw [e]; split_ifs
  --> h✝ : q = p
  --> ⊢ ∑ x ∈ range uM_b, ∑ x_1 ∈ range uM_b, ((uP_b 0 p q + uP_b 1 p q) * (uP_b 0 x x_1 + uP_b 1 x x_1) - uP_b 0 p x_1 * uP_b 0 q x - uP_b 1 p x_1 * uP_b 1 q x) * uG_b p q x x_1 = 1 * ∑ r ∈ range uM_b, ∑ s ∈ range uM_b, uD_b p q r s * uG_b p q r s
  · simp [uD_b]
  --> h✝ : ¬q = p
  --> ⊢ ∑ x ∈ range uM_b, ∑ x_1 ∈ range uM_b, ((uP_b 0 p q + uP_b 1 p q) * (uP_b 0 x x_1 + uP_b 1 x x_1) - uP_b 0 p x_1 * uP_b 0 q x - uP_b 1 p x_1 * uP_b 1 q x) * uG_b p q x x_1 + ∑ x ∈ range uM_b, ∑ x_1 ∈ range uM_b, ((uP_b 0 q p + uP_b 1 q p) * (uP_b 0 x x_1 + uP_b 1 x x_1) - uP_b 0 q x_1 * uP_b 0 p x - uP_b 1 q x_1 * uP_b 1 p x) * uG_b q p x x_1 = 2 * ∑ r ∈ range uM_b, ∑ s ∈ range uM_b, uD_b p q r s * uG_b p q r s
  rw [two_mul]; congr 1; rw [sum_comm]; refine sum_congr rfl fun r _ => sum_congr rfl fun s _ => ?_
  --> r : ℕ;  x✝¹ : r ∈ range uM_b;  s : ℕ;  x✝ : s ∈ range uM_b
  --> ⊢ ((uP_b 0 q p + uP_b 1 q p) * (uP_b 0 s r + uP_b 1 s r) - uP_b 0 q r * uP_b 0 p s - uP_b 1 q r * uP_b 1 p s) * uG_b q p s r = uD_b p q r s * uG_b p q r s
  simp only [uD_b, g1 q p, g2 p q s, ps _ q p, ps _ s r]; /-> ⊢ ((uP_b 0 p q + uP_b 1 p q) * (uP_b 0 r s + uP_b 1 r s) - uP_b 0 q r * uP_b 0 p s - uP_b 1 q r * uP_b 1 p s) * uG_b p q r s = ((uP_b 0 p q + uP_b 1 p q) * (uP_b 0 r s + uP_b 1 r s) - uP_b 0 p s * uP_b 0 q r - uP_b 1 p s * uP_b 1 q r) * uG_b p q r s -/ ring
end NF.Sb
end
end

-- Module Count
section
noncomputable section
namespace NF
open QM Finset
theorem riccati {v R : ℝ → ℝ} (hv : Continuous v) (hR : Test R) (l m : ℕ) (g y0 y1 vl : ℕ → ℝ) (g0 : g 0 = 0)
    (hg : ∀ i < m, 0 ≤ g i ∧ g i < g (i + 1))
    (hvl : ∀ i < m, ∀ r, g i < r → r < g (i + 1) → vl i ≤ v r) (ht : ∀ r, g m < r → 0 ≤ v r) (gm : 0 ≤ g m) (ym : 0 ≤ y1 m)
    (hy : ∀ i < m, y0 i = y1 i ∨ R (g i) = 0)
    (hc : ∀ i < m, max (y0 i + y0 i ^ 2) (y1 (i + 1) + y1 (i + 1) ^ 2) +
      max (g i * ((y1 (i + 1) - y0 i) / (g (i + 1) - g i))) (g (i + 1) * ((y1 (i + 1) - y0 i) / (g (i + 1) - g i))) ≤
      l * (l + 1) + 2 * min (g i ^ 2 * vl i) (g (i + 1) ^ 2 * vl i)) : 0 ≤ radialEnergy (fun _ => 1) v l R := by
  have c1 := hR.continuous
  --> c1 : Continuous R
  have c2 : Continuous (deriv R) := hR.smooth.continuous_deriv (by simp)
  let f (r : ℝ) := 1 * ((r ^ 2 * deriv R r ^ 2 + l * (l + 1) * R r ^ 2) / 2) + r ^ 2 * v r * R r ^ 2
  have fi : Integrable f := by
    refine Continuous.integrable_of_hasCompactSupport (by fun_prop) (HasCompactSupport.intro hR.compact fun x hx => ?_)
    --> x : ℝ;  hx : x ∉ tsupport R  ⊢ f x = 0
    simp [f, image_eq_zero_of_notMem_tsupport hx, Function.notMem_support.1 fun h => hx (support_deriv_subset h)]
  have key : ∀ i ≤ m, g i * y1 i * R (g i) ^ 2 / 2 ≤ ∫ r in 0..g i, f r := by
    intro i; induction i with
    --> ⊢ 0 ≤ m → g 0 * y1 0 * R (g 0) ^ 2 / 2 ≤ ∫ (r : ℝ) in 0..g 0, f r
    | zero => simp [g0]
    | succ i ih =>
      --> i : ℕ;  ih : i ≤ m → g i * y1 i * R (g i) ^ 2 / 2 ≤ ∫ (r : ℝ) in 0..g i, f r
      --> ⊢ i + 1 ≤ m → g (i + 1) * y1 (i + 1) * R (g (i + 1)) ^ 2 / 2 ≤ ∫ (r : ℝ) in 0..g (i + 1), f r
      intro hi
      --> hi : i + 1 ≤ m
      obtain ⟨p, q⟩ := hg i hi
      --> p : 0 ≤ g i;  q : g i < g (i + 1)
      have c := hc i hi
      --> c : max (y0 i + y0 i ^ 2) (y1 (i + 1) + y1 (i + 1) ^ 2) + max (g i * ((y1 (i + 1) - y0 i) / (g (i + 1) - g i))) (g (i + 1) * ((y1 (i + 1) - y0 i) / (g (i + 1) - g i))) ≤ ↑l * (↑l + 1) + 2 * min (g i ^ 2 * vl i) (g (i + 1) ^ 2 * vl i)
      have hs := div_mul_cancel₀ (y1 (i + 1) - y0 i) (sub_pos.2 q).ne'
      --> hs : (y1 (i + 1) - y0 i) / (g (i + 1) - g i) * (g (i + 1) - g i) = y1 (i + 1) - y0 i
      generalize (y1 (i + 1) - y0 i) / (g (i + 1) - g i) = s at *
      --> s : ℝ;  c : … + max (g i * s) (g (i + 1) * s) ≤ …;  hs : s * (g (i + 1) - g i) = y1 (i + 1) - y0 i
      have := intervalIntegral.sub_le_integral_of_hasDeriv_right_of_le (g := fun r => r * (y0 i + s * (r - g i)) * R r ^ 2 / 2) (φ := f)
        (g' := fun r => ((y0 i + s * (r - g i) + r * s) * R r ^ 2 + r * (y0 i + s * (r - g i)) * 2 * R r * deriv R r) / 2) q.le (by fun_prop)
        (fun r _ => (((((hasDerivAt_id' r).fun_mul ((((hasDerivAt_id' r).sub_const (g i)).const_mul s).const_add (y0 i))).fun_mul
          ((hR.differentiable r).hasDerivAt.fun_pow 2)).div_const 2).congr_deriv (by simp; ring)).hasDerivWithinAt) fi.integrableOn (by
          --> ⊢ ∀ x ∈ Set.Ioo (g i) (g (i + 1)), ((y0 i + s * (x - g i) + x * s) * R x ^ 2 + x * (y0 i + s * (x - g i)) * 2 * R x * deriv R x) / 2 ≤ f x
          rintro r ⟨a, b⟩
          --> r : ℝ;  a : g i < r;  b : r < g (i + 1)
          --> ⊢ ((y0 i + s * (r - g i) + r * s) * R r ^ 2 + r * (y0 i + s * (r - g i)) * 2 * R r * deriv R r) / 2 ≤ f r
          have h0 : (y0 i + s * (r - g i)) ∈ Set.uIcc (y0 i) (y1 (i + 1)) := by
            rw [Set.mem_uIcc]; /-> ⊢ y0 i ≤ y0 i + s * (r - g i) ∧ y0 i + s * (r - g i) ≤ y1 (i + 1) ∨ y1 (i + 1) ≤ y0 i + s * (r - g i) ∧ y0 i + s * (r - g i) ≤ y0 i -/ rcases le_total 0 s with h | h <;> [left; right] <;> constructor <;> nlinarith
          generalize y0 i + s * (r - g i) = y at *
          --> y : ℝ;  h0 : y ∈ Set.uIcc (y0 i) (y1 (i + 1))
          --> ⊢ ((y + r * s) * R r ^ 2 + r * y * 2 * R r * deriv R r) / 2 ≤ f r
          have h1 : y + y ^ 2 ≤ max (y0 i + y0 i ^ 2) (y1 (i + 1) + y1 (i + 1) ^ 2) := by
            rw [le_max_iff]; /-> ⊢ y + y ^ 2 ≤ y0 i + y0 i ^ 2 ∨ y + y ^ 2 ≤ y1 (i + 1) + y1 (i + 1) ^ 2 -/ rcases Set.mem_uIcc.1 h0 with ⟨u, w⟩ | ⟨u, w⟩ <;> rcases le_total y (-1/2) with h | h <;> [left; right; right; left] <;> nlinarith only [u, w, h]
          have h2 : r * s ≤ max (g i * s) (g (i + 1) * s) := by
            rw [le_max_iff]; /-> ⊢ r * s ≤ g i * s ∨ r * s ≤ g (i + 1) * s -/ rcases le_total s 0 with h | h <;> [left; right] <;> nlinarith only [a, b, h]
          have h3 : min (g i ^ 2 * vl i) (g (i + 1) ^ 2 * vl i) ≤ r ^ 2 * vl i := by
            have u : g i ^ 2 ≤ r ^ 2 := by gcongr
            have w : r ^ 2 ≤ g (i + 1) ^ 2 := by gcongr; /-> ⊢ 0 ≤ r -/ linarith
            rw [min_le_iff]; /-> ⊢ g i ^ 2 * vl i ≤ r ^ 2 * vl i ∨ g (i + 1) ^ 2 * vl i ≤ r ^ 2 * vl i -/ rcases le_total 0 (vl i) with h | h <;> [left; right] <;> nlinarith only [u, w, h]
          have h4 := mul_le_mul_of_nonneg_left (hvl i hi r a b) (sq_nonneg r)
          --> h4 : r ^ 2 * vl i ≤ r ^ 2 * v r
          have h5 := mul_le_mul_of_nonneg_right (show y + y ^ 2 + r * s ≤ l * (l + 1) + 2 * (r ^ 2 * v r) by linarith) (sq_nonneg (R r))
          --> h5 : (y + y ^ 2 + r * s) * R r ^ 2 ≤ (↑l * (↑l + 1) + 2 * (r ^ 2 * v r)) * R r ^ 2
          simp only [f]; /-> ⊢ … ≤ 1 * ((r ^ 2 * deriv R r ^ 2 + ↑l * (↑l + 1) * R r ^ 2) / 2) + r ^ 2 * v r * R r ^ 2 -/ linarith [sq_nonneg (r * deriv R r - y * R r)])
      --> this : g (i + 1) * (y0 i + s * (g (i + 1) - g i)) * R (g (i + 1)) ^ 2 / 2 - g i * (y0 i + s * (g i - g i)) * R (g i) ^ 2 / 2 ≤ ∫ (y : ℝ) in g i..g (i + 1), f y
      rw [← intervalIntegral.integral_add_adjacent_intervals (b := g i) fi.intervalIntegrable fi.intervalIntegrable]
      --> ⊢ g (i + 1) * y1 (i + 1) * R (g (i + 1)) ^ 2 / 2 ≤ (∫ (x : ℝ) in 0..g i, f x) + ∫ (x : ℝ) in g i..g (i + 1), f x
      have ih := ih (by omega)
      --> ih : g i * y1 i * R (g i) ^ 2 / 2 ≤ ∫ (r : ℝ) in 0..g i, f r
      simp only [hs] at this
      --> this : g (i + 1) * (y0 i + (y1 (i + 1) - y0 i)) * R (g (i + 1)) ^ 2 / 2 - … ≤ ∫ (y : ℝ) in g i..g (i + 1), f y
      rcases hy i hi with e | e
      --> e : y0 i = y1 i
      · rw [e] at this; /-> this : g (i + 1) * (y1 i + (y1 (i + 1) - y1 i)) * R (g (i + 1)) ^ 2 / 2 - g i * (y1 i + s * (g i - g i)) * R (g i) ^ 2 / 2 ≤ ∫ (y : ℝ) in g i..g (i + 1), f y -/ linarith
      --> e : R (g i) = 0
      · rw [e] at this ih; /-> ih : g i * y1 i * 0 ^ 2 / 2 ≤ ∫ (r : ℝ) in 0..g i, f r;  this : … - g i * (y0 i + s * (g i - g i)) * 0 ^ 2 / 2 ≤ ∫ (y : ℝ) in g i..g (i + 1), f y -/ linarith
  change 0 ≤ ∫ r in Set.Ioi 0, f r
  rw [← intervalIntegral.integral_interval_add_Ioi (b := g m) fi.integrableOn fi.integrableOn]
  --> ⊢ 0 ≤ (∫ (x : ℝ) in 0..g m, f x) + ∫ (x : ℝ) in Set.Ioi (g m), f x ∂volume
  refine add_nonneg (le_trans (by positivity) (key m le_rfl)) (setIntegral_nonneg measurableSet_Ioi fun r hr => ?_)
  --> r : ℝ;  hr : r ∈ Set.Ioi (g m)  ⊢ 0 ≤ f r
  have := ht r hr
  --> this : 0 ≤ v r
  simp only [f]; /-> ⊢ 0 ≤ 1 * ((r ^ 2 * deriv R r ^ 2 + ↑l * (↑l + 1) * R r ^ 2) / 2) + r ^ 2 * v r * R r ^ 2 -/ positivity

theorem count {v : ℝ → ℝ} (hv : Continuous v) (c : Space) (hw : Weight fun x => v ‖x - c‖) (L : ℕ) (nn : ℕ → ℕ) (nd : ℕ → ℕ → ℝ) (h0 : nn L = 0)
    (h : ∀ l < L + 1, ∀ R, Test R → (∀ k < nn l, R (nd l k) = 0) → 0 ≤ radialEnergy (fun _ => 1) v l R) :
    FewBelow Trial (form₁ fun x => v ‖x - c‖) 0 (∑ l ∈ range L, (2 * l + 1) * nn l) := by
  apply fewBelow_trial hw
  --> ⊢ FewBelow Test (form₁ fun x => v ‖x - c‖) 0 (∑ l ∈ range L, (2 * l + 1) * nn l)
  refine IndexLE.of_conditions (isL2Form_form₁ hw).test.toIsSubspace ((range L).sigma fun l => Icc (-l : ℤ) l ×ˢ range (nn l))
    (fun a f => partialWave c a.1 a.2.1 f (nd a.1 a.2.2)) (fun a _ t f g hf hg => ?_) ?_ fun f hf hz => ?_
  --> a : (_ : ℕ) × ℤ × ℕ;  x✝ : a ∈ (range L).sigma fun l => Icc (-↑l) ↑l ×ˢ range (nn l);  t : ℝ
  --> f g : Space → ℝ;  hf : Test f;  hg : Test g
  --> ⊢ (fun f => partialWave c a.fst a.snd.1 f (nd a.fst a.snd.2)) (t • f + g) = t * (fun f => partialWave c a.fst a.snd.1 f (nd a.fst a.snd.2)) f + (fun f => partialWave c a.fst a.snd.1 f (nd a.fst a.snd.2)) g
  · have i (f : Space → ℝ) (hf : Test f) : Integrable (fun ω => solidHarmonic a.1 a.2.1 ω * f (c + nd a.1 a.2.2 • ω)) solidAngle := by
      have := hf.continuous
      --> this : Continuous f
      exact integrable_solidAngle (by fun_prop)
    simp only [partialWave]
    --> ⊢ ∫ (ω : Space), solidHarmonic a.fst a.snd.1 ω * (t • f + g) (c + nd a.fst a.snd.2 • ω) ∂solidAngle = t * ∫ (ω : Space), solidHarmonic a.fst a.snd.1 ω * f (c + nd a.fst a.snd.2 • ω) ∂solidAngle + ∫ (ω : Space), solidHarmonic a.fst a.snd.1 ω * g (c + nd a.fst a.snd.2 • ω) ∂solidAngle
    rw [← integral_const_mul, ← integral_add ((i f hf).const_mul t) (i g hg)]; congr 1; ext; simp; /-> ⊢ solidHarmonic a.fst a.snd.1 x✝ * (t * f (c + nd a.fst a.snd.2 • x✝) + g (c + nd a.fst a.snd.2 • x✝)) = t * (solidHarmonic a.fst a.snd.1 x✝ * f (c + nd a.fst a.snd.2 • x✝)) + solidHarmonic a.fst a.snd.1 x✝ * g (c + nd a.fst a.snd.2 • x✝) -/ ring
  --> ⊢ #((range L).sigma fun l => Icc (-↑l) ↑l ×ˢ range (nn l)) ≤ ∑ l ∈ range L, (2 * l + 1) * nn l
  · rw [card_sigma]; refine sum_le_sum fun l _ => ?_
    --> l : ℕ;  x✝ : l ∈ range L  ⊢ #(Icc (-↑l) ↑l ×ˢ range (nn l)) ≤ (2 * l + 1) * nn l
    rw [card_product, card_range, Int.card_Icc]; gcongr; /-> ⊢ (↑l + 1 - -↑l).toNat ≤ 2 * l + 1 -/ omega
  --> f : Space → ℝ;  hf : Test f
  --> hz : ∀ a ∈ (range L).sigma fun l => Icc (-↑l) ↑l ×ˢ range (nn l), partialWave c a.fst a.snd.1 f (nd a.fst a.snd.2) = 0
  --> ⊢ 0 ≤ form₁ (fun x => v ‖x - c‖) f f - 0 * ∫ (x : Space), f x ^ 2
  have := sum_radialEnergy_le (w := fun _ => 1) (v := v) c L hf (by simp) continuous_const.locallyIntegrable
    (Continuous.locallyIntegrable (by fun_prop)) measurable_const hv.measurable fun R hR => h L (by omega) R hR (by simp [h0])
  --> this : ∑ l ∈ range L, ∑ m ∈ Icc (-↑l) ↑l, radialEnergy (fun x => 1) v l (partialWave c l m f) ≤ ∫ (x : Space), 1 * (gradSq f x / 2) + v ‖x - c‖ * f x ^ 2
  refine le_trans (sum_nonneg fun l hl => sum_nonneg fun m hm => ?_) (this.trans_eq ?_)
  --> l : ℕ;  hl : l ∈ range L;  m : ℤ;  hm : m ∈ Icc (-↑l) ↑l
  --> ⊢ 0 ≤ radialEnergy (fun x => 1) v l (partialWave c l m f)
  · exact h l (by simp at hl; omega) _ (test_partialWave hf ..) fun k hk => hz ⟨l, m, k⟩ (mem_sigma.2 ⟨hl, mem_product.2 ⟨hm, mem_range.2 hk⟩⟩)
  --> ⊢ ∫ (x : Space), 1 * (gradSq f x / 2) + v ‖x - c‖ * f x ^ 2 = …
  · simp [form₁, gradSq, sq, sum_div]

theorem form_split {V} (hV : Tempered V) (u w : H) : form₁ V u.f w.f = kin.b u w + ip.b (fmul V hV u) w := by
  simp only [kin, ip_def, form₁_eq hV.weight u.tr w.tr, form₁_eq (V := fun _ => 0) (by fun_prop) u.tr w.tr]; /-> ⊢ ∑ k, (∫ (x : Space), pd (unit k) u.f x * pd (unit k) w.f x) / 2 + ∫ (x : Space), V x * (u.f x * w.f x) = (∑ k, (∫ (x : Space), pd (unit k) u.f x * pd (unit k) w.f x) / 2 + ∫ (x : Space), 0 * (u.f x * w.f x)) + ∫ (x : Space), ((fmul V hV) u).f x * w.f x -/ simp [mul_assoc]

theorem base {V} (hV : Weight V) {n} (h : FewBelow Trial (form₁ V) 0 n) {a : ℝ} (ha : 0 < a) (p z : ℕ → H)
    (hz : ∀ i < n, ∀ u : H, ip.b (z i) u = a * form₁ V (p i).f u.f)
    (neg : Numerics.psd n fun i j => -ip.b (z i) (p j) - if i = j then 1 else 0) (u : H) :
    0 ≤ a * form₁ V u.f u.f + ∑ i ∈ range n, ip.b (z i) u ^ 2 := by
  have := ((isL2Form_form₁ hV).toIsForm.mul a).finite_rank_le (n := n) (u := fun i => (p i).f) (d := fun _ => 1)
    (h.mono fun f hf => ⟨hf, fun h => mul_nonneg ha.le (by simpa using h)⟩) (fun _ _ => H.tr _) (by simp)
    (psd_congr neg fun i hi j _ => by rw [hz i hi]) u.f u.tr
  --> this : 0 ≤ a * form₁ V u.f u.f + ∑ i ∈ range n, (a * form₁ V (p i).f u.f) ^ 2 / 1
  refine this.trans_eq ?_; congr 1
  --> ⊢ ∑ i ∈ range n, (a * form₁ V (p i).f u.f) ^ 2 / 1 = ∑ i ∈ range n, ip.b (z i) u ^ 2
  exact sum_congr rfl fun i hi => by rw [hz i (mem_range.1 hi), div_one]
end NF
end
end

-- Module PI
section
namespace NF
open QM Finset Numerics
theorem mino_g {r₀ n} (c : ℝ) {a : ℝ} (h : 0 ≤ a) : Minorant r₀ n (fun x => c * Real.exp (-a * x ^ 2)) (gbelow c a n) := by
  unfold gbelow
  --> ⊢ Minorant r₀ n … fun r R k => if a = 0 then if k = 0 then c else 0 else if 0 < a then qm_below_gaussian c a n r R k else 0
  rcases h.eq_or_lt with rfl | h
  --> h : 0 ≤ 0
  --> ⊢ Minorant r₀ n (fun x => c * Real.exp (-0 * x ^ 2)) fun r R k => if 0 = 0 then if k = 0 then c else 0 else if 0 < 0 then qm_below_gaussian c 0 n r R k else 0
  · intro r R x _ _ _ _ _; /-> r R x : ℝ;  a✝⁴ : 0 ≤ r₀;  a✝³ : r₀ ≤ r;  a✝² : 0 < x;  a✝¹ : r ≤ x;  a✝ : r < R → x ≤ R  ⊢ ∑ k ∈ range (n + 1), (fun r R k => …) r R k * (if r < R then (x ^ 2 - r ^ 2) / (R ^ 2 - r ^ 2) else 0) ^ k ≤ (fun x => c * Real.exp (-0 * x ^ 2)) x -/ simp
  --> h : 0 < a
  · simpa [h, h.ne'] using minorant_gaussian (r₀ := r₀) (n := n) c h.le
theorem mino_if {r₀ n f P} (p : Prop) [Decidable p] (h : Minorant r₀ n f P) :
    Minorant r₀ n (fun x => if p then f x else 0) fun r R k => if p then P r R k else 0 := by
  by_cases e : p <;> simp only [e, if_true, if_false]
  · exact h
  · intro r R x _ _ _ _ _; simp
theorem memo {p : Prop} [Decidable p] {a b : ℝ} (h : p → a = b) : (if p then a else b) = b := by split_ifs with e <;> simp [*]
theorem zskip' (a b : ℝ) [Decidable (a = ((0 : ℕ) : ℝ))] : (if a = ((0 : ℕ) : ℝ) then ((0 : ℕ) : ℝ) else a * b) = a * b := by split_ifs <;> simp [*]
end NF
end

-- Module Dic_a
def Dic_a.Facts : Prop :=
  (((0 : ℕ) < (Numerics.«nV_a»)) ∧ (((Numerics.«vex_a» (0 : ℕ)) = (0 : ℝ)) ∧ (((0 : ℝ) < (Numerics.«delt_a»)) ∧ (∀ «c» : ℕ, «c» < (2 : ℕ) → ((0 : ℝ) < (Numerics.«kinc_a» «c»)))))) ∧
  (∀ «g» : ℕ, «g» < (Numerics.«nG_a») → (((Numerics.«gpol_a» «g») < (Numerics.«nYB»)) ∧ (((Numerics.«gzero_a» «g») < (Numerics.«nG_a»)) ∧ (((Numerics.«gtyp_a» (Numerics.«gzero_a» «g»)) = (0 : ℕ)) ∧ (((Numerics.«gpol_a» (Numerics.«gzero_a» «g»)) = (Numerics.«gpol_a» «g»)) ∧ ((Numerics.«gexp_a» (Numerics.«gzero_a» «g»)) = (Numerics.«gexp_a» «g»))))))) ∧
  True
section
noncomputable section
namespace NF.Sa
open QM Finset Numerics
set_option maxHeartbeats 1000000
theorem ep (e) : 0 < eex_a e := lt_max_of_lt_right (by norm_num)
theorem vp (t) : 0 ≤ vex_a t := abs_nonneg _
def Vw (w : ℕ) (x : Space) := ∑ t ∈ range nV_a, vco_a w t * gs (vex_a t) (ce (vcen_a t)) x
@[fun_prop] theorem Vte (w) : Tempered (Vw w) := Tempered.sum _ fun t _ => (Tempered.const _).mul (gs_te (vp t) _)
def Vm (w) := fmul (Vw w) (Vte w)
def P0 (i e : ℕ) := pg (ce (ecen_a e)) (Y i) (eex_a e)
theorem epos (e f t s) : 0 < eA_a e f + uA_a t s + (eB_a e f + uB_a t s) := by
  simp only [eA_a, eB_a, uA_a, uB_a]
  --> ⊢ 0 < onA (ecen_a e) (eex_a e) + onA (ecen_a f) (eex_a f) + (onA (vcen_a t) (vex_a t) + onA (vcen_a s) (vex_a s)) + (onB (ecen_a e) (eex_a e) + onB (ecen_a f) (eex_a f) + (onB (vcen_a t) (vex_a t) + onB (vcen_a s) (vex_a s)))
  linarith [on_add (ecen_a e) (eex_a e), on_add (ecen_a f) (eex_a f), on_add (vcen_a t) (vex_a t), on_add (vcen_a s) (vex_a s), ep e, ep f, vp t, vp s]
theorem Kget_eq (e f t s) : Kget_a e f t s = Kdir_a e f t s := memo fun h => by simp only [Ktab_a, h]
theorem Tfast_eq (e f w v k n) : Tfast_a e f w v k n = Tdir_a e f w v (2 * k) n := by
  simp only [Tfast_a, Tdir_a, mul_sum]
  --> ⊢ (∑ x ∈ range nV_a, ∑ i ∈ range (x + 1), (if ecen_a e = 0 then zd 1 0 else zd 0 1) ^ n / 2 ^ k * if unz_a w v x i = 0 then 0 else uco_a w v x i * Kget_a e f x i / (eS_a e f + uS_a x i) ^ (k + n) * far_a e f x i ^ n) = ∑ t ∈ range nV_a, ∑ s ∈ range (t + 1), uco_a w v t s * baseI (ecen_a e) (eA_a e f + uA_a t s) (eB_a e f + uB_a t s) (2 * k) n
  refine sum_congr rfl fun t _ => sum_congr rfl fun s _ => ?_
  --> t : ℕ;  x✝¹ : t ∈ range nV_a;  s : ℕ;  x✝ : s ∈ range (t + 1)
  --> ⊢ (… * if unz_a w v t s = 0 then 0 else uco_a w v t s * Kget_a e f t s / (eS_a e f + uS_a t s) ^ (k + n) * far_a e f t s ^ n) = …
  by_cases h : uco_a w v t s = 0; /-> h : uco_a w v t s = 0 -/ · simp [unz_a, h]
  --> h : ¬uco_a w v t s = 0
  have z : eS_a e f + uS_a t s = eA_a e f + uA_a t s + (eB_a e f + uB_a t s) := by simp only [eS_a, uS_a]; /-> ⊢ eA_a e f + eB_a e f + (uA_a t s + uB_a t s) = eA_a e f + uA_a t s + (eB_a e f + uB_a t s) -/ ring
  simp only [unz_a, Nat.cast_zero, h, if_false, one_ne_zero, Kget_eq, Kdir_a, baseI, pow_mul, sig_sq (epos e f t s), z, far_a, cent]
  generalize eA_a e f + uA_a t s = a; generalize eB_a e f + uB_a t s = b; generalize a + b = p
  --> a b p : ℝ
  --> ⊢ … * (uco_a w v t s * pref a b / p ^ (k + n) * (if ecen_a e = 0 then b else a) ^ n) = uco_a w v t s * (pref a b * (1 / (2 * p)) ^ k * (if ecen_a e = 0 then b * zd 1 0 / p else a * zd 0 1 / p) ^ n)
  split_ifs <;> simp only [div_pow, mul_pow] <;> (try push_cast) <;> ring
theorem Town_eq (p w k n) : Town_a p w k n = Tdir_a (tr1 p) (tr2 p) w (ecen_a (tr1 p) + 1) (2 * k) n := by
  have m (t q) : Mget_a p t q = Mdir_a (tr1 p) (tr2 p) t q := memo fun h => if_pos h
  simp only [Town_a, zskip, m]
  --> ⊢ (if ecen_a (tr1 p) = 0 then zd 1 0 else zd 0 1) ^ n / 2 ^ k * ∑ x ∈ range nV_a, vco_a w x * (far1_a (tr1 p) (tr2 p) x ^ n * Mdir_a (tr1 p) (tr2 p) x (k + n)) = …
  generalize tr1 p = e; generalize tr2 p = f
  --> e f : ℕ
  --> ⊢ (if ecen_a e = 0 then zd 1 0 else zd 0 1) ^ n / 2 ^ k * ∑ x ∈ range nV_a, vco_a w x * (far1_a e f x ^ n * Mdir_a e f x (k + n)) = Tdir_a e f w (ecen_a e + 1) (2 * k) n
  have a (t s) : uA_a t s = uA_a s t := add_comm _ _
  have b (t s) : uB_a t s = uB_a s t := add_comm _ _
  trans ∑ t ∈ range nV_a, ∑ s ∈ range nV_a, vco_a w t * vco_a (ecen_a e + 1) s * baseI (ecen_a e) (eA_a e f + uA_a t s) (eB_a e f + uB_a t s) (2 * k) n
  swap
  --> ⊢ ∑ t ∈ range nV_a, ∑ s ∈ range nV_a, vco_a w t * vco_a (ecen_a e + 1) s * baseI (ecen_a e) (eA_a e f + uA_a t s) (eB_a e f + uB_a t s) (2 * k) n = …
  · rw [sum_sym]; refine sum_congr rfl fun t _ => sum_congr rfl fun s _ => ?_
    --> t : ℕ;  x✝¹ : t ∈ range nV_a;  s : ℕ;  x✝ : s ∈ range (t + 1)
    --> ⊢ (if s = t then … else vco_a w t * vco_a (ecen_a e + 1) s * baseI (ecen_a e) (eA_a e f + uA_a t s) (eB_a e f + uB_a t s) (2 * k) n + vco_a w s * vco_a (ecen_a e + 1) t * baseI (ecen_a e) (eA_a e f + uA_a s t) (eB_a e f + uB_a s t) (2 * k) n) = uco_a w (ecen_a e + 1) t s * baseI (ecen_a e) (eA_a e f + uA_a t s) (eB_a e f + uB_a t s) (2 * k) n
    rw [uco_a, a s t, b s t]; /-> ⊢ (if s = t then … else … + vco_a w s * vco_a (ecen_a e + 1) t * …) = (if s = t then vco_a w t * vco_a (ecen_a e + 1) s else vco_a w t * vco_a (ecen_a e + 1) s + vco_a w s * vco_a (ecen_a e + 1) t) * baseI (ecen_a e) (eA_a e f + uA_a t s) (eB_a e f + uB_a t s) (2 * k) n -/ split_ifs <;> ring
  --> ⊢ … = ∑ t ∈ range nV_a, ∑ s ∈ range nV_a, vco_a w t * vco_a (ecen_a e + 1) s * baseI (ecen_a e) (eA_a e f + uA_a t s) (eB_a e f + uB_a t s) (2 * k) n
  simp only [Mdir_a, mul_sum]
  --> ⊢ ∑ x ∈ range nV_a, ∑ i ∈ range nV_a, … * (vco_a w x * (far1_a e f x ^ n * if vcen_a i = ecen_a e then vcd_a i * Kget_a e f (max x i) (min x i) / (eS_a e f + uS_a x i) ^ (k + n) else 0)) = …
  refine sum_congr rfl fun t _ => sum_congr rfl fun s _ => ?_
  --> t : ℕ;  x✝¹ : t ∈ range nV_a;  s : ℕ;  x✝ : s ∈ range nV_a
  --> ⊢ … * (vco_a w t * (far1_a e f t ^ n * if vcen_a s = ecen_a e then vcd_a s * Kget_a e f (max t s) (min t s) / (eS_a e f + uS_a t s) ^ (k + n) else 0)) = …
  rw [vco_a.eq_1 (_ + 1)]; simp only [Nat.add_sub_cancel, Nat.succ_ne_zero, if_false]
  --> ⊢ … = (vco_a w t * if vcen_a s = ecen_a e then vcd_a s else 0) * …
  by_cases h : vcen_a s = ecen_a e; swap; /-> h : ¬vcen_a s = ecen_a e -/ · simp [h]
  --> h : vcen_a s = ecen_a e
  have z : eS_a e f + uS_a t s = eA_a e f + uA_a t s + (eB_a e f + uB_a t s) := by simp only [eS_a, uS_a]; ring
  have y : Kdir_a e f (max t s) (min t s) = Kdir_a e f t s := by rcases le_total t s with l | l <;> simp [l, Kdir_a, a s t, b s t]
  have x : far1_a e f t = far_a e f t s := by unfold far1_a far_a uA_a uB_a; /-> ⊢ (if ecen_a e = 0 then eB_a e f + onB (vcen_a t) (vex_a t) else eA_a e f + onA (vcen_a t) (vex_a t)) = if ecen_a e = 0 then eB_a e f + (onB (vcen_a t) (vex_a t) + onB (vcen_a s) (vex_a s)) else eA_a e f + (onA (vcen_a t) (vex_a t) + onA (vcen_a s) (vex_a s)) -/ split_ifs with c <;> simp [h, c, onA, onB]
  simp only [h, if_true, Kget_eq, y, x]
  --> ⊢ … * (vco_a w t * (far_a e f t s ^ n * (vcd_a s * Kdir_a e f t s / (eS_a e f + uS_a t s) ^ (k + n)))) = vco_a w t * vcd_a s * …
  simp only [Kdir_a, baseI, pow_mul, sig_sq (epos e f t s), z, far_a, cent]
  generalize eA_a e f + uA_a t s = a; generalize eB_a e f + uB_a t s = b; generalize a + b = p
  --> m : ∀ (t q : ℕ), Mget_a p✝ t q = Mdir_a (tr1 p✝) (tr2 p✝) t q;  a b p : ℝ
  --> ⊢ … * (vco_a w t * ((if ecen_a e = 0 then b else a) ^ n * (vcd_a s * pref a b / p ^ (k + n)))) = vco_a w t * vcd_a s * (pref a b * (1 / (2 * p)) ^ k * (if ecen_a e = 0 then b * zd 1 0 / p else a * zd 0 1 / p) ^ n)
  split_ifs <;> simp only [div_pow, mul_pow] <;> (try push_cast) <;> ring
theorem Tbest_eq (p w v k n) : Tbest_a p w v k n = Tdir_a (tr1 p) (tr2 p) w v (2 * k) n := by
  unfold Tbest_a; split_ifs with a b
  --> a : v = ecen_a (tr1 p) + 1  ⊢ Town_a p w k n = Tdir_a (tr1 p) (tr2 p) w v (2 * k) n
  · rw [Town_eq, a]
  --> a : ¬v = ecen_a (tr1 p) + 1;  b : w = ecen_a (tr1 p) + 1
  --> ⊢ Town_a p v k n = Tdir_a (tr1 p) (tr2 p) w v (2 * k) n
  · rw [Town_eq, ← b]; unfold Tdir_a uco_a; sc; sc; split_ifs with h
    --> x✝² : x✝³ ∈ range nV_a;  x✝ : x✝¹ ∈ range (x✝³ + 1);  h : x✝¹ = x✝³
    --> ⊢ vco_a v x✝³ * vco_a w x✝¹ * baseI (ecen_a (tr1 p)) (eA_a (tr1 p) (tr2 p) + uA_a x✝³ x✝¹) (eB_a (tr1 p) (tr2 p) + uB_a x✝³ x✝¹) (2 * k) n = vco_a w x✝³ * vco_a v x✝¹ * baseI (ecen_a (tr1 p)) (eA_a (tr1 p) (tr2 p) + uA_a x✝³ x✝¹) (eB_a (tr1 p) (tr2 p) + uB_a x✝³ x✝¹) (2 * k) n
    · rw [h]; /-> ⊢ vco_a v x✝³ * vco_a w x✝³ * baseI (ecen_a (tr1 p)) (eA_a (tr1 p) (tr2 p) + uA_a x✝³ x✝³) (eB_a (tr1 p) (tr2 p) + uB_a x✝³ x✝³) (2 * k) n = vco_a w x✝³ * vco_a v x✝³ * baseI (ecen_a (tr1 p)) (eA_a (tr1 p) (tr2 p) + uA_a x✝³ x✝³) (eB_a (tr1 p) (tr2 p) + uB_a x✝³ x✝³) (2 * k) n -/ ring
    --> x✝² : x✝³ ∈ range nV_a;  x✝ : x✝¹ ∈ range (x✝³ + 1);  h : ¬x✝¹ = x✝³
    --> ⊢ (vco_a v x✝³ * vco_a w x✝¹ + vco_a v x✝¹ * vco_a w x✝³) * baseI (ecen_a (tr1 p)) (eA_a (tr1 p) (tr2 p) + uA_a x✝³ x✝¹) (eB_a (tr1 p) (tr2 p) + uB_a x✝³ x✝¹) (2 * k) n = (vco_a w x✝³ * vco_a v x✝¹ + vco_a w x✝¹ * vco_a v x✝³) * baseI (ecen_a (tr1 p)) (eA_a (tr1 p) (tr2 p) + uA_a x✝³ x✝¹) (eB_a (tr1 p) (tr2 p) + uB_a x✝³ x✝¹) (2 * k) n
    · ring
  --> a : ¬v = ecen_a (tr1 p) + 1;  b : ¬w = ecen_a (tr1 p) + 1
  --> ⊢ Tfast_a (tr1 p) (tr2 p) w v k n = Tdir_a (tr1 p) (tr2 p) w v (2 * k) n
  · exact Tfast_eq ..
theorem Tget_eq (e f w v k n) : Tget_a e f w v k n = Tdir_a e f w v k n := memo fun h => by simp only [Ttab_a, Tbest_eq, h, if_true]
theorem Jget_eq (e f w v k n) : Jget_a e f w v k n = Jdir_a e f w v k n := memo fun h => by simp only [Jtab_a, h, if_true]
theorem Pr_lin (w i e v j f) : ip.b (Vm w (P0 i e)) (Vm v (P0 j f)) = lin2 i (ecen_a e) j (ecen_a f) (Tdir_a e f w v) := by
  have h (x) : (Vm w (P0 i e)).f x * (Vm v (P0 j f)).f x = ∑ t ∈ range nV_a, ∑ s ∈ range (t + 1), uco_a w v t s *
      (ev (ce (ecen_a e)) x (Y i) * ev (ce (ecen_a f)) x (Y j) * (gs (eA_a e f + uA_a t s) (ce 0) x * gs (eB_a e f + uB_a t s) (ce 1) x)) := by
    simp only [Vm, P0, f_fmul, f_pg (ep _)]
    --> ⊢ Vw w x * ((ev (ce (ecen_a e)) x) (Y i) * gs (eex_a e) (ce (ecen_a e)) x) * (Vw v x * ((ev (ce (ecen_a f)) x) (Y j) * gs (eex_a f) (ce (ecen_a f)) x)) = …
    rw [mul_mul_mul_comm, Vw, Vw, sum_mul_sum, sum_sym]; simp only [sum_mul]; sc; sc
    --> x✝² : x✝³ ∈ range nV_a;  x✝ : x✝¹ ∈ range (x✝³ + 1)  ⊢ (long)
    simp only [uco_a, eA_a, eB_a, uA_a, uB_a, gs_add, gs_on (ecen_a _), gs_on (vcen_a _)]
    split_ifs <;> ring
  have I (t s) := (two_int (epos e f t s) i (ecen_a e) j (ecen_a f)).const_mul (uco_a w v t s)
  --> I : ∀ (t s : ℕ), Integrable (fun x => uco_a w v t s * ((ev (ce (ecen_a e)) x) (Y i) * (ev (ce (ecen_a f)) x) (Y j) * (gs (eA_a e f + uA_a t s) (ce 0) x * gs (eB_a e f + uB_a t s) (ce 1) x))) volume
  simp only [ip_def, h]
  --> ⊢ ∫ (x : Space), ∑ t ∈ range nV_a, ∑ s ∈ range (t + 1), uco_a w v t s * ((ev (ce (ecen_a e)) x) (Y i) * (ev (ce (ecen_a f)) x) (Y j) * (gs (eA_a e f + uA_a t s) (ce 0) x * gs (eB_a e f + uB_a t s) (ce 1) x)) = …
  rw [integral_finsetSum _ fun t _ => integrable_finsetSum _ fun s _ => I t s]
  --> ⊢ ∑ i_1 ∈ range nV_a, ∫ (a : Space), ∑ i_2 ∈ range (i_1 + 1), uco_a w v i_1 i_2 * ((ev (ce (ecen_a e)) a) (Y i) * (ev (ce (ecen_a f)) a) (Y j) * (gs (eA_a e f + uA_a i_1 i_2) (ce 0) a * gs (eB_a e f + uB_a i_1 i_2) (ce 1) a)) = …
  have := lin2_sum i (ecen_a e) j (ecen_a f) (range nV_a) (fun _ => 1)
  --> this : ∀ (T : ℕ → ℕ → ℕ → ℝ), (lin2 i (ecen_a e) j (ecen_a f) fun k n => ∑ t ∈ range nV_a, 1 * T t k n) = ∑ t ∈ range nV_a, 1 * lin2 i (ecen_a e) j (ecen_a f) (T t)
  simp only [one_mul] at this
  --> this : ∀ (T : ℕ → ℕ → ℕ → ℝ), (lin2 i (ecen_a e) j (ecen_a f) fun k n => ∑ x ∈ range nV_a, T x k n) = ∑ x ∈ range nV_a, lin2 i (ecen_a e) j (ecen_a f) (T x)
  unfold Tdir_a; rw [this]; sc
  --> x✝ : x✝¹ ∈ range nV_a
  --> ⊢ ∫ (a : Space), ∑ i_1 ∈ range (x✝¹ + 1), uco_a w v x✝¹ i_1 * (… * (gs (eA_a e f + uA_a x✝¹ i_1) (ce 0) a * gs (eB_a e f + uB_a x✝¹ i_1) (ce 1) a)) = lin2 i (ecen_a e) j (ecen_a f) fun k n => ∑ s ∈ range (x✝¹ + 1), uco_a w v x✝¹ s * baseI (ecen_a e) (eA_a e f + uA_a x✝¹ s) (eB_a e f + uB_a x✝¹ s) k n
  rw [integral_finsetSum _ fun s _ => I _ s, lin2_sum]; sc
  --> x✝² : x✝³ ∈ range nV_a;  x✝ : x✝¹ ∈ range (x✝³ + 1)
  --> ⊢ ∫ (a : Space), uco_a w v x✝³ x✝¹ * (… * (gs (eA_a e f + uA_a x✝³ x✝¹) (ce 0) a * gs (eB_a e f + uB_a x✝³ x✝¹) (ce 1) a)) = uco_a w v x✝³ x✝¹ * lin2 i (ecen_a e) j (ecen_a f) (baseI (ecen_a e) (eA_a e f + uA_a x✝³ x✝¹) (eB_a e f + uB_a x✝³ x✝¹))
  rw [integral_const_mul, two (epos ..)]
theorem Pord_eq (w i e v j f) : Pord_a w i e v j f = ip.b (Vm w (P0 i e)) (Vm v (P0 j f)) := by
  trans ip.b (Vm (max w v) (P0 i e)) (Vm (min w v) (P0 j f))
  --> ⊢ Pord_a w i e v j f = ip.b ((Vm (max w v)) (P0 i e)) ((Vm (min w v)) (P0 j f))
  · simp only [Pr_lin, lin2, Pord_a, zskip, Jget_eq, Jdir_a, Tget_eq]
  --> ⊢ ip.b ((Vm (max w v)) (P0 i e)) ((Vm (min w v)) (P0 j f)) = ip.b ((Vm w) (P0 i e)) ((Vm v) (P0 j f))
  rcases le_total v w with h | h
  --> h : v ≤ w
  · simp [h]
  --> h : w ≤ v
  · simp only [ip_def, Vm, f_fmul, max_eq_right h, min_eq_left h]; congr 1; ext; /-> x✝ : Space  ⊢ Vw v x✝ * (P0 i e).f x✝ * (Vw w x✝ * (P0 j f).f x✝) = Vw w x✝ * (P0 i e).f x✝ * (Vw v x✝ * (P0 j f).f x✝) -/ ring
theorem Pget_eq (w i e v j f) : Pget_a w i e v j f = ip.b (Vm w (P0 i e)) (Vm v (P0 j f)) := by
  simp only [Pget_a, Pord_eq, ip.comm (Vm v _), ite_self]
def D (g : ℕ) : H := ∑ r ∈ range 4, dco_a g r • Vm (r % 3) (P0 (dpol_a g r) (gexp_a g))
theorem Gdir_eq (g h) : Gdir_a g h = ip.b (D g) (D h) := by simp only [Gdir_a, zskip, Pget_eq, D, ip.ex']
theorem Gget_eq (g h) : Gget_a g h = ip.b (D g) (D h) := by
  have k (g h) (l : h ≤ g) : Gord_a g h = Gdir_a g h := memo fun e => by simp only [Gtab_a, e, l, if_true]
  unfold Gget_a; split_ifs with l
  --> l : h ≤ g  ⊢ Gord_a g h = ip.b (D g) (D h)
  · rw [k _ _ l, Gdir_eq]
  --> l : ¬h ≤ g  ⊢ Gord_a h g = ip.b (D g) (D h)
  · rw [k _ _ (by omega), Gdir_eq, ip.comm]
def Cl (c : ℕ) : Submodule ℝ H := .span ℝ {u | ∃ w i e, i < nP ∧ pcl i = c ∧ u = Vm w (P0 i e)}
def Q (t : ℕ) : Bil H where
  b u v := okin_a t * kin.b u v + ∑ w ∈ range 3, owt_a t w * ip.b (Vm w u) v
  comm u v := by rw [kin.comm]; /-> ⊢ okin_a t * kin.b v u + ∑ w ∈ range 3, owt_a t w * ip.b ((Vm w) u) v = okin_a t * kin.b v u + ∑ w ∈ range 3, owt_a t w * ip.b ((Vm w) v) u -/ simp only [ip_def, Vm, f_fmul, mul_right_comm _ (u.f _)]
  addl u v w := by simp only [map_add, Bil.addl, mul_add, sum_add_distrib]; /-> ⊢ okin_a t * kin.b u w + okin_a t * kin.b v w + (∑ x ∈ range 3, owt_a t x * ip.b ((Vm x) u) w + ∑ x ∈ range 3, owt_a t x * ip.b ((Vm x) v) w) = okin_a t * kin.b u w + ∑ x ∈ range 3, owt_a t x * ip.b ((Vm x) u) w + (okin_a t * kin.b v w + ∑ x ∈ range 3, owt_a t x * ip.b ((Vm x) v) w) -/ ring
  smull c u w := by simp only [map_smul, Bil.smull, sum_range_succ, sum_range_zero]; /-> ⊢ okin_a t * (c * kin.b u w) + (0 + owt_a t 0 * (c * ip.b ((Vm 0) u) w) + owt_a t 1 * (c * ip.b ((Vm 1) u) w) + owt_a t 2 * (c * ip.b ((Vm 2) u) w)) = c * (okin_a t * kin.b u w + (0 + owt_a t 0 * ip.b ((Vm 0) u) w + owt_a t 1 * ip.b ((Vm 1) u) w + owt_a t 2 * ip.b ((Vm 2) u) w)) -/ ring
variable (FP : Poly.Facts) (FD : Dic_a.Facts)
include FP in
theorem orth {c d u v} (h : c ≠ d) (hu : u ∈ Cl c) (hv : v ∈ Cl d) : ip.b u v = 0 := by
  refine (Submodule.span_le (p := LinearMap.ker (ip.lin v))).2 ?_ hu
  --> ⊢ {u | ∃ w i e, i < nP ∧ pcl i = c ∧ u = (Vm w) (P0 i e)} ⊆ ↑(ip.lin v).ker
  rintro _ ⟨w, i, e, hi, rfl, rfl⟩
  --> w i e : ℕ;  hi : i < nP;  h : pcl i ≠ d;  hu : u ∈ Cl (pcl i)  ⊢ (Vm w) (P0 i e) ∈ ↑(ip.lin v).ker
  change ip.b _ v = 0; rw [ip.comm]
  --> ⊢ ip.b v ((Vm w) (P0 i e)) = 0
  refine (Submodule.span_le (p := LinearMap.ker (ip.lin _))).2 ?_ hv
  --> ⊢ {u | ∃ w i e, i < nP ∧ pcl i = d ∧ u = (Vm w) (P0 i e)} ⊆ ↑(ip.lin ((Vm w) (P0 i e))).ker
  rintro _ ⟨w', j, f, hj, rfl, rfl⟩
  --> w' j f : ℕ;  hj : j < nP;  hv : v ∈ Cl (pcl j);  h : pcl i ≠ pcl j
  --> ⊢ (Vm w') (P0 j f) ∈ ↑(ip.lin ((Vm w) (P0 i e))).ker
  exact (Pr_lin ..).trans (lin2_cl FP hj hi h.symm ..)
include FD
theorem Vm0 (u) : Vm 0 u = u := by ext; /-> x✝ : Space  ⊢ ((Vm 0) u).f x✝ = u.f x✝ -/ simp [Vm, Vw, vco_a, FD.1.1, FD.1.2.1]
theorem D0 {g} (h : gtyp_a g = 0) : D g = P0 (gpol_a g) (gexp_a g) := by
  simp [D, sum_range_succ, dco_a, h, okin_a, owt_a, dpol_a, Vm0 FD]
include FP
theorem D_cl {g} (h : g < nG_a) : D g ∈ Cl (pcl (gpol_a g)) := by
  obtain ⟨a, b, c, -⟩ := FP.2.2.1 _ (FD.2.1 g h).1
  --> a : gpol_a g < nY;  b : nY + gpol_a g < nP;  c : pcl (nY + gpol_a g) = pcl (gpol_a g)
  refine sum_mem fun r _ => Submodule.smul_mem _ _ (Submodule.subset_span ⟨_, _, _, ?_, ?_, rfl⟩) <;> unfold dpol_a <;> split_ifs <;> omega
theorem D_Q {g} (h : g < nG_a) (u) : ip.b (D g) u = (Q (gtyp_a g)).b (D (gzero_a g)) u := by
  obtain ⟨a, -, b, c, d⟩ := FD.2.1 g h
  --> a : gpol_a g < nYB;  b : gtyp_a (gzero_a g) = 0;  c : gpol_a (gzero_a g) = gpol_a g
  --> d : gexp_a (gzero_a g) = gexp_a g
  rw [D0 FD b, c, d]; simp only [Q, P0]
  --> ⊢ ip.b (D g) u = okin_a (gtyp_a g) * kin.b (pg (ce (ecen_a (gexp_a g))) (Y (gpol_a g)) (eex_a (gexp_a g))) u + ∑ w ∈ range 3, owt_a (gtyp_a g) w * ip.b ((Vm w) (pg (ce (ecen_a (gexp_a g))) (Y (gpol_a g)) (eex_a (gexp_a g)))) u
  rw [kin_pg (P := Y _) (dp_hom _ _) (Y_harm FP (FP.2.2.1 _ a).1) (ep _)]
  --> ⊢ ip.b (D g) u = okin_a (gtyp_a g) * ip.b ((eex_a (gexp_a g) * (2 * ↑(pdeg (gpol_a g)) + 3)) • pg (ce (ecen_a (gexp_a g))) (Y (gpol_a g)) (eex_a (gexp_a g)) - (2 * eex_a (gexp_a g) * eex_a (gexp_a g)) • pg (ce (ecen_a (gexp_a g))) (r2 * Y (gpol_a g)) (eex_a (gexp_a g))) u + …
  simp only [D, ip.suml, ip.smull, ip.subl]
  --> ⊢ ∑ x ∈ range 4, dco_a g x * ip.b ((Vm (x % 3)) (P0 (dpol_a g x) (gexp_a g))) u = okin_a (gtyp_a g) * (eex_a (gexp_a g) * (2 * ↑(pdeg (gpol_a g)) + 3) * ip.b … u - 2 * eex_a (gexp_a g) * eex_a (gexp_a g) * ip.b (pg (ce (ecen_a (gexp_a g))) (r2 * Y (gpol_a g)) (eex_a (gexp_a g))) u) + ∑ w ∈ range 3, owt_a (gtyp_a g) w * ip.b ((Vm w) (pg (ce (ecen_a (gexp_a g))) (Y (gpol_a g)) (eex_a (gexp_a g)))) u
  simp [sum_range_succ, dco_a, dpol_a, Vm0 FD, P0, Y_r2 FP a]; ring
end NF.Sa
end
end

-- Module Fun_a
def Fun_a.Facts : Prop :=
  (∀ «p» : ℕ, «p» < (Numerics.«nT_a») → (((Numerics.«fcl_a» «p») < (Numerics.«nC_a»)) ∧ (((Numerics.«fpos_a» «p») < (Numerics.«fnum_a» (Numerics.«fcl_a» «p»))) ∧ (((Numerics.«fmem_a» (Numerics.«fcl_a» «p») (Numerics.«fpos_a» «p»)) = «p») ∧ (∀ «t» : ℕ, «t» < … (the rest restates the numerics in Lean)
section
noncomputable section
namespace NF.Sa
open QM Finset Numerics
set_option maxHeartbeats 1000000
def F (p : ℕ) : H := ∑ t ∈ range (flen_a (fsh_a p)), fco_a (fsh_a p) t • D (fdic_a p t)
theorem FG_eq (p g) : FGget_a p g = ip.b (F p) (D g) :=
  (memo fun h => by simp only [FGtab_a, h, if_true]).trans (by simp only [FGdir_a, F, ip.suml, ip.smull, Gget_eq])
theorem FFg_eq (p q) : FFget_a p q = ip.b (F p) (F q) :=
  (memo fun h => by simp only [FFtab_a, h]).trans (by rw [F.eq_1 q]; /-> ⊢ FFdir_a p q = ip.b (F p) (∑ t ∈ range (flen_a (fsh_a q)), fco_a (fsh_a q) t • D (fdic_a q t)) -/ simp only [FFdir_a, ip.sumr, ip.smulr, FG_eq])
def vr (c : ℕ) (r : ℝ) := ∑ t ∈ range nV_a, if vcen_a t = c then vcd_a t * Real.exp (-vex_a t * r ^ 2) else 0
theorem Vw_vr (c x) : Vw (c + 1) x = vr c ‖x - ce c‖ := by
  unfold Vw vr; sc; simp only [vco_a, Nat.add_sub_cancel, Nat.succ_ne_zero, if_false]; /-> x✝ : x✝¹ ∈ range nV_a  ⊢ (if vcen_a x✝¹ = c then vcd_a x✝¹ else 0) * gs (vex_a x✝¹) (ce (vcen_a x✝¹)) x = if vcen_a x✝¹ = c then vcd_a x✝¹ * Real.exp (-vex_a x✝¹ * ‖x - ce c‖ ^ 2) else 0 -/ split_ifs with h <;> simp [gs, h]
theorem vlow_le {c r R x} (k : 0 < kinc_a c) (h : 0 ≤ r) (a : r < x) (b : R = 0 ∨ x ≤ R) : vlow_a c r R ≤ vr c x / kinc_a c := by
  refine div_le_div_of_nonneg_right ?_ k.le
  --> ⊢ vcell_a c r R 0 + ∑ k ∈ range 3, min 0 (vcell_a c r R (k + 1)) ≤ vr c x
  refine Minorant.le (g := fun i => if i = 0 then r else R) (m := 1) (n := 3) (f := vr c)
    (Minorant.sum fun t _ => mino_if (vcen_a t = c) (mino_g (vcd_a t) (vp t))) ?_ one_pos h (by linarith) a.le b
  --> ⊢ ∀ i < 1, … ≤ (∑ j ∈ range nV_a, if vcen_a j = c then gbelow (vcd_a j) (vex_a j) 3 (if i = 0 then r else R) (if i + 1 = 0 then r else R) 0 else 0) + ∑ k ∈ range 3, min 0 (∑ j ∈ range nV_a, if vcen_a j = c then gbelow (vcd_a j) (vex_a j) 3 (if i = 0 then r else R) (if i + 1 = 0 then r else R) (k + 1) else 0)
  simp [vcell_a]
def ww (p : ℕ) : H := ∑ j ∈ range (bnum_a (fcl_a p)), Wc_a p j • D (gzero_a (bmem_a (fcl_a p) j))
def zz (p : ℕ) : H := ∑ j ∈ range (bnum_a (fcl_a p)), Wc_a p j • D (bmem_a (fcl_a p) j)
def ll (p : ℕ) : H := ∑ k ∈ range (fnum_a (fcl_a p)), Lc_a p k • F (fmem_a (fcl_a p) k)
variable (FP : Poly.Facts) (FD : Dic_a.Facts) (FU : Fun_a.Facts)
include FP FD FU
theorem F_cl {p} (h : p < nT_a) : F p ∈ Cl (fcl_a p) := sum_mem fun t ht => Submodule.smul_mem _ _ (by
  --> ⊢ D (fdic_a p t) ∈ Cl (fcl_a p)
  obtain ⟨a, b⟩ := (FU.1 p h).2.2.2 t (mem_range.1 ht)
  --> a : fdic_a p t < nG_a;  b : gpol_a (fdic_a p t) = fpol_a p
  rw [fcl_a, ← b]; /-> ⊢ D (fdic_a p t) ∈ Cl (pcl (gpol_a (fdic_a p t))) -/ exact D_cl FP FD a)
theorem FF_eq {p q} (h : p < nT_a) (k : q < nT_a) : FF_a p q = ip.b (F p) (F q) := by
  unfold FF_a; split_ifs with e
  --> e : fcl_a p = fcl_a q  ⊢ FFget_a p q = ip.b (F p) (F q)
  · exact FFg_eq ..
  --> e : ¬fcl_a p = fcl_a q  ⊢ 0 = ip.b (F p) (F q)
  · simp [orth FP e (F_cl FP FD FU h) (F_cl FP FD FU k)]
theorem wzl {p} (h : p < nT_a) : ww p ∈ Cl (fcl_a p) ∧ zz p ∈ Cl (fcl_a p) ∧ ll p ∈ Cl (fcl_a p) := by
  have hc := (FU.1 p h).1
  --> hc : fcl_a p < nC_a
  refine ⟨?_, ?_, ?_⟩ <;> refine sum_mem fun j hj => Submodule.smul_mem _ _ ?_ <;> rw [mem_range] at hj
  --> j : ℕ;  hj : j < bnum_a (fcl_a p)  ⊢ D (gzero_a (bmem_a (fcl_a p) j)) ∈ Cl (fcl_a p)
  · obtain ⟨a, -, b⟩ := FU.2.2.1 _ hc j hj
    --> a : bmem_a (fcl_a p) j < nG_a;  b : pcl (gpol_a (bmem_a (fcl_a p) j)) = fcl_a p
    simpa only [(FD.2.1 _ a).2.2.2.1, b] using D_cl FP FD (FD.2.1 _ a).2.1
  --> j : ℕ;  hj : j < bnum_a (fcl_a p)  ⊢ D (bmem_a (fcl_a p) j) ∈ Cl (fcl_a p)
  · obtain ⟨a, -, b⟩ := FU.2.2.1 _ hc j hj
    --> a : bmem_a (fcl_a p) j < nG_a;  b : pcl (gpol_a (bmem_a (fcl_a p) j)) = fcl_a p
    simpa only [b] using D_cl FP FD a
  --> j : ℕ;  hj : j < fnum_a (fcl_a p)  ⊢ F (fmem_a (fcl_a p) j) ∈ Cl (fcl_a p)
  · obtain ⟨a, b, -⟩ := FU.2.1 _ hc j hj
    --> a : fmem_a (fcl_a p) j < nT_a;  b : fcl_a (fmem_a (fcl_a p) j) = fcl_a p
    simpa only [b] using F_cl FP FD FU a
theorem K0_eq {p q} (h : p < nT_a) (k : q < nT_a) : K0_a p q = ip.b (zz p - (2:ℝ) • ll p) (ww q) - ip.b (zz p - ll p) (zz q - ll q) / delt_a := by
  obtain ⟨-, a, b⟩ := wzl FP FD FU h
  --> a : zz p ∈ Cl (fcl_a p);  b : ll p ∈ Cl (fcl_a p)
  obtain ⟨c, d, f⟩ := wzl FP FD FU k
  --> c : ww q ∈ Cl (fcl_a q);  d : zz q ∈ Cl (fcl_a q);  f : ll q ∈ Cl (fcl_a q)
  unfold K0_a; split_ifs with e
  --> e : fcl_a p = fcl_a q
  --> ⊢ ∑ j ∈ range (bnum_a (fcl_a p)), Wc_a q j * R1tab_a p j + (∑ k ∈ range (fnum_a (fcl_a p)), if Lc_a q k = 0 then 0 else Lc_a q k * R2tab_a p k) / delt_a = …
  · have r (j) (hj : j < bnum_a (fcl_a p)) : R1dir_a (fcl_a p) (fpos_a p) j = ip.b (zz p - (2 : ℝ) • ll p) (D (gzero_a (bmem_a (fcl_a p) j))) - ip.b (zz p - ll p) (D (bmem_a (fcl_a p) j)) / delt_a := by
      simp only [R1dir_a, zskip, ip.subl, ip.smull]
      --> ⊢ ∑ i ∈ range (bnum_a (fcl_a p)), Wtab_a ((fcl_a p + 1) / 2) (fpos_a p) i * A1_a (fcl_a p) j i - ∑ x ∈ range (fnum_a (fcl_a p)), Ld_a ((fcl_a p + 1) / 2) (fpos_a p) x * A2_a (fcl_a p) j x = ip.b (zz p) (D (gzero_a (bmem_a (fcl_a p) j))) - 2 * ip.b (ll p) (D (gzero_a (bmem_a (fcl_a p) j))) - (ip.b (zz p) (D (bmem_a (fcl_a p) j)) - ip.b (ll p) (D (bmem_a (fcl_a p) j))) / delt_a
      rw [sub_div, sub_sub_sub_comm]
      --> ⊢ … = … - … / delt_a - (2 * ip.b (ll p) (D (gzero_a (bmem_a (fcl_a p) j))) - … / delt_a)
      simp only [zz, ll, ip.suml, ip.smull, mul_sum, sum_div, ← sum_sub_distrib]
      --> ⊢ … = ∑ x ∈ range (bnum_a (fcl_a p)), (Wc_a p x * ip.b (D (bmem_a (fcl_a p) x)) (D (gzero_a (bmem_a (fcl_a p) j))) - Wc_a p x * ip.b (D (bmem_a (fcl_a p) x)) (D (bmem_a (fcl_a p) j)) / delt_a) - ∑ x ∈ range (fnum_a (fcl_a p)), (2 * (Lc_a p x * ip.b (F (fmem_a (fcl_a p) x)) (D (gzero_a (bmem_a (fcl_a p) j)))) - Lc_a p x * ip.b (F (fmem_a (fcl_a p) x)) (D (bmem_a (fcl_a p) j)) / delt_a)
      refine congrArg₂ _ ?_ ?_ <;> refine sum_congr rfl fun i hi => ?_ <;>
        simp only [A1_a, A2_a, hj, mem_range.1 hi, and_self, if_true, Gget_eq, FG_eq, Wc_a, Lc_a] <;> ring
    rw [ip.subr, sub_div, ← sub_add, ww, zz.eq_1 q, ll.eq_1 q, ← e]
    --> ⊢ … = ip.b (zz p - 2 • ll p) (∑ j ∈ range (bnum_a (fcl_a p)), Wc_a q j • D (gzero_a (bmem_a (fcl_a p) j))) - ip.b (zz p - ll p) (∑ j ∈ range (bnum_a (fcl_a p)), Wc_a q j • D (bmem_a (fcl_a p) j)) / delt_a + ip.b (zz p - ll p) (∑ k ∈ range (fnum_a (fcl_a p)), Lc_a q k • F (fmem_a (fcl_a p) k)) / delt_a
    simp only [ip.sumr, ip.smulr, zskip]
    --> ⊢ … + (∑ x ∈ range (fnum_a (fcl_a p)), Lc_a q x * R2tab_a p x) / delt_a = ∑ x ∈ range (bnum_a (fcl_a p)), Wc_a q x * ip.b (zz p - 2 • ll p) (D (gzero_a (bmem_a (fcl_a p) x))) - (∑ x ∈ range (bnum_a (fcl_a p)), Wc_a q x * ip.b (zz p - ll p) (D (bmem_a (fcl_a p) x))) / delt_a + (∑ x ∈ range (fnum_a (fcl_a p)), Lc_a q x * ip.b (zz p - ll p) (F (fmem_a (fcl_a p) x))) / delt_a
    congr 1
    --> ⊢ ∑ j ∈ range (bnum_a (fcl_a p)), Wc_a q j * R1tab_a p j = ∑ x ∈ range (bnum_a (fcl_a p)), Wc_a q x * ip.b (zz p - 2 • ll p) (D (gzero_a (bmem_a (fcl_a p) x))) - (∑ x ∈ range (bnum_a (fcl_a p)), Wc_a q x * ip.b (zz p - ll p) (D (bmem_a (fcl_a p) x))) / delt_a
    · rw [sum_div, ← sum_sub_distrib]; refine sum_congr rfl fun j hj => ?_
      --> j : ℕ;  hj : j ∈ range (bnum_a (fcl_a p))
      --> ⊢ Wc_a q j * R1tab_a p j = Wc_a q j * ip.b (zz p - 2 • ll p) (D (gzero_a (bmem_a (fcl_a p) j))) - Wc_a q j * ip.b (zz p - ll p) (D (bmem_a (fcl_a p) j)) / delt_a
      simp [R1tab_a, mem_range.1 hj, r j (mem_range.1 hj)]; /-> ⊢ Wc_a q j * (… - … / delt_a) = Wc_a q j * ip.b (zz p - 2 • ll p) (D (gzero_a (bmem_a (fcl_a p) j))) - Wc_a q j * ip.b (zz p - ll p) (D (bmem_a (fcl_a p) j)) / delt_a -/ ring
    --> ⊢ (∑ x ∈ range (fnum_a (fcl_a p)), Lc_a q x * R2tab_a p x) / delt_a = (∑ x ∈ range (fnum_a (fcl_a p)), Lc_a q x * ip.b (zz p - ll p) (F (fmem_a (fcl_a p) x))) / delt_a
    · congr 1; refine sum_congr rfl fun j hj => ?_
      --> j : ℕ;  hj : j ∈ range (fnum_a (fcl_a p))
      --> ⊢ Lc_a q j * R2tab_a p j = Lc_a q j * ip.b (zz p - ll p) (F (fmem_a (fcl_a p) j))
      simp only [R2tab_a, mem_range.1 hj, if_true, zskip, FFg_eq, FG_eq, zz, ll, ip.subl, ip.smull, ip.suml, ip.comm (D _)]
      simp only [ip.comm (F (fmem_a (fcl_a p) j))]
  --> e : ¬fcl_a p = fcl_a q
  --> ⊢ 0 = ip.b (zz p - 2 • ll p) (ww q) - ip.b (zz p - ll p) (zz q - ll q) / delt_a
  · simp [orth FP e (sub_mem a (Submodule.smul_mem _ 2 b)) c, orth FP e (sub_mem a b) (sub_mem d f)]
theorem atom {c} (hc : c < 2) (u) : 0 ≤ (Q (c + 1)).b u u + ∑ i ∈ range (nH_a c), ip.b (F (hid_a c i)) u ^ 2 := by
  have k : 0 < kinc_a c := by simpa using FD.1.2.2.2 c hc
  obtain ⟨f1, -, -, ⟨n, g0, gm, hg⟩, f5, f6, -⟩ := FU
  --> f1 : ∀ p < nT_a, fcl_a p < nC_a ∧ fpos_a p < fnum_a (fcl_a p) ∧ fmem_a (fcl_a p) (fpos_a p) = p ∧ ∀ t < flen_a (fsh_a p), fdic_a p t < nG_a ∧ gpol_a (fdic_a p t) = fpol_a p
  --> n : nT_a = nS_a + (nH_a 0 + nH_a 1);  g0 : msh_a 0 = 0;  gm : 0 ≤ msh_a nCell_a
  --> hg : ∀ i < nCell_a, 0 ≤ msh_a i ∧ msh_a i < msh_a (i + 1)
  --> f6 : ∀ c < 2, (∀ i < nH_a c, ∀ t < flen_a (fsh_a (hid_a c i)), gtyp_a (fdic_a (hid_a c i) t) = c + 1) ∧ psd (nH_a c) fun i j => -∑ t ∈ range (flen_a (fsh_a (hid_a c j))), fco_a (fsh_a (hid_a c j)) t * FGget_a (hid_a c i) (gzero_a (fdic_a (hid_a c j) t)) - if i = j then 1 else 0
  obtain ⟨a, b, d⟩ := f5 c hc
  --> a : nnod_a c nL_a = 0;  b : 0 ≤ vlow_a c (msh_a nCell_a) 0
  --> d : ∀ l < nL_a + 1, 0 ≤ ric_a c l nCell_a ∧ ∀ i < nCell_a, max (ric0_a c l i + ric0_a c l i ^ 2) (ric_a c l (i + 1) + ric_a c l (i + 1) ^ 2) + max (msh_a i * ((ric_a c l (i + 1) - ric0_a c l i) / (msh_a (i + 1) - msh_a i))) (msh_a (i + 1) * ((ric_a c l (i + 1) - ric0_a c l i) / (msh_a (i + 1) - msh_a i))) ≤ ↑l * (↑l + 1) + 2 * min (msh_a i ^ 2 * vlt_a c i) (msh_a (i + 1) ^ 2 * vlt_a c i)
  obtain ⟨t1, t2⟩ := f6 c hc
  --> t1 : ∀ i < nH_a c, ∀ t < flen_a (fsh_a (hid_a c i)), gtyp_a (fdic_a (hid_a c i) t) = c + 1
  --> t2 : psd (nH_a c) fun i j => -∑ t ∈ range (flen_a (fsh_a (hid_a c j))), fco_a (fsh_a (hid_a c j)) t * FGget_a (hid_a c i) (gzero_a (fdic_a (hid_a c j) t)) - if i = j then 1 else 0
  have cv : Continuous fun r => vr c r / kinc_a c := (continuous_finsetSum _ fun t _ => by split_ifs <;> fun_prop).div_const _
  have te : Tempered fun x => vr c ‖x - ce c‖ / kinc_a c := by simp only [← Vw_vr]; /-> ⊢ Tempered fun x => Vw (c + 1) x / kinc_a c -/ fun_prop
  have few := count cv (ce c) te.weight nL_a (nnod_a c) (fun l k => msh_a (node_a c l k)) a fun l hl R hR z =>
    riccati cv hR l nCell_a msh_a (ric0_a c l) (ric_a c l) (vlt_a c) g0 hg (fun i hi r a b => vlow_le k (hg i hi).1 a (.inr b.le))
      (fun r hr => b.trans (vlow_le k gm hr (.inl rfl))) gm (d l hl).1 (fun i _ => by
        --> l : ℕ;  hl : l < nL_a + 1;  R : ℝ → ℝ;  hR : Test R
        --> z : ∀ k < nnod_a c l, R (msh_a (node_a c l k)) = 0;  i : ℕ;  x✝ : i < nCell_a
        --> ⊢ ric0_a c l i = ric_a c l i ∨ R (msh_a i) = 0
        unfold ric0_a; split_ifs with e
        --> e : nodk_a c l i < nnod_a c l ∧ node_a c l (nodk_a c l i) = i  ⊢ 300 = ric_a c l i ∨ R (msh_a i) = 0
        · right; /-> ⊢ R (msh_a i) = 0 -/ simpa only [e.2] using z _ e.1
        --> e : ¬(nodk_a c l i < nnod_a c l ∧ node_a c l (nodk_a c l i) = i)
        --> ⊢ ric_a c l i = ric_a c l i ∨ R (msh_a i) = 0
        · left; rfl) (d l hl).2
  --> few : FewBelow Trial (form₁ fun x => vr c ‖x - ce c‖ / kinc_a c) 0 (∑ l ∈ range nL_a, (2 * l + 1) * nnod_a c l)
  have q (u w : H) : (Q (c + 1)).b u w = kinc_a c * form₁ (fun x => vr c ‖x - ce c‖ / kinc_a c) u.f w.f := by
    have : kinc_a c • fmul _ te u = Vm (c + 1) u := by ext; simp [Vm, Vw_vr]; /-> x✝ : Space  ⊢ kinc_a c * (vr c ‖x✝ - ce c‖ / kinc_a c * u.f x✝) = vr c ‖x✝ - ce c‖ * u.f x✝ -/ field_simp
    --> this : kinc_a c • (fmul (fun x => vr c ‖x - ce c‖ / kinc_a c) te) u = (Vm (c + 1)) u
    rw [form_split te, mul_add, ← ip.smull, this]
    --> ⊢ (Q (c + 1)).b u w = kinc_a c * kin.b u w + ip.b ((Vm (c + 1)) u) w
    obtain rfl | rfl : c = 0 ∨ c = 1 := by omega
    --> ⊢ (Q (0 + 1)).b u w = kinc_a 0 * kin.b u w + ip.b ((Vm (0 + 1)) u) w
    all_goals simp [Q, okin_a, owt_a]
  rw [q]
  --> ⊢ 0 ≤ kinc_a c * form₁ (fun x => vr c ‖x - ce c‖ / kinc_a c) u.f u.f + …
  refine base (n := nH_a c) te.weight few k (fun i => ∑ t ∈ range (flen_a (fsh_a (hid_a c i))), fco_a (fsh_a (hid_a c i)) t • D (gzero_a (fdic_a (hid_a c i) t))) _ (fun i hi u => ?_) ?_ u
  --> i : ℕ;  hi : i < nH_a c
  --> ⊢ ip.b (F (hid_a c i)) u = kinc_a c * form₁ … (∑ t ∈ range (flen_a (fsh_a (hid_a c i))), fco_a (fsh_a (hid_a c i)) t • D (gzero_a (fdic_a (hid_a c i) t))).f u.f
  · have : hid_a c i < nT_a := by obtain rfl | rfl : c = 0 ∨ c = 1 := (by omega) <;> skip; /-> ⊢ hid_a 0 i < nT_a -/ all_goals (simp [hid_a]; omega)
    rw [← q]; simp only [F, Bil.suml, Bil.smull]
    --> ⊢ ∑ x ∈ range (flen_a (fsh_a (hid_a c i))), fco_a (fsh_a (hid_a c i)) x * ip.b (D (fdic_a (hid_a c i) x)) u = ∑ x ∈ range (flen_a (fsh_a (hid_a c i))), fco_a (fsh_a (hid_a c i)) x * (Q (c + 1)).b (D (gzero_a (fdic_a (hid_a c i) x))) u
    exact sum_congr rfl fun t ht => by rw [D_Q FP FD ((f1 _ this).2.2.2 t (mem_range.1 ht)).1, t1 i hi t (mem_range.1 ht)]
  --> ⊢ psd (nH_a c) fun i j => -ip.b (F (hid_a c i)) (∑ t ∈ range (flen_a (fsh_a (hid_a c j))), fco_a (fsh_a (hid_a c j)) t • D (gzero_a (fdic_a (hid_a c j) t))) - if i = j then 1 else 0
  · simpa only [ip.sumr, ip.smulr, FG_eq] using t2
theorem onebody (u) : quad nT_a KK_a (fun p => ip.b (F p) u) ≤ (Q 3).b u u := by
  have n := FU.2.2.2.1.1
  --> n : nT_a = nS_a + (nH_a 0 + nH_a 1)
  have g := goer (Q 3) (δ := delt_a) (by simpa using FD.1.2.2.1) (nT_a - nS_a) nT_a (fun k => F (nS_a + k)) ww zz ll (fun u => by
    --> ⊢ delt_a * ip.b u u ≤ (Q 3).b u u + ∑ k ∈ range (nT_a - nS_a), ip.b (F (nS_a + k)) u ^ 2
    have a := atom FP FD FU (c := 0) (by omega) u
    --> a : 0 ≤ (Q (0 + 1)).b u u + ∑ i ∈ range (nH_a 0), ip.b (F (hid_a 0 i)) u ^ 2
    have b := atom FP FD FU (c := 1) (by omega) u
    --> b : 0 ≤ (Q (1 + 1)).b u u + ∑ i ∈ range (nH_a 1), ip.b (F (hid_a 1 i)) u ^ 2
    rw [n, Nat.add_sub_cancel_left, sum_range_add]
    --> ⊢ delt_a * ip.b u u ≤ (Q 3).b u u + (∑ x ∈ range (nH_a 0), ip.b (F (nS_a + x)) u ^ 2 + ∑ x ∈ range (nH_a 1), ip.b (F (nS_a + (nH_a 0 + x))) u ^ 2)
    simp [Q, okin_a, owt_a, sum_range_succ, hid_a, Vm0 FD] at a b ⊢; linarith) (fun p hp u => by
    --> p : ℕ;  hp : p < nT_a  ⊢ (Q 3).b (ww p) u = ip.b (zz p) u
    simp only [ww, zz, Bil.suml, Bil.smull]; refine sum_congr rfl fun j hj => ?_
    --> j : ℕ;  hj : j ∈ range (bnum_a (fcl_a p))
    --> ⊢ Wc_a p j * (Q 3).b (D (gzero_a (bmem_a (fcl_a p) j))) u = Wc_a p j * ip.b (D (bmem_a (fcl_a p) j)) u
    obtain ⟨a, b, -⟩ := FU.2.2.1 _ (FU.1 p hp).1 j (mem_range.1 hj)
    --> a : bmem_a (fcl_a p) j < nG_a;  b : gtyp_a (bmem_a (fcl_a p) j) = 3
    rw [D_Q FP FD a, b]) u fun p => ip.b (F p) u
  --> g : (quad nT_a (fun p q => ip.b (zz p - 2 • ll p) (ww q) - ip.b (zz p - ll p) (zz q - ll q) / delt_a) fun p => ip.b (F p) u) + 2 * ∑ p ∈ range nT_a, ip.b (F p) u * ip.b (ll p) u - ∑ k ∈ range (nT_a - nS_a), (ip.b (F (nS_a + k)) u - ∑ p ∈ range nT_a, ip.b (F p) u * ip.b (F (nS_a + k)) (ww p)) ^ 2 ≤ (Q 3).b u u
  refine le_trans (le_of_eq ?_) g
  --> ⊢ … = (quad nT_a (fun p q => ip.b (zz p - 2 • ll p) (ww q) - ip.b (zz p - ll p) (zz q - ll q) / delt_a) fun p => ip.b (F p) u) + 2 * ∑ p ∈ range nT_a, ip.b (F p) u * ip.b (ll p) u - ∑ k ∈ range (nT_a - nS_a), (ip.b (F (nS_a + k)) u - ∑ p ∈ range nT_a, ip.b (F p) u * ip.b (F (nS_a + k)) (ww p)) ^ 2
  have z (p q h) : (if fcl_a (nS_a + h) ≠ fcl_a p then 0 else Eh_a p h * Eh_a q h) = Eh_a p h * Eh_a q h := by
    split_ifs with e; swap; /-> e : ¬fcl_a (nS_a + h) ≠ fcl_a p  ⊢ Eh_a p h * Eh_a q h = Eh_a p h * Eh_a q h -/ rfl
    --> e : fcl_a (nS_a + h) ≠ fcl_a p  ⊢ 0 = Eh_a p h * Eh_a q h
    have : p ≠ nS_a + h := fun a => e (by rw [a])
    simp [Eh_a, e, this]
  unfold KK_a; simp only [z, quad_sub (B := fun p q => ∑ h ∈ _, _), quad_add, quad_mul, quad_sum]; (try push_cast)
  --> ⊢ (((quad nT_a K0_a fun p => ip.b (F p) u) + 2 * quad nT_a (fun i j => if fcl_a j = fcl_a i then Lc_a i (fpos_a j) else 0) fun p => ip.b (F p) u) - ∑ a ∈ range (nT_a - nS_a), quad nT_a (fun i j => Eh_a i a * Eh_a j a) fun p => ip.b (F p) u) = …
  refine congrArg₂ _ (congrArg₂ _ ?_ (congrArg _ ?_)) ?_
  --> ⊢ … = quad nT_a … fun p => ip.b (F p) u
  · exact sum_congr rfl fun p hp => sum_congr rfl fun q hq => by rw [K0_eq FP FD FU (mem_range.1 hp) (mem_range.1 hq)]
  --> ⊢ (quad nT_a … fun p => ip.b (F p) u) = …
  · refine sum_congr rfl fun p hp => ?_
    --> p : ℕ;  hp : p ∈ range nT_a
    --> ⊢ ∑ j ∈ range nT_a, (fun p => ip.b (F p) u) p * … p j * (fun p => ip.b (F p) u) j = ip.b (F p) u * ip.b (ll p) u
    have hc := (FU.1 p (mem_range.1 hp)).1
    --> hc : fcl_a p < nC_a
    simp only [mul_ite, ite_mul, mul_zero, zero_mul]
    --> ⊢ (∑ x ∈ range nT_a, if fcl_a x = fcl_a p then ip.b (F p) u * Lc_a p (fpos_a x) * ip.b (F x) u else 0) = ip.b (F p) u * ip.b (ll p) u
    rw [sum_enum (pos := fpos_a) (m := fmem_a (fcl_a p)) (n := fnum_a (fcl_a p)) (fun q hq e => by have := FU.1 q (mem_range.1 hq); rw [e] at this; tauto) (by simpa using FU.2.1 _ hc)]
    --> ⊢ ∑ k ∈ range (fnum_a (fcl_a p)), ip.b (F p) u * Lc_a p (fpos_a (fmem_a (fcl_a p) k)) * ip.b (F (fmem_a (fcl_a p) k)) u = ip.b (F p) u * ip.b (ll p) u
    simp only [ll, ip.suml, ip.smull, mul_sum]
    --> ⊢ … = ∑ i ∈ range (fnum_a (fcl_a p)), ip.b (F p) u * (Lc_a p i * ip.b (F (fmem_a (fcl_a p) i)) u)
    exact sum_congr rfl fun k hk => by rw [(FU.2.1 _ hc k (mem_range.1 hk)).2.2, mul_assoc]
  --> ⊢ (∑ a ∈ range (nT_a - nS_a), …) = …
  · refine sum_congr rfl fun h hh => ?_
    --> h : ℕ;  hh : h ∈ range (nT_a - nS_a)
    --> ⊢ (quad nT_a (fun i j => Eh_a i h * Eh_a j h) fun p => ip.b (F p) u) = (ip.b (F (nS_a + h)) u - ∑ p ∈ range nT_a, ip.b (F p) u * ip.b (F (nS_a + h)) (ww p)) ^ 2
    have l : nS_a + h < nT_a := by simp at hh; /-> hh : h < nT_a - nS_a -/ omega
    trans (∑ p ∈ range nT_a, ip.b (F p) u * Eh_a p h) ^ 2
    --> ⊢ … = (∑ p ∈ range nT_a, ip.b (F p) u * Eh_a p h) ^ 2
    · rw [sq, sum_mul_sum, quad]; /-> ⊢ ∑ i ∈ range nT_a, ∑ j ∈ range nT_a, ip.b (F i) u * (Eh_a i h * Eh_a j h) * ip.b (F j) u = ∑ i ∈ range nT_a, ∑ j ∈ range nT_a, ip.b (F i) u * Eh_a i h * (ip.b (F j) u * Eh_a j h) -/ scr
    --> ⊢ (∑ p ∈ range nT_a, ip.b (F p) u * Eh_a p h) ^ 2 = …
    congr 1; simp only [Eh_a, mul_sub, sum_sub_distrib]; congr 1
    --> ⊢ ∑ x ∈ range nT_a, ip.b (F x) u * ↑(if x = nS_a + h then 1 else 0) = ip.b (F (nS_a + h)) u
    · simp [l]
    --> ⊢ (∑ x ∈ range nT_a, ip.b (F x) u * if fcl_a (nS_a + h) = fcl_a x then ∑ j ∈ range (bnum_a (fcl_a x)), Wc_a x j * FGget_a (nS_a + h) (gzero_a (bmem_a (fcl_a x) j)) else 0) = …
    refine sum_congr rfl fun p hp => ?_
    --> p : ℕ;  hp : p ∈ range nT_a
    --> ⊢ (ip.b (F p) u * if fcl_a (nS_a + h) = fcl_a p then ∑ j ∈ range (bnum_a (fcl_a p)), Wc_a p j * FGget_a (nS_a + h) (gzero_a (bmem_a (fcl_a p) j)) else 0) = …
    congr 1; split_ifs with e
    --> e : fcl_a (nS_a + h) = fcl_a p  ⊢ … = ip.b (F (nS_a + h)) (ww p)
    · simp only [ww, ip.sumr, ip.smulr, FG_eq]
    --> e : ¬fcl_a (nS_a + h) = fcl_a p  ⊢ 0 = ip.b (F (nS_a + h)) (ww p)
    · simp [orth FP e (F_cl FP FD FU l) (wzl FP FD FU (mem_range.1 hp)).1]
end NF.Sa
end
end

-- Module Ker_a
def Ker_a.Facts : Prop :=
  (∀ «b» : ℕ, «b» < (Numerics.«nB_a») → (((Numerics.«band_a» «b») < (Numerics.«nBand_a»)) ∧ (((Numerics.«bown_a» «b») < (2 : ℕ)) ∧ ((∀ «f» : ℕ, «f» < (Numerics.«nRef_a» «b») → (((Numerics.«rcen_a» «b» «f») < (2 : ℕ)) ∧ (((Numerics.«bown_a» «b») = (Numerics.«rcen_a» «b» … (the rest restates the numerics in Lean)
section
noncomputable section
namespace NF.Sa
open QM Finset Numerics
set_option maxHeartbeats 1000000
theorem btp (b) : 0 < bt_a b := lt_max_of_lt_right (by norm_num)
theorem b2p (b) : 0 < b2t_a b := mul_pos (by norm_num) (btp _)
theorem rp (b f) : 0 < rex_a b f := lt_max_of_lt_right (by norm_num)
theorem mp (b c f) : 0 < mex_a b c f := lt_max_of_lt_right (by norm_num)
theorem cp (b k) : 0 ≤ cex_a b k := by unfold cex_a bexp_a; /-> ⊢ 0 ≤ (↑k + 1) * |bad_a b| -/ positivity
theorem gp (c b x) : 0 < gex_a c b x := by
  have := cp b (x / nFe_a b c); have := mp b c (x % nFe_a b c); have := b2p b; unfold gex_a; /-> this✝¹ : 0 ≤ cex_a b (x / nFe_a b c);  this✝ : 0 < mex_a b c (x % nFe_a b c);  this : 0 < b2t_a b  ⊢ 0 < cex_a b (x / nFe_a b c) + mex_a b c (x % nFe_a b c) * b2t_a b / (mex_a b c (x % nFe_a b c) + b2t_a b) -/ positivity
theorem bnp (b) : 0 ≤ bnorm_a b := by unfold bnorm_a gnorm_a tp3 sig; /-> ⊢ 0 ≤ √(2 * Real.pi) ^ 3 * √(1 / (2 * (b2t_a b + b2t_a b))) ^ 3 -/ positivity
theorem ip11 {p q} (hp : 0 < p) (hq : 0 < q) (x y) : ip.b (pg x 1 p) (pg y 1 q) = gnorm_a (p + q) * gs (p * q / (p + q)) y x := by
  have h := add_pos hp hq
  --> h : 0 < p + q
  rw [gnorm_a, ← Mg_one x (productCentre p x q y) _ h]
  --> ⊢ ip.b (pg x 1 p) (pg y 1 q) = (Mg x (productCentre p x q y) h) 1 * gs (p * q / (p + q)) y x
  simp only [ip_def, Mg_def, f_pg hp, f_pg hq, map_one, one_mul, gs_mul h, integral_const_mul]
  --> ⊢ gs (p * q / (p + q)) x y * ∫ (a : Space), gs (p + q) (productCentre p x q y) a = (∫ (x_1 : Space), gs (p + q) (productCentre p x q y) x_1) * gs (p * q / (p + q)) y x
  rw [mul_comm, gs, gs, norm_sub_rev]
def ch (b : ℕ) (x : Space) := bamp_a b * chi_a b ‖x - ce (bown_a b)‖
theorem ch_eq {b c} (h : bown_a b = c ∨ bexp_a b = 0) (x) : ch b x = ∑ k ∈ range (bpow_a b), cco_a b k * gs (cex_a b k) (ce c) x := by
  trans bamp_a b * chi_a b ‖x - ce c‖
  --> ⊢ ch b x = bamp_a b * chi_a b ‖x - ce c‖
  · rcases h with h | h <;> simp [ch, chi_a, h]
  --> ⊢ bamp_a b * chi_a b ‖x - ce c‖ = ∑ k ∈ range (bpow_a b), cco_a b k * gs (cex_a b k) (ce c) x
  simp only [chi_a, Nat.cast_one]
  --> ⊢ bamp_a b * (1 - (1 - Real.exp (-bexp_a b * ‖x - ce c‖ ^ 2)) ^ bpow_a b) = …
  rw [sub_eq_neg_add 1 (Real.exp _), add_pow, sum_range_succ']
  --> ⊢ bamp_a b * (1 - (∑ k ∈ range (bpow_a b), (-…) ^ (k + 1) * 1 ^ (bpow_a b - (k + 1)) * ↑((bpow_a b).choose (k + 1)) + (-Real.exp (-bexp_a b * ‖x - ce c‖ ^ 2)) ^ 0 * 1 ^ (bpow_a b - 0) * ↑((bpow_a b).choose 0))) = …
  simp only [one_pow, pow_zero, Nat.choose_zero_right, Nat.cast_one, mul_one, sub_add_cancel_right, ← sum_neg_distrib, mul_sum]; sc
  --> x✝ : x✝¹ ∈ range (bpow_a b)
  --> ⊢ bamp_a b * -(… ^ (x✝¹ + 1) * ↑((bpow_a b).choose (x✝¹ + 1))) = cco_a b x✝¹ * gs (cex_a b x✝¹) (ce c) x
  rw [neg_pow, ← Real.exp_nat_mul]; simp only [cco_a, cex_a, gs]; (try push_cast); /-> ⊢ bamp_a b * -((-1) ^ (x✝¹ + 1) * Real.exp ((↑x✝¹ + 1) * (-bexp_a b * ‖x - ce c‖ ^ 2)) * ↑((bpow_a b).choose (x✝¹ + 1))) = bamp_a b * ((-1) ^ x✝¹ * ↑((bpow_a b).choose (x✝¹ + 1))) * Real.exp (-((↑x✝¹ + 1) * bexp_a b) * ‖x - ce c‖ ^ 2) -/ ring_nf
theorem chi_le (b) {r s} (h : 0 ≤ r) (k : r ≤ s) : chi_a b s ^ 2 ≤ chi_a b r ^ 2 := by
  have a : 0 ≤ bexp_a b := abs_nonneg _
  have e (r : ℝ) : 0 ≤ 1 - Real.exp (-bexp_a b * r ^ 2) := by simp; /-> ⊢ 0 ≤ bexp_a b * r ^ 2 -/ positivity
  simp only [chi_a, Nat.cast_one]
  --> ⊢ (1 - (1 - Real.exp (-bexp_a b * s ^ 2)) ^ bpow_a b) ^ 2 ≤ (1 - (1 - Real.exp (-bexp_a b * r ^ 2)) ^ bpow_a b) ^ 2
  refine pow_le_pow_left₀ (sub_nonneg.2 (pow_le_one₀ (e s) (by simp [Real.exp_nonneg]))) (sub_le_sub_left (pow_le_pow_left₀ (e r) ?_ _) _) 2
  --> ⊢ 1 - Real.exp (-bexp_a b * r ^ 2) ≤ 1 - Real.exp (-bexp_a b * s ^ 2)
  simp only [neg_mul]; /-> ⊢ 1 - Real.exp (-(bexp_a b * r ^ 2)) ≤ 1 - Real.exp (-(bexp_a b * s ^ 2)) -/ gcongr
def Kv (b : ℕ) (x : Space) : H := ch b x • pg x 1 (b2t_a b)
theorem Kv_ip (b x y) : ip.b (Kv b x) (Kv b y) = bnorm_a b * ch b x * ch b y * gs (bt_a (band_a b)) y x := by
  have := btp (band_a b)
  --> this : 0 < bt_a (band_a b)
  simp only [Kv, ip.smull, ip.smulr, ip11 (b2p b) (b2p b), bnorm_a]
  --> ⊢ ch b x * (ch b y * (gnorm_a (b2t_a b + b2t_a b) * gs (b2t_a b * b2t_a b / (b2t_a b + b2t_a b)) y x)) = gnorm_a (b2t_a b + b2t_a b) * ch b x * ch b y * gs (bt_a (band_a b)) y x
  rw [show b2t_a b * b2t_a b / (b2t_a b + b2t_a b) = bt_a (band_a b) by simp only [b2t_a]; (try push_cast); field_simp; ring]; /-> ⊢ ch b x * (ch b y * (gnorm_a (b2t_a b + b2t_a b) * gs (bt_a (band_a b)) y x)) = … -/ ring
def Rf (b : ℕ) : H := ∑ f ∈ range (nRef_a b), rco_a b f • pg (ce (rcen_a b f)) 1 (rex_a b f)
theorem cdist (c d) : ‖ce c - ce d‖ ^ 2 = zd c d ^ 2 := by rw [nsq]; /-> ⊢ ((ce c).ofLp 0 - (ce d).ofLp 0) ^ 2 + ((ce c).ofLp 1 - (ce d).ofLp 1) ^ 2 + ((ce c).ofLp 2 - (ce d).ofLp 2) ^ 2 = zd c d ^ 2 -/ simp [ce, zd_eq]
theorem d01 : ‖ce 0 - ce 1‖ = 3.324 := by
  rw [← sq_eq_sq₀ (norm_nonneg _) (by norm_num), cdist]; /-> ⊢ zd 0 1 ^ 2 = 3.324 ^ 2 -/ norm_num [zd, zc]
theorem rself_eq (b) : rself_a b = ip.b (Rf b) (Rf b) := by simp only [Rf, ip.ex', ip11 (rp _ _) (rp _ _), gs, cdist, rself_a]
def Sm (j n b : ℕ) : H := ∑ f ∈ range (nFe_a b (jcen_a j)), mco_a (jgr_a j) n b f • pg (ce (jcen_a j)) (Y (jpol_a j)) (mex_a b (jcen_a j) f)
def Gm (j n : ℕ) : H := ∑ b ∈ range nB_a, ∑ x ∈ range (nX_a b (jcen_a j)), gco_a (jgr_a j) n b x • pg (ce (jcen_a j)) (Y (jpol_a j)) (gex_a (jcen_a j) b x)
def Nn (j n : ℕ) := ∑ b ∈ range nB_a, ip.b (Rf b) (Sm j n b)
def U (x : Space) := Vw 1 x + Vw 2 x + (vshift_a 0 + vshift_a 1) - hardyc_a 0 * (1 / ‖x - ce 0‖ ^ 2) - hardyc_a 1 * (1 / ‖x - ce 1‖ ^ 2)
variable (FP : Poly.Facts) (FK : Ker_a.Facts)
include FK
theorem band_le {a} (ha : a < nBand_a) (x) : ∑ b ∈ range nB_a, (if band_a b = a then bnorm_a b * ch b x ^ 2 else 0) ≤ bwt_a a := by
  have t : 3.324 ≤ ‖x - ce 0‖ + ‖x - ce 1‖ := by rw [← d01, norm_sub_rev x]; /-> ⊢ ‖ce 0 - ce 1‖ ≤ ‖ce 0 - x‖ + ‖x - ce 1‖ -/ exact norm_sub_le_norm_sub_add_norm_sub ..
  obtain ⟨i, hi, p, q⟩ := exists_mesh_cell rstep_a (m := 4000) (x := min ‖x - ce 0‖ 3.324) (by norm_num) (by norm_num [rstep_a])
  --> i : ℕ;  hi : i < 4000;  p : rstep_a i ≤ min ‖x - ce 0‖ 3.324
  --> q : min ‖x - ce 0‖ 3.324 ≤ rstep_a (i + 1)
  refine le_trans (sum_le_sum fun b hb => ?_) (FK.2.1 a ha i hi)
  --> b : ℕ;  hb : b ∈ range nB_a
  --> ⊢ (if band_a b = a then bnorm_a b * ch b x ^ 2 else 0) ≤ if band_a b = a then bnorm_a b * (bamp_a b * chi_a b (if bown_a b = 0 then rstep_a i else rstep_a (3999 - i))) ^ 2 else 0
  have o := (FK.1 b (mem_range.1 hb)).2.1
  --> o : bown_a b < 2
  by_cases e : band_a b = a <;> simp only [e, if_true, if_false, Nat.cast_zero, le_rfl]
  --> e : band_a b = a  ⊢ bnorm_a b * ch b x ^ 2 ≤ …
  simp only [ch, mul_pow]
  --> ⊢ bnorm_a b * (bamp_a b ^ 2 * chi_a b ‖x - ce (bown_a b)‖ ^ 2) ≤ bnorm_a b * (bamp_a b ^ 2 * … ^ 2)
  refine mul_le_mul_of_nonneg_left (mul_le_mul_of_nonneg_left (chi_le b (by unfold rstep_a; split_ifs <;> positivity) ?_) (sq_nonneg _)) (bnp b)
  --> ⊢ (if bown_a b = 0 then rstep_a i else rstep_a (3999 - i)) ≤ ‖x - ce (bown_a b)‖
  split_ifs with z
  --> z : bown_a b = 0  ⊢ rstep_a i ≤ ‖x - ce (bown_a b)‖
  · rw [z]; /-> ⊢ rstep_a i ≤ ‖x - ce 0‖ -/ exact p.trans (min_le_left ..)
  --> z : ¬bown_a b = 0  ⊢ rstep_a (3999 - i) ≤ ‖x - ce (bown_a b)‖
  · rw [show bown_a b = 1 by omega]
    --> ⊢ rstep_a (3999 - i) ≤ ‖x - ce 1‖
    simp only [rstep_a, Nat.cast_sub (show i ≤ 3999 by omega)] at q ⊢; (try push_cast at q ⊢)
    --> q : min ‖x - ce 0‖ 3.324 ≤ (↑i + 1) * 3.324 / 4000  ⊢ (3999 - ↑i) * 3.324 / 4000 ≤ ‖x - ce 1‖
    rcases min_le_iff.1 q with q | q <;> linarith [norm_nonneg (x - ce 1)]
theorem K_le {x y} (h : x ≠ y) : ∑ b ∈ range nB_a, ip.b (Kv b x) (Kv b y) + kshift_a ≤ 1 / ‖x - y‖ := by
  obtain ⟨a, b, c, -, d⟩ := FK.2.2.1
  --> a : 0 < nPm_a;  b : pmsh_a 0 = 0;  c : pmsh_a nPm_a = 0
  --> d : ∀ i < nPm_a, kshift_a ≤ kcell_a (pmsh_a i) (pmsh_a (i + 1)) 0 + ∑ k ∈ range 8, min 0 (kcell_a (pmsh_a i) (pmsh_a (i + 1)) (k + 1))
  simp only [kcell_a, Nat.cast_zero, Nat.cast_one] at b c d
  --> d : ∀ i < nPm_a, kshift_a ≤ qm_below_poles 0 1 8 (pmsh_a i) (pmsh_a (i + 1)) 0 + ∑ b ∈ range nBand_a, gbelow (-bwt_a b) (bt_a b) 8 (pmsh_a i) (pmsh_a (i + 1)) 0 + ∑ k ∈ range 8, min 0 (qm_below_poles 0 1 8 (pmsh_a i) (pmsh_a (i + 1)) (k + 1) + ∑ b ∈ range nBand_a, gbelow (-bwt_a b) (bt_a b) 8 (pmsh_a i) (pmsh_a (i + 1)) (k + 1))
  have := Minorant.le (g := pmsh_a) ((minorant_poles 0 1 (by simp)).add (Minorant.sum fun j _ => mino_g (-bwt_a j) (btp j).le)) d a b.ge
    (norm_pos_iff.2 (sub_ne_zero.2 h)) (by simp [b]) (.inl c)
  --> this : kshift_a ≤ 0 / ‖x - y‖ ^ 2 + 1 / ‖x - y‖ + ∑ j ∈ range nBand_a, -bwt_a j * Real.exp (-bt_a j * ‖x - y‖ ^ 2)
  have k : ∑ b ∈ range nB_a, ip.b (Kv b x) (Kv b y) ≤ ∑ a ∈ range nBand_a, bwt_a a * gs (bt_a a) y x := by
    rw [← sum_fiberwise_of_maps_to (g := band_a) (t := range nBand_a) fun b hb => mem_range.2 (FK.1 b (mem_range.1 hb)).1]
    --> ⊢ ∑ j ∈ range nBand_a, ∑ i ∈ range nB_a with band_a i = j, ip.b (Kv i x) (Kv i y) ≤ …
    refine sum_le_sum fun a ha => ?_
    --> a : ℕ;  ha : a ∈ range nBand_a
    --> ⊢ ∑ i ∈ range nB_a with band_a i = a, ip.b (Kv i x) (Kv i y) ≤ bwt_a a * gs (bt_a a) y x
    have p := add_le_add (band_le FK (mem_range.1 ha) x) (band_le FK (mem_range.1 ha) y)
    --> p : ((∑ b ∈ range nB_a, if band_a b = a then bnorm_a b * ch b x ^ 2 else 0) + ∑ b ∈ range nB_a, if band_a b = a then bnorm_a b * ch b y ^ 2 else 0) ≤ bwt_a a + bwt_a a
    rw [← sum_filter, ← sum_filter, ← sum_add_distrib, ← mul_two, ← div_le_iff₀ two_pos, sum_div] at p
    --> p : ∑ i ∈ range nB_a with band_a i = a, (bnorm_a i * ch i x ^ 2 + bnorm_a i * ch i y ^ 2) / 2 ≤ bwt_a a
    refine le_trans ?_ (mul_le_mul_of_nonneg_right p (Real.exp_nonneg _))
    --> ⊢ … ≤ (∑ i ∈ range nB_a with band_a i = a, (bnorm_a i * ch i x ^ 2 + bnorm_a i * ch i y ^ 2) / 2) * gs (bt_a a) y x
    rw [sum_mul]; refine sum_le_sum fun b hb => ?_
    --> b : ℕ;  hb : b ∈ {i ∈ range nB_a | band_a i = a}
    --> ⊢ ip.b (Kv b x) (Kv b y) ≤ (bnorm_a b * ch b x ^ 2 + bnorm_a b * ch b y ^ 2) / 2 * gs (bt_a a) y x
    rw [Kv_ip, (mem_filter.1 hb).2]
    --> ⊢ bnorm_a b * ch b x * ch b y * gs (bt_a a) y x ≤ …
    exact mul_le_mul_of_nonneg_right (by linarith [mul_nonneg (bnp b) (sq_nonneg (ch b x - ch b y))]) (Real.exp_nonneg _)
  simp only [gs, neg_mul, sum_neg_distrib, zero_div] at this k; /-> this : kshift_a ≤ 0 + 1 / ‖x - y‖ + -∑ x_1 ∈ range nBand_a, bwt_a x_1 * Real.exp (-(bt_a x_1 * ‖x - y‖ ^ 2));  k : … ≤ ∑ x_1 ∈ range nBand_a, bwt_a x_1 * Real.exp (-(bt_a x_1 * ‖x - y‖ ^ 2)) -/ linarith
theorem U_le {x} (h : ∀ c, x ≠ ce c) : U x + (28 / ‖x - ce 0‖ + 9 / ‖x - ce 1‖) ≤ ∑ b ∈ range nB_a, (ip.b (Kv b x) (Rf b) - ip.b (Kv b x) (Kv b x) / 2) := by
  obtain ⟨a, b, c, -⟩ := FK.2.2.1
  --> a : 0 < nPm_a;  b : pmsh_a 0 = 0;  c : pmsh_a nPm_a = 0
  have d := FK.2.2.2.1
  --> d : ∀ c < 2, 0 < hardyc_a c ∧ ∀ i < nPm_a, vshift_a c ≤ pcell_a c (pmsh_a i) (pmsh_a (i + 1)) 0 + ∑ k ∈ range 8, min 0 (pcell_a c (pmsh_a i) (pmsh_a (i + 1)) (k + 1))
  simp only [pcell_a, Nat.cast_zero, Nat.cast_ofNat] at b c d
  have rpp (b f k) : 0 ≤ rpe_a b f k := by have := cp b k; have := rp b f; have := b2p b; unfold rpe_a; /-> this✝¹ : 0 ≤ cex_a b k;  this✝ : 0 < rex_a b f;  this : 0 < b2t_a b  ⊢ 0 ≤ cex_a b k + b2t_a b * rex_a b f / (b2t_a b + rex_a b f) -/ positivity
  let T (b c : ℕ) := (∑ f ∈ range (nRef_a b), if rcen_a b f = c then ∑ k ∈ range (bpow_a b), rpc_a b f k * gs (rpe_a b f k) (ce c) x else 0) +
    if bown_a b = c then ∑ k ∈ range (bpow_a b), ∑ l ∈ range (bpow_a b), -(bnorm_a b * cco_a b k * cco_a b l / 2) * gs (cex_a b k + cex_a b l) (ce c) x else 0
  have m (z) (hz : z < 2) : vshift_a z ≤ hardyc_a z / ‖x - ce z‖ ^ 2 + -znuc_a z / ‖x - ce z‖ + -Vw (z + 1) x + ∑ b ∈ range nB_a, T b z := by
    have := Minorant.le (g := pmsh_a) (((minorant_poles (hardyc_a z) (-znuc_a z) (.inl (d z hz).1)).add
      (Minorant.sum (J := nV_a) fun t _ => mino_if (vcen_a t = z) (mino_g (-vcd_a t) (vp t)))).add (Minorant.sum (J := nB_a) fun b _ =>
      (Minorant.sum (J := nRef_a b) fun f _ => mino_if (rcen_a b f = z) (Minorant.sum (J := bpow_a b) fun k _ => mino_g (rpc_a b f k) (rpp b f k))).add
      (mino_if (bown_a b = z) (Minorant.sum (J := bpow_a b) fun k _ => Minorant.sum (J := bpow_a b) fun l _ => mino_g (-(bnorm_a b * cco_a b k * cco_a b l / 2)) (add_nonneg (cp b k) (cp b l))))))
      (d z hz).2 a b.ge (norm_pos_iff.2 (sub_ne_zero.2 (h z))) (by simp [b]) (.inl c)
    refine this.trans_eq (congrArg₂ _ (congrArg _ ?_) rfl)
    --> ⊢ (∑ j ∈ range nV_a, if vcen_a j = z then -vcd_a j * Real.exp (-vex_a j * ‖x - ce z‖ ^ 2) else 0) = -Vw (z + 1) x
    rw [Vw_vr, vr, ← sum_neg_distrib]; sc; /-> x✝ : x✝¹ ∈ range nV_a  ⊢ (if vcen_a x✝¹ = z then -vcd_a x✝¹ * Real.exp (-vex_a x✝¹ * ‖x - ce z‖ ^ 2) else 0) = -if vcen_a x✝¹ = z then vcd_a x✝¹ * Real.exp (-vex_a x✝¹ * ‖x - ce z‖ ^ 2) else 0 -/ split_ifs <;> simp
  have e : ∀ b ∈ range nB_a, ip.b (Kv b x) (Rf b) - ip.b (Kv b x) (Kv b x) / 2 = ∑ c ∈ range 2, T b c := by
    intro b hb
    --> b : ℕ;  hb : b ∈ range nB_a
    obtain ⟨-, o, r, -⟩ := FK.1 b (mem_range.1 hb)
    --> o : bown_a b < 2;  r : ∀ f < nRef_a b, rcen_a b f < 2 ∧ (bown_a b = rcen_a b f ∨ bexp_a b = 0)
    simp only [T, sum_add_distrib]; rw [sum_comm, sub_eq_add_neg]
    --> ⊢ ip.b (Kv b x) (Rf b) + -(ip.b (Kv b x) (Kv b x) / 2) = (∑ y ∈ range (nRef_a b), ∑ x_1 ∈ range 2, if rcen_a b y = x_1 then ∑ k ∈ range (bpow_a b), rpc_a b y k * gs (rpe_a b y k) (ce x_1) x else 0) + ∑ x_1 ∈ range 2, if bown_a b = x_1 then ∑ k ∈ range (bpow_a b), ∑ l ∈ range (bpow_a b), -(bnorm_a b * cco_a b k * cco_a b l / 2) * gs (cex_a b k + cex_a b l) (ce x_1) x else 0
    simp only [sum_ite_eq, mem_range, o, if_true]; congr 1
    --> ⊢ ip.b (Kv b x) (Rf b) = ∑ x_1 ∈ range (nRef_a b), if rcen_a b x_1 < 2 then ∑ k ∈ range (bpow_a b), rpc_a b x_1 k * gs (rpe_a b x_1 k) (ce (rcen_a b x_1)) x else 0
    · rw [Rf, ip.sumr]; refine sum_congr rfl fun f hf => ?_
      --> f : ℕ;  hf : f ∈ range (nRef_a b)
      --> ⊢ ip.b (Kv b x) (rco_a b f • pg (ce (rcen_a b f)) 1 (rex_a b f)) = if rcen_a b f < 2 then ∑ k ∈ range (bpow_a b), rpc_a b f k * gs (rpe_a b f k) (ce (rcen_a b f)) x else 0
      obtain ⟨p, q⟩ := r f (mem_range.1 hf)
      --> p : rcen_a b f < 2;  q : bown_a b = rcen_a b f ∨ bexp_a b = 0
      simp only [p, if_true, Kv, ip.smull, ip.smulr, ip11 (b2p _) (rp _ _), ch_eq q, sum_mul, mul_sum, rpc_a, rpe_a, gs_add]; /-> ⊢ ∑ i ∈ range (bpow_a b), cco_a b i * gs (cex_a b i) (ce (rcen_a b f)) x * (rco_a b f * (gnorm_a (b2t_a b + rex_a b f) * gs (b2t_a b * rex_a b f / (b2t_a b + rex_a b f)) (ce (rcen_a b f)) x)) = ∑ k ∈ range (bpow_a b), cco_a b k * rco_a b f * gnorm_a (b2t_a b + rex_a b f) * (gs (cex_a b k) (ce (rcen_a b f)) x * gs (b2t_a b * rex_a b f / (b2t_a b + rex_a b f)) (ce (rcen_a b f)) x) -/ scr
    --> ⊢ -(ip.b (Kv b x) (Kv b x) / 2) = ∑ k ∈ range (bpow_a b), ∑ l ∈ range (bpow_a b), … * gs (cex_a b k + cex_a b l) (ce (bown_a b)) x
    · rw [Kv_ip, show gs _ x x = 1 by simp [gs], ch_eq (.inl rfl)]
      --> ⊢ -(((bnorm_a b * ∑ k ∈ range (bpow_a b), cco_a b k * gs (cex_a b k) (ce (bown_a b)) x) * ∑ k ∈ range (bpow_a b), cco_a b k * gs (cex_a b k) (ce (bown_a b)) x) * 1 / 2) = …
      simp only [sum_mul, mul_sum, sum_div, ← sum_neg_distrib, gs_add]; /-> ⊢ ∑ x_1 ∈ range (bpow_a b), ∑ x_2 ∈ range (bpow_a b), -(bnorm_a b * (cco_a b x_2 * gs (cex_a b x_2) (ce (bown_a b)) x) * (cco_a b x_1 * gs (cex_a b x_1) (ce (bown_a b)) x) * 1 / 2) = ∑ x_1 ∈ range (bpow_a b), ∑ x_2 ∈ range (bpow_a b), -(bnorm_a b * cco_a b x_1 * cco_a b x_2 / 2) * (gs (cex_a b x_1) (ce (bown_a b)) x * gs (cex_a b x_2) (ce (bown_a b)) x) -/ scr
  rw [sum_congr rfl e, sum_comm]
  --> ⊢ U x + (28 / ‖x - ce 0‖ + 9 / ‖x - ce 1‖) ≤ ∑ y ∈ range 2, ∑ x ∈ range nB_a, T x y
  have m0 := m 0 (by omega); have m1 := m 1 (by omega)
  --> m0 : vshift_a 0 ≤ hardyc_a 0 / ‖x - ce 0‖ ^ 2 + -znuc_a 0 / ‖x - ce 0‖ + -Vw (0 + 1) x + ∑ b ∈ range nB_a, T b 0
  --> m1 : vshift_a 1 ≤ hardyc_a 1 / ‖x - ce 1‖ ^ 2 + -znuc_a 1 / ‖x - ce 1‖ + -Vw (1 + 1) x + ∑ b ∈ range nB_a, T b 1
  simp only [sum_range_succ, sum_range_zero, U, znuc_a, if_true, one_ne_zero, if_false] at m0 m1 ⊢
  --> m0 : vshift_a 0 ≤ hardyc_a 0 / ‖x - ce 0‖ ^ 2 + -↑28 / ‖x - ce 0‖ + -Vw (0 + 1) x + ∑ b ∈ range nB_a, T b 0
  --> m1 : vshift_a 1 ≤ hardyc_a 1 / ‖x - ce 1‖ ^ 2 + -↑9 / ‖x - ce 1‖ + -Vw (1 + 1) x + ∑ b ∈ range nB_a, T b 1
  --> ⊢ Vw 1 x + Vw 2 x + (vshift_a 0 + vshift_a 1) - hardyc_a 0 * (1 / ‖x - ce 0‖ ^ 2) - hardyc_a 1 * (1 / ‖x - ce 1‖ ^ 2) + (28 / ‖x - ce 0‖ + 9 / ‖x - ce 1‖) ≤ 0 + ∑ x ∈ range nB_a, T x 0 + ∑ x ∈ range nB_a, T x 1
  (try push_cast at m0 m1)
  --> m0 : vshift_a 0 ≤ hardyc_a 0 / ‖x - ce 0‖ ^ 2 + -28 / ‖x - ce 0‖ + -Vw 1 x + ∑ b ∈ range nB_a, T b 0
  --> m1 : vshift_a 1 ≤ hardyc_a 1 / ‖x - ce 1‖ ^ 2 + -9 / ‖x - ce 1‖ + -Vw 2 x + ∑ b ∈ range nB_a, T b 1
  simp only [div_eq_mul_inv] at m0 m1 ⊢; /-> m0 : vshift_a 0 ≤ hardyc_a 0 * (‖x - ce 0‖ ^ 2)⁻¹ + -28 * ‖x - ce 0‖⁻¹ + -Vw 1 x + ∑ b ∈ range nB_a, T b 0;  m1 : vshift_a 1 ≤ hardyc_a 1 * (‖x - ce 1‖ ^ 2)⁻¹ + -9 * ‖x - ce 1‖⁻¹ + -Vw 2 x + ∑ b ∈ range nB_a, T b 1  ⊢ … - hardyc_a 0 * (1 * (‖x - ce 0‖ ^ 2)⁻¹) - hardyc_a 1 * (1 * (‖x - ce 1‖ ^ 2)⁻¹) + (28 * ‖x - ce 0‖⁻¹ + 9 * ‖x - ce 1‖⁻¹) ≤ … -/ linarith
include FP
theorem Gm_eq {j} (hj : j < nJ_a) (n x) : (Gm j n).f x = ∑ b ∈ range nB_a, ip.b (Kv b x) (Sm j n b) := by
  obtain ⟨y, -, d, -⟩ := FK.2.2.2.2.1 j hj
  --> y : jpol_a j < nY;  d : pdeg (jpol_a j) = hdeg_a (jgr_a j)
  simp only [Gm, f_sum, f_smul, f_pg (gp _ _ _)]; refine sum_congr rfl fun b hb => ?_
  --> b : ℕ;  hb : b ∈ range nB_a
  --> ⊢ ∑ i ∈ range (nX_a b (jcen_a j)), gco_a (jgr_a j) n b i * ((ev (ce (jcen_a j)) x) (Y (jpol_a j)) * gs (gex_a (jcen_a j) b i) (ce (jcen_a j)) x) = ip.b (Kv b x) (Sm j n b)
  rcases (FK.1 b (mem_range.1 hb)).2.2.2 j hj with e | e
  --> e : nFe_a b (jcen_a j) = 0
  · simp [nX_a, Sm, e]
  --> e : bown_a b = jcen_a j ∨ bexp_a b = 0
  rw [Kv, ip.smull, ch_eq e, Sm, ip.sumr, sum_mul_sum, ← sum_range_div_mod]
  --> ⊢ … = ∑ p ∈ range (bpow_a b * nFe_a b (jcen_a j)), cco_a b (p / nFe_a b (jcen_a j)) * gs (cex_a b (p / nFe_a b (jcen_a j))) (ce (jcen_a j)) x * ip.b (pg x 1 (b2t_a b)) (mco_a (jgr_a j) n b (p % nFe_a b (jcen_a j)) • pg (ce (jcen_a j)) (Y (jpol_a j)) (mex_a b (jcen_a j) (p % nFe_a b (jcen_a j))))
  refine sum_congr rfl fun z hz => ?_
  --> z : ℕ;  hz : z ∈ range (bpow_a b * nFe_a b (jcen_a j))
  --> ⊢ gco_a (jgr_a j) n b z * (… * gs (gex_a (jcen_a j) b z) (ce (jcen_a j)) x) = cco_a b (z / nFe_a b (jcen_a j)) * gs (cex_a b (z / nFe_a b (jcen_a j))) (ce (jcen_a j)) x * ip.b (pg x 1 (b2t_a b)) (mco_a (jgr_a j) n b (z % nFe_a b (jcen_a j)) • pg (ce (jcen_a j)) (Y (jpol_a j)) (mex_a b (jcen_a j) (z % nFe_a b (jcen_a j))))
  rw [ip.smulr, conv_Y FP y (mp ..) (b2p _), gco_a, if_pos (show z < nX_a b (hcen_a (jgr_a j)) from mem_range.1 hz)]
  simp only [gex_a, gs_add, gnorm_a, d, jcen_a]; ring
theorem MGord_eq {i j} (hi : i < nJ_a) (hj : j < nJ_a) (n m) : MGord_a i n j m = ∑ b ∈ range nB_a, ip.b (Sm i n b) (Sm j m b) := by
  unfold MGord_a; simp only [Sm, ip.ex']
  by_cases e : pcl (jpol_a i) = pcl (jpol_a j)
  --> e : pcl (jpol_a i) = pcl (jpol_a j)  ⊢ (long)
  · rw [if_pos e]; sc; sc; congr 1; sc; congr 1; split_ifs with c
    --> x✝⁴ : x✝⁵ ∈ range nB_a;  x✝² : x✝³ ∈ range (nFe_a x✝⁵ (jcen_a i))
    --> x✝ : x✝¹ ∈ range (nFe_a x✝⁵ (jcen_a j));  c : jcen_a i = jcen_a j
    --> ⊢ tp3 * yy (jpol_a i) (jpol_a j) * O1tab_a (jcen_a j) (pdeg (jpol_a i) + pdeg (jpol_a j)) x✝⁵ x✝³ x✝¹ = ip.b (pg (ce (jcen_a i)) (Y (jpol_a i)) (mex_a x✝⁵ (jcen_a i) x✝³)) (pg (ce (jcen_a j)) (Y (jpol_a j)) (mex_a x✝⁵ (jcen_a j) x✝¹))
    · rw [c, Y, Y, ip_one (mp ..) (mp ..)]; /-> ⊢ … = tp3 * an (pdeg (jpol_a i)) (pco (jpol_a i)) (pdeg (jpol_a j)) (pco (jpol_a j)) * omg (pdeg (jpol_a i) + pdeg (jpol_a j)) (mex_a x✝⁵ (jcen_a j) x✝³ + mex_a x✝⁵ (jcen_a j) x✝¹) -/ rfl
    --> x✝⁴ : x✝⁵ ∈ range nB_a;  x✝² : x✝³ ∈ range (nFe_a x✝⁵ (jcen_a i))
    --> x✝ : x✝¹ ∈ range (nFe_a x✝⁵ (jcen_a j));  c : ¬jcen_a i = jcen_a j
    --> ⊢ Oget_a i j x✝⁵ x✝³ x✝¹ = ip.b (pg (ce (jcen_a i)) (Y (jpol_a i)) (mex_a x✝⁵ (jcen_a i) x✝³)) (pg (ce (jcen_a j)) (Y (jpol_a j)) (mex_a x✝⁵ (jcen_a j) x✝¹))
    · rw [ip_two (mp ..) (mp ..)]; /-> ⊢ Oget_a i j x✝⁵ x✝³ x✝¹ = ovl (jpol_a i) (jcen_a i) (jpol_a j) (jcen_a j) (onA (jcen_a i) (mex_a x✝⁵ (jcen_a i) x✝³) + onA (jcen_a j) (mex_a x✝⁵ (jcen_a j) x✝¹)) (onB (jcen_a i) (mex_a x✝⁵ (jcen_a i) x✝³) + onB (jcen_a j) (mex_a x✝⁵ (jcen_a j) x✝¹)) -/ exact memo fun h => by simp only [Otab_a, h, if_true]
  --> e : ¬pcl (jpol_a i) = pcl (jpol_a j)  ⊢ (long)
  · simp [e, ip_two (mp ..) (mp ..), ovl_eq, lin2_cl FP ((FK.2.2.2.2.1 i hi).1.trans_le FP.2.2.2.1) ((FK.2.2.2.2.1 j hj).1.trans_le FP.2.2.2.1) e]
theorem bess (u : ℕ → H) : ∑ j ∈ range nJ_a, ∑ n ∈ range (mnum_a (jgr_a j)), (∑ b ∈ range nB_a, ip.b (u b) (Sm j n b)) ^ 2 ≤ ∑ b ∈ range nB_a, ip.b (u b) (u b) := by
  have a := FK.2.2.2.2.2.1
  --> a : ∀ a < nMo_a, mang_a a < nJ_a ∧ mrad_a a < mnum_a (jgr_a (mang_a a)) ∧ mid_a (mang_a a) (mrad_a a) = a
  have d := fun j hj => (FK.2.2.2.2.1 j hj).2.2.2
  --> d : ∀ j < nJ_a, ∀ n < mnum_a (jgr_a j), mid_a j n < nMo_a ∧ mang_a (mid_a j n) = j ∧ mrad_a (mid_a j n) = n
  have E : Enum (range nMo_a) mang_a mrad_a nJ_a (fun j => mnum_a (jgr_a j)) mid_a := ⟨fun p hp _ => (a p (mem_range.1 hp)).2, by simpa using d⟩
  have := sum_sq_le_of_projection (n := nMo_a) (d := fun _ => 1) (G := MG_a) (b := fun a => ∑ b ∈ range nB_a, ip.b (u b) (Sm (mang_a a) (mrad_a a) b))
    (y := ∑ b ∈ range nB_a, ip.b (u b) (u b)) (fun c => by
      --> c : ℕ → ℝ
      --> ⊢ 2 * ∑ i ∈ range nMo_a, c i * ∑ b ∈ range nB_a, ip.b (u b) (Sm (mang_a i) (mrad_a i) b) - quad nMo_a MG_a c ≤ ∑ b ∈ range nB_a, ip.b (u b) (u b)
      let s b := ∑ a ∈ range nMo_a, c a • Sm (mang_a a) (mrad_a a) b
      have p : quad nMo_a MG_a c = ∑ b ∈ range nB_a, ip.b (s b) (s b) := by
        simp only [s, ip.ex]; rw [sum_comm]; refine sum_congr rfl fun p hp => ?_
        --> p : ℕ;  hp : p ∈ range nMo_a
        --> ⊢ ∑ j ∈ range nMo_a, c p * MG_a p j * c j = ∑ x ∈ range nB_a, ∑ j ∈ range nMo_a, c p * ip.b (Sm (mang_a p) (mrad_a p) x) (Sm (mang_a j) (mrad_a j) x) * c j
        rw [sum_comm]; refine sum_congr rfl fun q hq => ?_
        --> q : ℕ;  hq : q ∈ range nMo_a
        --> ⊢ c p * MG_a p q * c q = ∑ x ∈ range nB_a, c p * ip.b (Sm (mang_a p) (mrad_a p) x) (Sm (mang_a q) (mrad_a q) x) * c q
        have hp := (a p (mem_range.1 hp)).1; have hq := (a q (mem_range.1 hq)).1
        --> hp : mang_a p < nJ_a;  hq : mang_a q < nJ_a
        simp only [MG_a, MGord_eq FP FK hp hq, MGord_eq FP FK hq hp, ip.comm (Sm (mang_a q) _ _), ite_self, mul_sum, sum_mul]
      have q : ∑ a ∈ range nMo_a, c a * ∑ b ∈ range nB_a, ip.b (u b) (Sm (mang_a a) (mrad_a a) b) = ∑ b ∈ range nB_a, ip.b (u b) (s b) := by
        simp only [s, ip.sumr, ip.smulr, mul_sum]; /-> ⊢ ∑ x ∈ range nMo_a, ∑ i ∈ range nB_a, c x * ip.b (u i) (Sm (mang_a x) (mrad_a x) i) = ∑ x ∈ range nB_a, ∑ x_1 ∈ range nMo_a, c x_1 * ip.b (u x) (Sm (mang_a x_1) (mrad_a x_1) x) -/ exact sum_comm
      rw [p, q, mul_sum, ← sum_sub_distrib]; refine sum_le_sum fun b _ => ?_
      --> b : ℕ;  x✝ : b ∈ range nB_a  ⊢ 2 * ip.b (u b) (s b) - ip.b (s b) (s b) ≤ ip.b (u b) (u b)
      have := ip_pos (u b - s b); simp only [ip.subl, ip.subr] at this; linarith [ip.comm (u b) (s b)]) (by simpa using FK.2.2.2.2.2.2.1)
  --> this : ∑ i ∈ range nMo_a, (∑ b ∈ range nB_a, ip.b (u b) (Sm (mang_a i) (mrad_a i) b)) ^ 2 / 1 ≤ ∑ b ∈ range nB_a, ip.b (u b) (u b)
  rw [E.all _ fun p hp h => (h (a p (mem_range.1 hp)).1).elim] at this
  --> this : ∑ c ∈ range nJ_a, ∑ k ∈ range (mnum_a (jgr_a c)), (∑ b ∈ range nB_a, ip.b (u b) (Sm (mang_a (mid_a c k)) (mrad_a (mid_a c k)) b)) ^ 2 / 1 ≤ ∑ b ∈ range nB_a, ip.b (u b) (u b)
  refine le_trans (le_of_eq (sum_congr rfl fun j hj => sum_congr rfl fun n hn => ?_)) this
  --> j : ℕ;  hj : j ∈ range nJ_a;  n : ℕ;  hn : n ∈ range (mnum_a (jgr_a j))
  --> ⊢ … = (∑ b ∈ range nB_a, ip.b (u b) (Sm (mang_a (mid_a j n)) (mrad_a (mid_a j n)) b)) ^ 2 / 1
  simp only [d j (mem_range.1 hj) n (mem_range.1 hn), div_one]
theorem pointw {N} (x : Config N) (h : ∀ i j, i ≠ j → x i ≠ x j) (h' : ∀ i c, x i ≠ ce c) :
    ∑ i, U (x i) + (∑ j ∈ range nJ_a, ∑ n ∈ range (mnum_a (jgr_a j)), (∑ i, (Gm j n).f (x i) - Nn j n) ^ 2) / 2 +
      (N * N * kshift_a - (∑ b ∈ range nB_a, rself_a b) / 2) ≤ coulomb nuclei x := by
  have a := bess FP FK fun b => ∑ i, Kv b (x i) - Rf b
  --> a : ∑ j ∈ range nJ_a, ∑ n ∈ range (mnum_a (jgr_a j)), (∑ b ∈ range nB_a, ip.b (∑ i, Kv b (x i) - Rf b) (Sm j n b)) ^ 2 ≤ ∑ b ∈ range nB_a, ip.b (∑ i, Kv b (x i) - Rf b) (∑ i, Kv b (x i) - Rf b)
  have e : ∑ j ∈ range nJ_a, ∑ n ∈ range (mnum_a (jgr_a j)), (∑ i, (Gm j n).f (x i) - Nn j n) ^ 2 =
      ∑ j ∈ range nJ_a, ∑ n ∈ range (mnum_a (jgr_a j)), (∑ b ∈ range nB_a, ip.b (∑ i, Kv b (x i) - Rf b) (Sm j n b)) ^ 2 := by
    refine sum_congr rfl fun j hj => ?_; sc
    --> j : ℕ;  hj : j ∈ range nJ_a;  x✝ : x✝¹ ∈ range (mnum_a (jgr_a j))
    --> ⊢ (∑ i, (Gm j x✝¹).f (x i) - Nn j x✝¹) ^ 2 = (∑ b ∈ range nB_a, ip.b (∑ i, Kv b (x i) - Rf b) (Sm j x✝¹ b)) ^ 2
    simp only [Gm_eq FP FK (mem_range.1 hj), Nn, ip.subl, ip.suml, sum_sub_distrib]; /-> ⊢ (∑ x_1, ∑ b ∈ range nB_a, ip.b (Kv b (x x_1)) (Sm j x✝¹ b) - ∑ b ∈ range nB_a, ip.b (Rf b) (Sm j x✝¹ b)) ^ 2 = (∑ x_1 ∈ range nB_a, ∑ i, ip.b (Kv x_1 (x i)) (Sm j x✝¹ x_1) - ∑ b ∈ range nB_a, ip.b (Rf b) (Sm j x✝¹ b)) ^ 2 -/ rw [sum_comm]
  have s (u : Fin N → H) (r : H) : ip.b (∑ i, u i - r) (∑ i, u i - r) = ip.b r r + 2 * ∑ i, (∑ j ∈ Iio i, ip.b (u i) (u j) - (ip.b (u i) r - ip.b (u i) (u i) / 2)) := by
    have : ∑ i, ∑ j, ip.b (u i) (u j) = ∑ i, ∑ j, ((if j < i then ip.b (u i) (u j) else 0) + (if i < j then ip.b (u j) (u i) else 0) + if i = j then ip.b (u i) (u i) else 0) := by
      refine sum_congr rfl fun i _ => sum_congr rfl fun j _ => ?_
      --> i : Fin N;  x✝¹ : i ∈ univ;  j : Fin N;  x✝ : j ∈ univ  ⊢ ip.b (u i) (u j) = … + …
      rw [ip.comm (u j)]; /-> ⊢ ip.b (u i) (u j) = (… + if i < j then ip.b (u i) (u j) else 0) + … -/ grind
    simp only [sum_add_distrib] at this
    --> this : ∑ i, ∑ j, ip.b (u i) (u j) = ((∑ x, ∑ x_1, if x_1 < x then ip.b (u x) (u x_1) else 0) + ∑ x, ∑ x_1, if x < x_1 then ip.b (u x_1) (u x) else 0) + ∑ x, ∑ x_1, if x = x_1 then ip.b (u x) (u x) else 0
    rw [sum_comm (f := fun i j => if i < j then _ else _)] at this
    --> this : ∑ i, ∑ j, ip.b (u i) (u j) = (… + ∑ y, ∑ x, if x < y then ip.b (u y) (u x) else 0) + …
    simp only [sum_ite_eq, mem_univ, if_true] at this
    --> this : ∑ i, ∑ j, ip.b (u i) (u j) = (… + ∑ x, ∑ x_1, if x_1 < x then ip.b (u x) (u x_1) else 0) + ∑ x, ip.b (u x) (u x)
    simp only [← sum_filter, filter_gt_eq_Iio] at this
    --> this : ∑ i, ∑ j, ip.b (u i) (u j) = ∑ x, ∑ x_1 < x, ip.b (u x) (u x_1) + ∑ x, ∑ x_1 < x, ip.b (u x) (u x_1) + ∑ x, ip.b (u x) (u x)
    simp only [ip.subl, ip.subr, ip.comm r (∑ _, _), ip.suml]; simp only [ip.sumr, this, sum_sub_distrib, ← sum_div]; /-> ⊢ ∑ x, ∑ x_1 < x, ip.b (u x) (u x_1) + ∑ x, ∑ x_1 < x, ip.b (u x) (u x_1) + ∑ x, ip.b (u x) (u x) - ∑ i, ip.b (u i) r - (∑ i, ip.b (u i) r - ip.b r r) = ip.b r r + 2 * (∑ x, ∑ x_1 < x, ip.b (u x) (u x_1) - (∑ i, ip.b (u i) r - (∑ x, ip.b (u x) (u x)) / 2)) -/ ring
  have k : ∑ b ∈ range nB_a, ∑ i, (∑ j ∈ Iio i, ip.b (Kv b (x i)) (Kv b (x j)) - (ip.b (Kv b (x i)) (Rf b) - ip.b (Kv b (x i)) (Kv b (x i)) / 2))
      ≤ coulomb nuclei x - ∑ i, (U (x i) + N * kshift_a) := by
    rw [sum_comm, coulomb, ← sum_sub_distrib]; refine sum_le_sum fun i _ => ?_
    --> i : Fin N;  x✝ : i ∈ univ
    --> ⊢ ∑ x_1 ∈ range nB_a, (∑ j < i, ip.b (Kv x_1 (x i)) (Kv x_1 (x j)) - (ip.b (Kv x_1 (x i)) (Rf x_1) - ip.b (Kv x_1 (x i)) (Kv x_1 (x i)) / 2)) ≤ ∑ j < i, 1 / ‖x i - x j‖ - (List.map (fun n => n.1 / ‖x i - n.2‖) nuclei).sum - (U (x i) + ↑N * kshift_a)
    rw [sum_sub_distrib, sum_comm]
    --> ⊢ ∑ y < i, ∑ x_1 ∈ range nB_a, ip.b (Kv x_1 (x i)) (Kv x_1 (x y)) - ∑ x_1 ∈ range nB_a, … ≤ …
    have p := sum_le_sum (s := Iio i) fun j hj => K_le FK (h i j (mem_Iio.1 hj).ne')
    --> p : ∑ i_1 < i, (∑ b ∈ range nB_a, ip.b (Kv b (x i)) (Kv b (x i_1)) + kshift_a) ≤ ∑ i_1 < i, 1 / ‖x i - x i_1‖
    have q := U_le FK (h' i)
    --> q : U (x i) + (28 / ‖x i - ce 0‖ + 9 / ‖x i - ce 1‖) ≤ ∑ b ∈ range nB_a, (ip.b (Kv b (x i)) (Rf b) - ip.b (Kv b (x i)) (Kv b (x i)) / 2)
    have r : (N : ℝ) * kshift_a ≤ (i : ℕ) * kshift_a := mul_le_mul_of_nonpos_right (by exact_mod_cast i.2.le) (by simpa using FK.2.2.1.2.2.2.1)
    rw [sum_add_distrib, sum_const, Fin.card_Iio, nsmul_eq_mul] at p
    --> p : ∑ x_1 < i, ∑ b ∈ range nB_a, ip.b (Kv b (x i)) (Kv b (x x_1)) + ↑↑i * kshift_a ≤ ∑ i_1 < i, 1 / ‖x i - x i_1‖
    rw [show nuclei = [(28, ce 0), (9, ce 1)] from rfl]
    --> ⊢ … ≤ ∑ j < i, 1 / ‖x i - x j‖ - (List.map (fun n => n.1 / ‖x i - n.2‖) [(28, ce 0), (9, ce 1)]).sum - (U (x i) + ↑N * kshift_a)
    simp only [List.map_cons, List.map_nil, List.sum_cons, List.sum_nil]; /-> ⊢ … ≤ ∑ j < i, 1 / ‖x i - x j‖ - (28 / ‖x i - ce 0‖ + (9 / ‖x i - ce 1‖ + 0)) - (U (x i) + ↑N * kshift_a) -/ linarith
  simp only [s, sum_add_distrib, ← mul_sum, ← rself_eq] at a
  --> a : … ≤ ∑ x ∈ range nB_a, rself_a x + 2 * ∑ i ∈ range nB_a, ∑ i_1, (∑ j < i_1, ip.b (Kv i (x i_1)) (Kv i (x j)) - (ip.b (Kv i (x i_1)) (Rf i) - ip.b (Kv i (x i_1)) (Kv i (x i_1)) / 2))
  rw [sum_add_distrib, sum_const, card_univ, Fintype.card_fin, nsmul_eq_mul] at k
  --> k : … ≤ coulomb nuclei x - (∑ x_1, U (x x_1) + ↑N * (↑N * kshift_a))
  linarith
end NF.Sa
end
end

-- Module Com_a
def Com_a.Facts : Prop :=
  (((Numerics.«nI_a») ≤ (Numerics.«nO_a»)) ∧ (((Numerics.«nO_a») ≤ (Numerics.«nS_a»)) ∧ (∀ «h» : ℕ, «h» < (Numerics.«nGr_a») → (((Numerics.«hnO_a» «h») ≤ (Numerics.«hnE_a» «h»)) ∧ (((Numerics.«hnO_a» «h») ≤ (Numerics.«hnF_a» «h»)) ∧ (∀ «k» : ℕ, «k» < (Numerics.«hnO_a» «h») … (the rest restates the numerics in Lean)
section
noncomputable section
namespace NF.Sa
open QM Finset Numerics
set_option maxHeartbeats 1000000
def Rd (c : ℕ) (P : MP) (n : ℕ) (a e : ℕ → ℝ) : H := ∑ t ∈ range n, a t • pg (ce c) P (e t)
theorem Rd_ip (c d d' C C' n n' a a') {e e' : ℕ → ℝ} (h : ∀ t, 0 < e t) (h' : ∀ t, 0 < e' t) :
    ip.b (Rd c (dp d C) n a e) (Rd c (dp d' C') n' a' e') = tp3 * an d C d' C' * ∑ t ∈ range n, a t * ∑ s ∈ range n', a' s * omg (d + d') (e t + e' s) := by
  simp only [Rd, ip.ex', ip_one (h _) (h' _), mul_sum]; /-> ⊢ ∑ x ∈ range n, ∑ i ∈ range n', a x * (a' i * (tp3 * an d C d' C' * omg (d + d') (e x + e' i))) = ∑ x ∈ range n, ∑ i ∈ range n', tp3 * an d C d' C' * (a x * (a' i * omg (d + d') (e x + e' i))) -/ scr
theorem hp (h t) : 0 < hex_a h t := ep _
theorem zp (g e b z) : 0 < zex_a g e b z := add_pos (gp ..) (hp ..)
def Sh (j : ℕ) (a : ℕ → ℝ) := Rd (jcen_a j) (Y (jpol_a j)) (hnE_a (jgr_a j)) a (hex_a (jgr_a j))
def Ob (j k : ℕ) := Sh j (hco_a (jgr_a j) k)
def Ap (j g e : ℕ) := dp (hdeg_a g + hdeg_a e) (Ac_a j g e)
def Pc (j k b g e : ℕ) := Rd (jcen_a j) (Ap j g e) (nX_a b (hcen_a g) * hnO_a e)
  (fun z => ∑ n ∈ range (mnum_a g), gco_a g n b (z / hnO_a e) * yo_a (jgr_a j) k g e n (z % hnO_a e)) (zex_a g e b)
def Ft (j k b g e : ℕ) := Sh j fun t => ∑ l ∈ range (hnF_a (jgr_a j)), dfit_a (pid_a (jgr_a j) k g e) b l * hco_a (jgr_a j) l t
theorem Ft_eq (j k b g e) : Ft j k b g e = ∑ l ∈ range (hnF_a (jgr_a j)), dfit_a (pid_a (jgr_a j) k g e) b l • Ob j l := by
  simp only [Ft, Ob, Sh, Rd, sum_smul, smul_sum, mul_smul]; /-> ⊢ ∑ x ∈ range (hnE_a (jgr_a j)), ∑ x_1 ∈ range (hnF_a (jgr_a j)), dfit_a (pid_a (jgr_a j) k g e) b x_1 • hco_a (jgr_a j) x_1 x • pg (ce (jcen_a j)) (Y (jpol_a j)) (hex_a (jgr_a j) x) = ∑ l ∈ range (hnF_a (jgr_a j)), ∑ x ∈ range (hnE_a (jgr_a j)), dfit_a (pid_a (jgr_a j) k g e) b l • hco_a (jgr_a j) l x • pg (ce (jcen_a j)) (Y (jpol_a j)) (hex_a (jgr_a j) x) -/ exact sum_comm
def Ls (j k b g e : ℕ) := occn_a (jgr_a j) k * (ip.b (Pc j k b g e - Ft j k b g e) (Ob j k) - eta_a (pid_a (jgr_a j) k g e) b * ip.b (Ob j k) (Ob j k))
  - ip.b (Pc j k b g e - Ft j k b g e) (Pc j k b g e - Ft j k b g e) / (4 * eta_a (pid_a (jgr_a j) k g e) b)
theorem AA_eq (j g e) : AAd_a j g e 0 = tp3 * an (hdeg_a g + hdeg_a e) (Ac_a j g e) (hdeg_a g + hdeg_a e) (Ac_a j g e) ∧
    AAd_a j g e 1 = tp3 * an (hdeg_a g + hdeg_a e) (Ac_a j g e) (pdeg (jpol_a j)) (pco (jpol_a j)) := by
  simp +contextual only [AAd_a, an, if_true, one_ne_zero, if_false, ← mem_range, and_self]
theorem sum_two (n m : ℕ) (f : ℕ → ℝ) : ∑ z ∈ range (n * m), f z = ∑ x ∈ range n, ∑ t ∈ range m, f (t + m * x) := by
  rw [← sum_range_div_mod]; /-> ⊢ ∑ z ∈ range (n * m), f z = ∑ p ∈ range (n * m), f (p % m + m * (p / m)) -/ simp only [Nat.mod_add_div]
theorem contr {h k g e : ℕ} (b) (c : hnI_a h ≤ k ∧ hnI_a e ≤ hnO_a e) (f : ℕ → ℝ) :
    ∑ z ∈ range (nX_a b (hcen_a g) * hnO_a e), (∑ n ∈ range (mnum_a g), gco_a g n b (z / hnO_a e) * yo_a h k g e n (z % hnO_a e)) * f z =
    ∑ x ∈ range (nX_a b (hcen_a g)), ∑ l ∈ range (hnI_a e), (∑ n ∈ range (mnum_a g), gco_a g n b x * xy_a g n h k e l) * ∑ t ∈ range (hnO_a e), hco_a e l t * f (t + hnO_a e * x) := by
  have y (n t) : yo_a h k g e n t = ∑ l ∈ range (hnI_a e), xy_a g n h k e l * hco_a e l t :=
    (sum_subset (range_mono c.2) fun l _ a => by rw [mem_range] at a; simp [xy_a, xx_a, a, c.1.not_gt]).symm
  rw [sum_two]; sc; simp only [mul_sum (range (hnO_a e))]; rw [sum_comm]; refine sum_congr rfl fun t ht => ?_
  --> x✝ : x✝¹ ∈ range (nX_a b (hcen_a g));  t : ℕ;  ht : t ∈ range (hnO_a e)
  --> ⊢ (∑ n ∈ range (mnum_a g), gco_a g n b ((t + hnO_a e * x✝¹) / hnO_a e) * yo_a h k g e n ((t + hnO_a e * x✝¹) % hnO_a e)) * f (t + hnO_a e * x✝¹) = ∑ x ∈ range (hnI_a e), (∑ n ∈ range (mnum_a g), gco_a g n b x✝¹ * xy_a g n h k e x) * (hco_a e x t * f (t + hnO_a e * x✝¹))
  rw [mem_range] at ht
  --> ht : t < hnO_a e
  rw [Nat.add_mul_div_left _ _ (by omega), Nat.div_eq_of_lt ht, Nat.add_mul_mod_self_left, Nat.mod_eq_of_lt ht]
  --> ⊢ (∑ n ∈ range (mnum_a g), gco_a g n b (0 + x✝¹) * yo_a h k g e n t) * f (t + hnO_a e * x✝¹) = …
  simp only [y, mul_sum, sum_mul, zero_add]; rw [sum_comm]; /-> ⊢ ∑ y ∈ range (hnI_a e), ∑ x ∈ range (mnum_a g), gco_a g x b x✝¹ * (xy_a g x h k e y * hco_a e y t) * f (t + hnO_a e * x✝¹) = ∑ x ∈ range (hnI_a e), ∑ i ∈ range (mnum_a g), gco_a g i b x✝¹ * xy_a g i h k e x * … -/ scr
theorem contr2 {h k g e : ℕ} (b) (c : hnI_a h ≤ k ∧ hnI_a e ≤ hnO_a e) (W : ℕ → ℕ → ℝ) :
    ∑ z ∈ range (nX_a b (hcen_a g) * hnO_a e), (∑ n ∈ range (mnum_a g), gco_a g n b (z / hnO_a e) * yo_a h k g e n (z % hnO_a e)) *
    ∑ y ∈ range (nX_a b (hcen_a g) * hnO_a e), (∑ n ∈ range (mnum_a g), gco_a g n b (y / hnO_a e) * yo_a h k g e n (y % hnO_a e)) * W z y =
    ∑ x ∈ range (nX_a b (hcen_a g)), ∑ l ∈ range (hnI_a e), (∑ n ∈ range (mnum_a g), gco_a g n b x * xy_a g n h k e l) *
    ∑ y ∈ range (nX_a b (hcen_a g)), ∑ m ∈ range (hnI_a e), (∑ n ∈ range (mnum_a g), gco_a g n b y * xy_a g n h k e m) *
    ∑ t ∈ range (hnO_a e), hco_a e l t * ∑ s ∈ range (hnO_a e), hco_a e m s * W (t + hnO_a e * x) (s + hnO_a e * y) := by
  simp only [contr b c]; sc; sc; congr 1
  --> x✝² : x✝³ ∈ range (nX_a b (hcen_a g));  x✝ : x✝¹ ∈ range (hnI_a e)
  --> ⊢ ∑ t ∈ range (hnO_a e), hco_a e x✝¹ t * ∑ x ∈ range (nX_a b (hcen_a g)), ∑ l ∈ range (hnI_a e), … * ∑ t_1 ∈ range (hnO_a e), hco_a e l t_1 * W (t + hnO_a e * x✝³) (t_1 + hnO_a e * x) = ∑ y ∈ range (nX_a b (hcen_a g)), ∑ m ∈ range (hnI_a e), … * ∑ t ∈ range (hnO_a e), hco_a e x✝¹ t * ∑ s ∈ range (hnO_a e), hco_a e m s * W (t + hnO_a e * x✝³) (s + hnO_a e * y)
  simp only [mul_sum (range (nX_a _ _)), mul_sum (range (hnI_a e))]; rw [sum_comm]; sc; rw [sum_comm]; sc; rw [mul_sum]; sc; ring
theorem Wsym (d) (Z : ℕ → ℝ) (z y : ℕ) : (if y < z then (if y < z then omg d (Z z + Z y) else 0) else if z < y then (if z < y then omg d (Z y + Z z) else 0) else omg d (Z z + Z z)) = omg d (Z z + Z y) := by
  split_ifs; rfl; rw [add_comm]; /-> h✝¹ : ¬y < z;  h✝ : ¬z < y  ⊢ omg d (Z z + Z z) = omg d (Z z + Z y) -/ rw [show y = z by omega]
def XX (m n p q : ℕ) := Gs_a m (fang_a p) (fang_a q) * xx_a (jgr_a m) n (jgr_a (fang_a p)) (frad_a p) (jgr_a (fang_a q)) (frad_a q)
def Cm (p q : ℕ) := if p < nO_a then if q < nS_a then if fang_a q = fang_a p then DT_a (jgr_a (fang_a p)) (frad_a p) (frad_a q) else 0 else 0 else 0
variable (FD : Dic_a.Facts) (FK : Ker_a.Facts) (FC : Com_a.Facts)
include FK
theorem fib (f : ℕ → ℝ) : ∑ j ∈ range nJ_a, f j = ∑ h ∈ range nGr_a, ∑ j ∈ range nJ_a, if jgr_a j = h then f j else 0 := by
  rw [sum_comm]; /-> ⊢ ∑ j ∈ range nJ_a, f j = ∑ y ∈ range nJ_a, ∑ x ∈ range nGr_a, if jgr_a y = x then f y else 0 -/ exact sum_congr rfl fun j hj => by simp [(FK.2.2.2.2.1 j (mem_range.1 hj)).2.1]
theorem Ap_eq (j g e) : Ap j g e = ∑ m ∈ range nJ_a, if jgr_a m = g then ∑ i ∈ range nJ_a, if jgr_a i = e then Gs_a m j i • (Y (jpol_a m) * Y (jpol_a i)) else 0 else 0 := by
  unfold Ap Ac_a; simp only [zskip]
  --> ⊢ (dp (hdeg_a g + hdeg_a e) fun N A => ∑ x ∈ range nJ_a, if jgr_a x = g then ∑ x_1 ∈ range nJ_a, if jgr_a x_1 = e then Gs_a x j x_1 * ∑ x_2 ∈ range (pdeg (jpol_a x) + 1), ∑ x_3 ∈ range (pdeg (jpol_a x) + 1 - x_2), pco (jpol_a x) x_2 x_3 * ∑ q ∈ range (pdeg (jpol_a x_1) + 1), ∑ b ∈ range (pdeg (jpol_a x_1) + 1 - q), if x_2 + q = N ∧ x_3 + b = A then pco (jpol_a x_1) q b else 0 else 0 else 0) = …
  rw [dp_sum]; refine sum_congr rfl fun m hm => ?_
  --> m : ℕ;  hm : m ∈ range nJ_a
  --> ⊢ (dp (hdeg_a g + hdeg_a e) fun N A => if jgr_a m = g then ∑ x ∈ range nJ_a, if jgr_a x = e then Gs_a m j x * ∑ x_1 ∈ range (pdeg (jpol_a m) + 1), ∑ x_2 ∈ range (pdeg (jpol_a m) + 1 - x_1), pco (jpol_a m) x_1 x_2 * ∑ q ∈ range (pdeg (jpol_a x) + 1), ∑ b ∈ range (pdeg (jpol_a x) + 1 - q), if x_1 + q = N ∧ x_2 + b = A then pco (jpol_a x) q b else 0 else 0 else 0) = …
  by_cases a : jgr_a m = g <;> simp only [a, if_true, if_false]; swap; /-> a : ¬jgr_a m = g  ⊢ (dp (hdeg_a g + hdeg_a e) fun N A => 0) = 0 -/ · simp [dp]
  --> a : jgr_a m = g  ⊢ (dp (hdeg_a g + hdeg_a e) fun N A => …) = …
  rw [dp_sum]; refine sum_congr rfl fun i hi => ?_
  --> i : ℕ;  hi : i ∈ range nJ_a
  --> ⊢ (dp (hdeg_a g + hdeg_a e) fun N A => if jgr_a i = e then Gs_a m j i * ∑ x ∈ range (pdeg (jpol_a m) + 1), ∑ x_1 ∈ range (pdeg (jpol_a m) + 1 - x), pco (jpol_a m) x x_1 * ∑ q ∈ range (pdeg (jpol_a i) + 1), ∑ b ∈ range (pdeg (jpol_a i) + 1 - q), if x + q = N ∧ x_1 + b = A then pco (jpol_a i) q b else 0 else 0) = …
  by_cases b : jgr_a i = e <;> simp only [b, if_true, if_false]; swap; /-> b : ¬jgr_a i = e  ⊢ (dp (hdeg_a g + hdeg_a e) fun N A => 0) = 0 -/ · simp [dp]
  --> b : jgr_a i = e  ⊢ (dp (hdeg_a g + hdeg_a e) fun N A => …) = …
  rw [← a, ← b, ← (FK.2.2.2.2.1 m (mem_range.1 hm)).2.2.1, ← (FK.2.2.2.2.1 i (mem_range.1 hi)).2.2.1]
  --> ⊢ (dp (pdeg (jpol_a m) + pdeg (jpol_a i)) …) = …
  simp only [dp_mul, dp_sum, Y, dp_prod]; congr 1; sc; refine sum_congr rfl fun a ha => ?_
  --> x✝ : x✝¹ ∈ range (pdeg (jpol_a m) + 1);  a : ℕ;  ha : a ∈ range (pdeg (jpol_a m) + 1 - x✝¹)  ⊢ (long)
  congr 1; sc; refine sum_congr rfl fun b hb => dp_one _ _ _ _ _ (.inr ?_)
  --> x✝² : x✝³ ∈ range (pdeg (jpol_a m) + 1);  ha : a ∈ range (pdeg (jpol_a m) + 1 - x✝³)
  --> x✝ : x✝¹ ∈ range (pdeg (jpol_a i) + 1);  b : ℕ;  hb : b ∈ range (pdeg (jpol_a i) + 1 - x✝¹)
  --> ⊢ a + b + (pdeg (jpol_a m) - x✝³ - a + (pdeg (jpol_a i) - x✝¹ - b)) + (x✝³ + x✝¹) = pdeg (jpol_a m) + pdeg (jpol_a i)
  rw [mem_range] at ha hb; /-> ha : a < pdeg (jpol_a m) + 1 - x✝³;  hb : b < pdeg (jpol_a i) + 1 - x✝¹ -/ omega
include FC
theorem Loss_eq {h g e} (hh : h < nGr_a) (hg : g < nGr_a) (he : e < nGr_a) (b) : Loss_a b h g e =
    ∑ j ∈ range nJ_a, if jgr_a j = h then ∑ k ∈ range (hnO_a (jgr_a j)), if pid_a (jgr_a j) k g e = 0 then 0 else Ls j k b g e else 0 := by
  trans ∑ k ∈ range (hnO_a h), if pid_a h k g e = 0 then 0 else ∑ j ∈ range nJ_a, if jgr_a j = h then Ls j k b g e else 0
  swap
  --> ⊢ (∑ k ∈ range (hnO_a h), if pid_a h k g e = 0 then 0 else ∑ j ∈ range nJ_a, if jgr_a j = h then Ls j k b g e else 0) = …
  · trans ∑ k ∈ range (hnO_a h), ∑ j ∈ range nJ_a, if jgr_a j = h then if pid_a h k g e = 0 then 0 else Ls j k b g e else 0
    --> ⊢ … = ∑ k ∈ range (hnO_a h), ∑ j ∈ range nJ_a, if jgr_a j = h then if pid_a h k g e = 0 then 0 else Ls j k b g e else 0
    · sc; /-> x✝ : x✝¹ ∈ range (hnO_a h)  ⊢ (if pid_a h x✝¹ g e = 0 then 0 else ∑ j ∈ range nJ_a, if jgr_a j = h then Ls j x✝¹ b g e else 0) = ∑ j ∈ range nJ_a, if jgr_a j = h then if pid_a h x✝¹ g e = 0 then 0 else Ls j x✝¹ b g e else 0 -/ split_ifs <;> simp
    --> ⊢ (∑ k ∈ range (hnO_a h), ∑ j ∈ range nJ_a, if jgr_a j = h then if pid_a h k g e = 0 then 0 else Ls j k b g e else 0) = …
    · rw [sum_comm]; refine sum_congr rfl fun j _ => ?_
      --> j : ℕ;  x✝ : j ∈ range nJ_a
      --> ⊢ (∑ x ∈ range (hnO_a h), if jgr_a j = h then if pid_a h x g e = 0 then 0 else Ls j x b g e else 0) = …
      by_cases a : jgr_a j = h <;> simp [a]
  --> ⊢ Loss_a b h g e = ∑ k ∈ range (hnO_a h), if pid_a h k g e = 0 then 0 else ∑ j ∈ range nJ_a, if jgr_a j = h then Ls j k b g e else 0
  unfold Loss_a; split_ifs with t
  --> t : ton_a h g e = 0
  --> ⊢ 0 = ∑ k ∈ range (hnO_a h), if pid_a h k g e = 0 then 0 else ∑ j ∈ range nJ_a, if jgr_a j = h then Ls j k b g e else 0
  · rw [sum_eq_zero]; intro k hk
    --> k : ℕ;  hk : k ∈ range (hnO_a h)
    --> ⊢ (if pid_a h k g e = 0 then 0 else ∑ j ∈ range nJ_a, if jgr_a j = h then Ls j k b g e else 0) = 0
    have := FC.2.2.2.2.1 h hh k (mem_range.1 hk) g hg e he
    --> this : if pid_a h k g e = 0 then ∀ n < mnum_a g, ∀ l < hnO_a e, xy_a g n h k e l = 0 else ton_a h g e ≠ 0 ∧ hcen_a g = hcen_a h ∧ hcen_a e = hcen_a h
    split_ifs at this ⊢
    --> h✝ : pid_a h k g e = 0;  this : ∀ n < mnum_a g, ∀ l < hnO_a e, xy_a g n h k e l = 0  ⊢ 0 = 0
    · rfl
    --> h✝ : ¬pid_a h k g e = 0;  this : ton_a h g e ≠ 0 ∧ hcen_a g = hcen_a h ∧ hcen_a e = hcen_a h
    --> ⊢ (∑ j ∈ range nJ_a, if jgr_a j = h then Ls j k b g e else 0) = 0
    · exact (this.1 t).elim
  --> t : ¬ton_a h g e = 0  ⊢ Lossd_a h g e b = …
  simp only [Lossd_a]; refine sum_congr rfl fun k _ => ?_; refine if_congr Iff.rfl rfl (sum_congr rfl fun j hj => if_ctx_congr Iff.rfl (fun a => ?_) fun _ => rfl)
  --> k : ℕ;  x✝ : k ∈ range (hnO_a h);  j : ℕ;  hj : j ∈ range nJ_a;  a : jgr_a j = h  ⊢ (long)
  subst a
  --> hh : jgr_a j < nGr_a;  t : ¬ton_a (jgr_a j) g e = 0;  x✝ : k ∈ range (hnO_a (jgr_a j))  ⊢ (long)
  have d := (FK.2.2.2.2.1 j (mem_range.1 hj)).2.2.1
  --> d : pdeg (jpol_a j) = hdeg_a (jgr_a j)  ⊢ (long)
  have y : an (pdeg (jpol_a j)) (pco (jpol_a j)) (pdeg (jpol_a j)) (pco (jpol_a j)) = yy (jpol_a j) (jpol_a j) := rfl
  simp only [Ls, ip.subl, ip.subr, ip.comm (Ft ..) (Pc ..)]
  simp only [Pc, Ft, Ob, Sh, Ap, Y, Rd_ip _ _ _ _ _ _ _ _ _ (hp _) (hp _), Rd_ip _ _ _ _ _ _ _ _ _ (zp _ _ _) (hp _), Rd_ip _ _ _ _ _ _ _ _ _ (zp _ _ _) (zp _ _ _), y, AA_a, t, if_false, AA_eq]
  by_cases c : hnI_a (jgr_a j) ≤ k ∧ hnI_a e ≤ hnO_a e
  --> c : hnI_a (jgr_a j) ≤ k ∧ hnI_a e ≤ hnO_a e  ⊢ (long)
  · rw [if_pos c, contr2 b c]; simp only [Wsym]; simp only [d]; ring
  --> c : ¬(hnI_a (jgr_a j) ≤ k ∧ hnI_a e ≤ hnO_a e)  ⊢ (long)
  rw [if_neg c]
  rw [sum_sym2 _ _ (fun t s => omg _ (zex_a g e b t + zex_a g e b s)) fun _ _ => by rw [add_comm (zex_a ..)]]
  simp +contextual only [d, ← mem_range, if_true]; (try push_cast); ring
theorem Pc_eq {j k} (hj : j < nJ_a) (hk : k < hnO_a (jgr_a j)) :
    ∑ m ∈ range nJ_a, ∑ n ∈ range (mnum_a (jgr_a m)), ∑ i ∈ range nJ_a, ∑ l ∈ range (hnO_a (jgr_a i)), (Gs_a m j i * xy_a (jgr_a m) n (jgr_a j) k (jgr_a i) l) • mul (Gm m n) (Ob i l)
    = ∑ b ∈ range nB_a, ∑ g ∈ range nGr_a, ∑ e ∈ range nGr_a, if pid_a (jgr_a j) k g e = 0 then 0 else Pc j k b g e := by
  ext x
  --> x : Space  ⊢ (∑ m ∈ range nJ_a, …).f x = (∑ b ∈ range nB_a, …).f x
  let T (g e : ℕ) := ∑ n ∈ range (mnum_a g), ∑ l ∈ range (hnO_a e), xy_a g n (jgr_a j) k e l *
    ((∑ b ∈ range nB_a, ∑ z ∈ range (nX_a b (hcen_a g)), gco_a g n b z * gs (gex_a (hcen_a g) b z) (ce (hcen_a g)) x) * ∑ t ∈ range (hnE_a e), hco_a e l t * gs (hex_a e t) (ce (hcen_a e)) x)
  trans ∑ g ∈ range nGr_a, ∑ e ∈ range nGr_a, T g e * ∑ m ∈ range nJ_a, if jgr_a m = g then ∑ i ∈ range nJ_a, if jgr_a i = e then
    Gs_a m j i * (ev (ce (hcen_a g)) x (Y (jpol_a m)) * ev (ce (hcen_a e)) x (Y (jpol_a i))) else 0 else 0
  --> ⊢ … = ∑ g ∈ range nGr_a, ∑ e ∈ range nGr_a, T g e * ∑ m ∈ range nJ_a, if jgr_a m = g then ∑ i ∈ range nJ_a, if jgr_a i = e then Gs_a m j i * ((ev (ce (hcen_a g)) x) (Y (jpol_a m)) * (ev (ce (hcen_a e)) x) (Y (jpol_a i))) else 0 else 0
  · simp only [f_sum, f_smul, f_mul]; rw [fib FK]; sc; simp only [mul_sum]; rw [sum_comm]; sc
    --> x✝² : x✝³ ∈ range nGr_a;  x✝ : x✝¹ ∈ range nJ_a  ⊢ (long)
    split_ifs with a; swap; /-> a : ¬jgr_a x✝¹ = x✝³  ⊢ 0 = ∑ x ∈ range nGr_a, T x✝³ x * 0 -/ · simp
    --> a : jgr_a x✝¹ = x✝³
    --> ⊢ ∑ x_1 ∈ range (mnum_a (jgr_a x✝¹)), ∑ i ∈ range nJ_a, ∑ i_1 ∈ range (hnO_a (jgr_a i)), Gs_a x✝¹ j i * xy_a (jgr_a x✝¹) x_1 (jgr_a j) k (jgr_a i) i_1 * ((Gm x✝¹ x_1).f x * (Ob i i_1).f x) = ∑ x_1 ∈ range nGr_a, T x✝³ x_1 * ∑ i ∈ range nJ_a, if jgr_a i = x_1 then Gs_a x✝¹ j i * ((ev (ce (hcen_a x✝³)) x) (Y (jpol_a x✝¹)) * (ev (ce (hcen_a x_1)) x) (Y (jpol_a i))) else 0
    rw [sum_comm, fib FK]; sc; rw [mul_sum]; sc
    --> x✝⁶ : x✝⁷ ∈ range nGr_a;  x✝⁴ : x✝⁵ ∈ range nJ_a;  a : jgr_a x✝⁵ = x✝⁷
    --> ⊢ (if jgr_a x✝¹ = x✝³ then ∑ x_1 ∈ range (mnum_a (jgr_a x✝⁵)), ∑ i ∈ range (hnO_a (jgr_a x✝¹)), Gs_a x✝⁵ j x✝¹ * xy_a (jgr_a x✝⁵) x_1 (jgr_a j) k (jgr_a x✝¹) i * ((Gm x✝⁵ x_1).f x * (Ob x✝¹ i).f x) else 0) = T x✝⁷ x✝³ * if jgr_a x✝¹ = x✝³ then Gs_a x✝⁵ j x✝¹ * ((ev (ce (hcen_a x✝⁷)) x) (Y (jpol_a x✝⁵)) * …) else 0
    split_ifs with b; swap; /-> b : ¬jgr_a x✝¹ = x✝³  ⊢ 0 = T x✝⁷ x✝³ * 0 -/ · simp
    --> b : jgr_a x✝¹ = x✝³  ⊢ … = T x✝⁷ x✝³ * (Gs_a x✝⁵ j x✝¹ * …)
    subst a b
    --> x✝² : x✝³ ∈ range nJ_a;  x✝¹ : jgr_a x✝⁵ ∈ range nGr_a;  x✝ : jgr_a x✝³ ∈ range nGr_a
    --> ⊢ ∑ x_1 ∈ range (mnum_a (jgr_a x✝⁵)), ∑ i ∈ range (hnO_a (jgr_a x✝³)), Gs_a x✝⁵ j x✝³ * xy_a (jgr_a x✝⁵) x_1 (jgr_a j) k (jgr_a x✝³) i * ((Gm x✝⁵ x_1).f x * (Ob x✝³ i).f x) = T (jgr_a x✝⁵) (jgr_a x✝³) * (Gs_a x✝⁵ j x✝³ * ((ev (ce (hcen_a (jgr_a x✝⁵))) x) (Y (jpol_a x✝⁵)) * (ev (ce (hcen_a (jgr_a x✝³))) x) (Y (jpol_a x✝³))))
    simp only [T]; rw [sum_mul]; sc; rw [sum_mul]; sc
    --> x✝⁸ : x✝⁹ ∈ range nJ_a;  x✝⁶ : x✝⁷ ∈ range nJ_a;  x✝⁵ : jgr_a x✝⁹ ∈ range nGr_a
    --> x✝⁴ : jgr_a x✝⁷ ∈ range nGr_a;  x✝² : x✝³ ∈ range (mnum_a (jgr_a x✝⁹))
    --> x✝ : x✝¹ ∈ range (hnO_a (jgr_a x✝⁷))  ⊢ (long)
    simp only [Gm, Ob, Sh, Rd, f_sum, f_smul, f_pg (gp _ _ _), f_pg (hp _ _), jcen_a, mul_left_comm (gco_a ..), mul_left_comm (hco_a ..), ← mul_sum]; ring
  --> ⊢ (∑ g ∈ range nGr_a, ∑ e ∈ range nGr_a, T g e * ∑ m ∈ range nJ_a, if jgr_a m = g then ∑ i ∈ range nJ_a, if jgr_a i = e then Gs_a m j i * ((ev (ce (hcen_a g)) x) (Y (jpol_a m)) * (ev (ce (hcen_a e)) x) (Y (jpol_a i))) else 0 else 0) = …
  simp only [f_sum]; symm; rw [sum_comm]; refine sum_congr rfl fun g hg => ?_
  --> g : ℕ;  hg : g ∈ range nGr_a
  --> ⊢ ∑ x_1 ∈ range nB_a, ∑ i ∈ range nGr_a, (if pid_a (jgr_a j) k g i = 0 then 0 else Pc j k x_1 g i).f x = …
  rw [sum_comm]; refine sum_congr rfl fun e he => ?_
  --> e : ℕ;  he : e ∈ range nGr_a
  --> ⊢ ∑ x_1 ∈ range nB_a, (if pid_a (jgr_a j) k g e = 0 then 0 else Pc j k x_1 g e).f x = …
  have := FC.2.2.2.2.1 _ (FK.2.2.2.2.1 j hj).2.1 k hk g (mem_range.1 hg) e (mem_range.1 he)
  --> this : if pid_a (jgr_a j) k g e = 0 then ∀ n < mnum_a g, ∀ l < hnO_a e, xy_a g n (jgr_a j) k e l = 0 else ton_a (jgr_a j) g e ≠ 0 ∧ hcen_a g = hcen_a (jgr_a j) ∧ hcen_a e = hcen_a (jgr_a j)
  by_cases a : pid_a (jgr_a j) k g e = 0 <;> simp only [a, if_true, if_false] at this ⊢
  --> a : pid_a (jgr_a j) k g e = 0;  this : ∀ n < mnum_a g, ∀ l < hnO_a e, xy_a g n (jgr_a j) k e l = 0
  --> ⊢ ∑ x_1 ∈ range nB_a, H.f 0 x = …
  · rw [show T g e = 0 from sum_eq_zero fun n hn => sum_eq_zero fun l hl => by simp [this n (mem_range.1 hn) l (mem_range.1 hl)]]; /-> ⊢ ∑ x_1 ∈ range nB_a, H.f 0 x = 0 * … -/ simp
  --> a : ¬pid_a (jgr_a j) k g e = 0
  --> this : ton_a (jgr_a j) g e ≠ 0 ∧ hcen_a g = hcen_a (jgr_a j) ∧ hcen_a e = hcen_a (jgr_a j)
  --> ⊢ ∑ x_1 ∈ range nB_a, (Pc j k x_1 g e).f x = …
  obtain ⟨-, c1, c2⟩ := this
  --> c1 : hcen_a g = hcen_a (jgr_a j);  c2 : hcen_a e = hcen_a (jgr_a j)
  trans T g e * ev (ce (jcen_a j)) x (Ap j g e)
  swap
  --> ⊢ T g e * (ev (ce (jcen_a j)) x) (Ap j g e) = …
  · simp only [Ap_eq FK, map_sum, apply_ite (ev _ x), map_smul, map_mul, map_zero, c1, c2, jcen_a, smul_eq_mul]
  --> ⊢ ∑ x_1 ∈ range nB_a, (Pc j k x_1 g e).f x = T g e * (ev (ce (jcen_a j)) x) (Ap j g e)
  obtain ⟨l1, -, l2⟩ := FC.1.2.2 e (mem_range.1 he)
  --> l1 : hnO_a e ≤ hnE_a e;  l2 : ∀ k < hnO_a e, ∀ t < hnE_a e, t < hnO_a e ∨ hco_a e k t = 0
  have cut : ∀ l ∈ range (hnO_a e), ∑ t ∈ range (hnE_a e), hco_a e l t * gs (hex_a e t) (ce (hcen_a e)) x = ∑ t ∈ range (hnO_a e), hco_a e l t * gs (hex_a e t) (ce (hcen_a e)) x :=
    fun l hl => (sum_subset (range_mono l1) fun t a b => by simp [(l2 l (mem_range.1 hl) t (mem_range.1 a)).resolve_left (by simpa using b)]).symm
  simp +contextual only [T, cut]
  --> ⊢ … = (∑ x_1 ∈ range (mnum_a g), ∑ x_2 ∈ range (hnO_a e), xy_a g x_1 (jgr_a j) k e x_2 * ((∑ b ∈ range nB_a, ∑ z ∈ range (nX_a b (hcen_a g)), gco_a g x_1 b z * gs (gex_a (hcen_a g) b z) (ce (hcen_a g)) x) * ∑ t ∈ range (hnO_a e), hco_a e x_2 t * gs (hex_a e t) (ce (hcen_a e)) x)) * (ev (ce (jcen_a j)) x) (Ap j g e)
  simp only [sum_mul (range nB_a), mul_sum (range nB_a), sum_comm (t := range nB_a)]; refine sum_congr rfl fun b _ => ?_
  --> b : ℕ;  x✝ : b ∈ range nB_a
  --> ⊢ (Pc j k b g e).f x = (∑ x_1 ∈ range (mnum_a g), ∑ x_2 ∈ range (hnO_a e), xy_a g x_1 (jgr_a j) k e x_2 * ((∑ z ∈ range (nX_a b (hcen_a g)), …) * …)) * (ev (ce (jcen_a j)) x) (Ap j g e)
  simp only [sum_mul_sum (range (nX_a _ _)), ← sum_range_div_mod (nX_a _ _), mul_sum, sum_comm (t := range (nX_a _ _ * _))]
  --> ⊢ (Pc j k b g e).f x = (∑ y ∈ range (nX_a b (hcen_a g) * hnO_a e), ∑ x_1 ∈ range (mnum_a g), ∑ x_2 ∈ range (hnO_a e), xy_a g x_1 (jgr_a j) k e x_2 * (gco_a g x_1 b (y / hnO_a e) * gs (gex_a (hcen_a g) b (y / hnO_a e)) (ce (hcen_a g)) x * (hco_a e x_2 (y % hnO_a e) * gs (hex_a e (y % hnO_a e)) (ce (hcen_a e)) x))) * (ev (ce (jcen_a j)) x) (Ap j g e)
  simp only [Pc, Rd, f_sum, f_smul, f_pg (zp _ _ _ _)]
  --> ⊢ ∑ i ∈ range (nX_a b (hcen_a g) * hnO_a e), (∑ n ∈ range (mnum_a g), gco_a g n b (i / hnO_a e) * yo_a (jgr_a j) k g e n (i % hnO_a e)) * ((ev (ce (jcen_a j)) x) (Ap j g e) * gs (zex_a g e b i) (ce (jcen_a j)) x) = …
  simp only [yo_a, zex_a, gs_add, mul_sum, sum_mul, c1, c2, jcen_a]; scr
include FD
theorem F_Ob {j k} (hj : j < nJ_a) (hk : k < hnF_a (jgr_a j)) : F (fid_a j k) = Ob j k := by
  obtain ⟨-, -, -, -, a, b, c⟩ := FC.2.1 j hj k hk
  --> a : fsh_a (fid_a j k) = hsh_a (jgr_a j) k;  b : flen_a (hsh_a (jgr_a j) k) = hnE_a (jgr_a j)
  --> c : ∀ t < hnE_a (jgr_a j), gtyp_a (fdic_a (fid_a j k) t) = 0 ∧ gpol_a (fdic_a (fid_a j k) t) = jpol_a j ∧ gexp_a (fdic_a (fid_a j k) t) = hexp_a (jgr_a j) t ∧ ecen_a (hexp_a (jgr_a j) t) = jcen_a j
  rw [F, a, b]; refine sum_congr rfl fun t ht => ?_
  --> t : ℕ;  ht : t ∈ range (hnE_a (jgr_a j))
  --> ⊢ fco_a (hsh_a (jgr_a j) k) t • D (fdic_a (fid_a j k) t) = hco_a (jgr_a j) k t • pg (ce (jcen_a j)) (Y (jpol_a j)) (hex_a (jgr_a j) t)
  obtain ⟨c, d, e, f⟩ := c t (mem_range.1 ht)
  --> c : gtyp_a (fdic_a (fid_a j k) t) = 0;  d : gpol_a (fdic_a (fid_a j k) t) = jpol_a j
  --> e : gexp_a (fdic_a (fid_a j k) t) = hexp_a (jgr_a j) t;  f : ecen_a (hexp_a (jgr_a j) t) = jcen_a j
  rw [D0 FD c, d, e, P0, f]; /-> ⊢ fco_a (hsh_a (jgr_a j) k) t • pg (ce (jcen_a j)) (Y (jpol_a j)) (eex_a (hexp_a (jgr_a j) t)) = … -/ rfl
theorem orb (f : ℕ → ℕ → H → ℝ) : ∑ p ∈ range nO_a, f (fang_a p) (frad_a p) (F p) = ∑ j ∈ range nJ_a, ∑ k ∈ range (hnO_a (jgr_a j)), f j k (Ob j k) := by
  have l {j k} (hj : j < nJ_a) (hk : k < hnO_a (jgr_a j)) := hk.trans_le (FC.1.2.2 _ (FK.2.2.2.2.1 j hj).2.1).2.1
  --> l : ∀ {j k : ℕ}, j < nJ_a → k < hnO_a (jgr_a j) → k < hnF_a (jgr_a j)
  have a := fun p (hp : p ∈ range nO_a) => FC.2.2.2.1 p (mem_range.1 hp)
  --> a : ∀ p ∈ range nO_a, fang_a p < nJ_a ∧ frad_a p < hnO_a (jgr_a (fang_a p)) ∧ (p < nI_a ∨ hnI_a (jgr_a (fang_a p)) ≤ frad_a p)
  have E : Enum (range nO_a) fang_a frad_a nJ_a (fun j => hnO_a (jgr_a j)) fid_a := ⟨fun p hp _ => ⟨(a p hp).2.1, (FC.2.2.1 p ((mem_range.1 hp).trans_le FC.1.2.1)).2⟩, fun j hj k hk => by
    --> j : ℕ;  hj : j < nJ_a;  k : ℕ;  hk : k < hnO_a (jgr_a j)
    --> ⊢ fid_a j k ∈ range nO_a ∧ fang_a (fid_a j k) = j ∧ frad_a (fid_a j k) = k
    obtain ⟨-, a, b, c, -⟩ := FC.2.1 j hj k (l hj hk); /-> a : fang_a (fid_a j k) = j;  b : frad_a (fid_a j k) = k;  c : fid_a j k < nO_a ∨ hnO_a (jgr_a j) ≤ k -/ exact ⟨mem_range.2 (by omega), a, b⟩⟩
  rw [E.all _ fun p hp h => (h (a p hp).1).elim]
  --> ⊢ ∑ c ∈ range nJ_a, ∑ k ∈ range (hnO_a (jgr_a c)), f (fang_a (fid_a c k)) (frad_a (fid_a c k)) (F (fid_a c k)) = …
  refine sum_congr rfl fun j hj => sum_congr rfl fun k hk => ?_
  --> j : ℕ;  hj : j ∈ range nJ_a;  k : ℕ;  hk : k ∈ range (hnO_a (jgr_a j))
  --> ⊢ f (fang_a (fid_a j k)) (frad_a (fid_a j k)) (F (fid_a j k)) = f j k (Ob j k)
  rw [mem_range] at hj hk
  --> hj : j < nJ_a;  hk : k < hnO_a (jgr_a j)
  simp only [E.b j hj k hk, F_Ob FD FK FC hj (l hj hk)]
theorem commut {Φ} (n1 : fi.b Φ Φ = 1) (s) :
    lossT_a + ∑ p ∈ range nO_a, ∑ q ∈ range nS_a, (if fang_a q = fang_a p then DT_a (jgr_a (fang_a p)) (frad_a p) (frad_a q) else 0) * (gam Φ s).b (F p) (F q) ≤
    ∑ m ∈ range nJ_a, ∑ n ∈ range (mnum_a (jgr_a m)), ∑ p ∈ range nI_a, ∑ q ∈ range nO_a, XX m n p q *
      ((gam Φ s).b (mul (Gm m n) (F q)) (F p) - (gam Φ s).b (mul (Gm m n) (F p)) (F q)) := by
  have ev := err_v n1 s
  --> ev : ∀ (e o : H) {d : ℝ}, 0 < d → ∀ (ν : ℝ), ν = 0 ∨ ν = 1 → ν * (ip.b e o - d * ip.b o o) - ip.b e e / (4 * d) + (2 * ν - 1) * d * (gam Φ s).b o o ≤ (gam Φ s).b e o
  generalize gam Φ s = G at *
  --> G : Bil H
  --> ev : ∀ (e o : H) {d : ℝ}, 0 < d → ∀ (ν : ℝ), ν = 0 ∨ ν = 1 → … + (2 * ν - 1) * d * G.b o o ≤ G.b e o
  --> ⊢ lossT_a + ∑ p ∈ range nO_a, ∑ q ∈ range nS_a, … * G.b (F p) (F q) ≤ ∑ m ∈ range nJ_a, ∑ n ∈ range (mnum_a (jgr_a m)), ∑ p ∈ range nI_a, ∑ q ∈ range nO_a, XX m n p q * (G.b (mul (Gm m n) (F q)) (F p) - G.b (mul (Gm m n) (F p)) (F q))
  have e1 (m n) : ∑ p ∈ range nI_a, ∑ q ∈ range nO_a, XX m n p q * (G.b (mul (Gm m n) (F q)) (F p) - G.b (mul (Gm m n) (F p)) (F q)) =
      ∑ p ∈ range nO_a, ∑ i ∈ range nJ_a, ∑ l ∈ range (hnO_a (jgr_a i)), Gs_a m (fang_a p) i * xy_a (jgr_a m) n (jgr_a (fang_a p)) (frad_a p) (jgr_a i) l * G.b (mul (Gm m n) (Ob i l)) (F p) := by
    rw [sum_subset (range_mono FC.1.1) fun p a b => by
      --> p : ℕ;  a : p ∈ range nO_a;  b : p ∉ range nI_a
      --> ⊢ ∑ q ∈ range nO_a, XX m n p q * (G.b (mul (Gm m n) (F q)) (F p) - G.b (mul (Gm m n) (F p)) (F q)) = 0
      simp [XX, xx_a, ((FC.2.2.2.1 p (mem_range.1 a)).2.2.resolve_left (by simpa using b)).not_gt]]
    --> ⊢ ∑ x ∈ range nO_a, ∑ q ∈ range nO_a, XX m n x q * (G.b (mul (Gm m n) (F q)) (F x) - G.b (mul (Gm m n) (F x)) (F q)) = …
    simp only [mul_sub, sum_sub_distrib]; nth_rw 2 [sum_comm]; rw [← sum_sub_distrib]; refine sum_congr rfl fun p _ => ?_
    --> p : ℕ;  x✝ : p ∈ range nO_a
    --> ⊢ ∑ x ∈ range nO_a, XX m n p x * G.b (mul (Gm m n) (F x)) (F p) - ∑ x ∈ range nO_a, XX m n x p * G.b (mul (Gm m n) (F x)) (F p) = …
    rw [← orb FD FK FC fun i l u => Gs_a m (fang_a p) i * xy_a (jgr_a m) n (jgr_a (fang_a p)) (frad_a p) (jgr_a i) l * G.b (mul (Gm m n) u) (F p), ← sum_sub_distrib]
    --> ⊢ ∑ x ∈ range nO_a, (… - …) = ∑ p_1 ∈ range nO_a, Gs_a m (fang_a p) (fang_a p_1) * xy_a (jgr_a m) n (jgr_a (fang_a p)) (frad_a p) (jgr_a (fang_a p_1)) (frad_a p_1) * G.b (mul (Gm m n) (F p_1)) (F p)
    refine sum_congr rfl fun q _ => ?_
    --> q : ℕ;  x✝ : q ∈ range nO_a
    --> ⊢ XX m n p q * G.b (mul (Gm m n) (F q)) (F p) - XX m n q p * G.b (mul (Gm m n) (F q)) (F p) = Gs_a m (fang_a p) (fang_a q) * xy_a (jgr_a m) n (jgr_a (fang_a p)) (frad_a p) (jgr_a (fang_a q)) (frad_a q) * G.b (mul (Gm m n) (F q)) (F p)
    rw [XX, XX, xy_a, show Gs_a m (fang_a q) (fang_a p) = Gs_a m (fang_a p) (fang_a q) by simp only [Gs_a, min_comm, max_comm, and_comm]]; ring
  have e2 : lossT_a = ∑ p ∈ range nO_a, ∑ b ∈ range nB_a, ∑ g ∈ range nGr_a, ∑ e ∈ range nGr_a, if pid_a (jgr_a (fang_a p)) (frad_a p) g e = 0 then 0 else Ls (fang_a p) (frad_a p) b g e := by
    rw [sum_comm, lossT_a]; refine sum_congr rfl fun b _ => ?_
    --> b : ℕ;  x✝ : b ∈ range nB_a
    --> ⊢ ∑ h ∈ range nGr_a, ∑ g ∈ range nGr_a, ∑ e ∈ range nGr_a, Loss_a b h g e = ∑ x ∈ range nO_a, ∑ g ∈ range nGr_a, ∑ e ∈ range nGr_a, if pid_a (jgr_a (fang_a x)) (frad_a x) g e = 0 then 0 else Ls (fang_a x) (frad_a x) b g e
    rw [sum_comm, sum_comm (s := range nO_a)]; refine sum_congr rfl fun g hg => ?_
    --> g : ℕ;  hg : g ∈ range nGr_a
    --> ⊢ ∑ x ∈ range nGr_a, ∑ e ∈ range nGr_a, Loss_a b x g e = ∑ x ∈ range nO_a, …
    rw [sum_comm, sum_comm (s := range nO_a)]; refine sum_congr rfl fun e he => ?_
    --> e : ℕ;  he : e ∈ range nGr_a  ⊢ ∑ x ∈ range nGr_a, Loss_a b x g e = ∑ x ∈ range nO_a, …
    rw [orb FD FK FC fun j k _ => if pid_a (jgr_a j) k g e = 0 then 0 else Ls j k b g e, fib FK]
    --> ⊢ ∑ x ∈ range nGr_a, Loss_a b x g e = ∑ h ∈ range nGr_a, ∑ j ∈ range nJ_a, if jgr_a j = h then ∑ k ∈ range (hnO_a (jgr_a j)), if pid_a (jgr_a j) k g e = 0 then 0 else Ls j k b g e else 0
    exact sum_congr rfl fun h hh => Loss_eq FK FC (mem_range.1 hh) (mem_range.1 hg) (mem_range.1 he) b
  simp only [e1]; simp only [sum_comm (t := range nO_a)]; rw [e2, ← sum_add_distrib]
  refine sum_le_sum fun p hp => ?_
  --> p : ℕ;  hp : p ∈ range nO_a
  --> ⊢ (∑ b ∈ range nB_a, ∑ g ∈ range nGr_a, ∑ e ∈ range nGr_a, if pid_a (jgr_a (fang_a p)) (frad_a p) g e = 0 then 0 else Ls (fang_a p) (frad_a p) b g e) + … ≤ ∑ x ∈ range nJ_a, ∑ x_1 ∈ range (mnum_a (jgr_a x)), ∑ i ∈ range nJ_a, ∑ l ∈ range (hnO_a (jgr_a i)), Gs_a x (fang_a p) i * xy_a (jgr_a x) x_1 (jgr_a (fang_a p)) (frad_a p) (jgr_a i) l * G.b (mul (Gm x x_1) (Ob i l)) (F p)
  rw [mem_range] at hp
  --> hp : p < nO_a
  obtain ⟨hj, hk, -⟩ := FC.2.2.2.1 p hp
  --> hj : fang_a p < nJ_a;  hk : frad_a p < hnO_a (jgr_a (fang_a p))
  obtain ⟨hk', e⟩ := FC.2.2.1 p (hp.trans_le FC.1.2.1)
  --> hk' : frad_a p < hnF_a (jgr_a (fang_a p));  e : fid_a (fang_a p) (frad_a p) = p
  have o := F_Ob FD FK FC hj hk'
  --> o : F (fid_a (fang_a p) (frad_a p)) = Ob (fang_a p) (frad_a p)
  rw [e] at o; rw [o]; clear e o
  --> ⊢ … + ∑ q ∈ range nS_a, … * G.b (Ob (fang_a p) (frad_a p)) (F q) ≤ ∑ x ∈ range nJ_a, ∑ x_1 ∈ range (mnum_a (jgr_a x)), ∑ i ∈ range nJ_a, ∑ l ∈ range (hnO_a (jgr_a i)), … * G.b (mul (Gm x x_1) (Ob i l)) (Ob (fang_a p) (frad_a p))
  generalize fang_a p = j at *; generalize frad_a p = k at *
  --> j : ℕ;  hj : j < nJ_a;  k : ℕ;  hk : k < hnO_a (jgr_a j);  hk' : k < hnF_a (jgr_a j)
  --> ⊢ (∑ b ∈ range nB_a, ∑ g ∈ range nGr_a, ∑ e ∈ range nGr_a, if pid_a (jgr_a j) k g e = 0 then 0 else Ls j k b g e) + ∑ q ∈ range nS_a, (if fang_a q = j then DT_a (jgr_a j) k (frad_a q) else 0) * G.b (Ob j k) (F q) ≤ ∑ x ∈ range nJ_a, ∑ x_1 ∈ range (mnum_a (jgr_a x)), ∑ i ∈ range nJ_a, ∑ l ∈ range (hnO_a (jgr_a i)), Gs_a x j i * xy_a (jgr_a x) x_1 (jgr_a j) k (jgr_a i) l * G.b (mul (Gm x x_1) (Ob i l)) (Ob j k)
  have pe := congrArg (G.b · (Ob j k)) (Pc_eq FK FC hj hk)
  --> pe : G.b (∑ m ∈ range nJ_a, ∑ n ∈ range (mnum_a (jgr_a m)), ∑ i ∈ range nJ_a, ∑ l ∈ range (hnO_a (jgr_a i)), (Gs_a m j i * xy_a (jgr_a m) n (jgr_a j) k (jgr_a i) l) • mul (Gm m n) (Ob i l)) (Ob j k) = G.b (∑ b ∈ range nB_a, ∑ g ∈ range nGr_a, ∑ e ∈ range nGr_a, if pid_a (jgr_a j) k g e = 0 then 0 else Pc j k b g e) (Ob j k)
  simp only [G.suml, G.smull] at pe
  --> pe : ∑ x ∈ range nJ_a, ∑ x_1 ∈ range (mnum_a (jgr_a x)), ∑ x_2 ∈ range nJ_a, ∑ x_3 ∈ range (hnO_a (jgr_a x_2)), Gs_a x j x_2 * xy_a (jgr_a x) x_1 (jgr_a j) k (jgr_a x_2) x_3 * G.b (mul (Gm x x_1) (Ob x_2 x_3)) (Ob j k) = ∑ x ∈ range nB_a, ∑ x_1 ∈ range nGr_a, ∑ i ∈ range nGr_a, G.b (if pid_a (jgr_a j) k x_1 i = 0 then 0 else Pc j k x x_1 i) (Ob j k)
  have e3 : ∑ q ∈ range nS_a, (if fang_a q = j then DT_a (jgr_a j) k (frad_a q) else 0) * G.b (Ob j k) (F q) = ∑ l ∈ range (hnF_a (jgr_a j)), DT_a (jgr_a j) k l * G.b (Ob j l) (Ob j k) := by
    simp only [ite_mul, zero_mul]
    --> ⊢ (∑ x ∈ range nS_a, if fang_a x = j then DT_a (jgr_a j) k (frad_a x) * G.b (Ob j k) (F x) else 0) = …
    rw [sum_enum (pos := frad_a) (m := fid_a j) (n := hnF_a (jgr_a j)) (B := fang_a) (c := j) (fun q hq e => by subst e; exact FC.2.2.1 q (mem_range.1 hq)) fun l hl =>
      have := FC.2.1 j hj l hl; ⟨mem_range.2 this.1, this.2.1, this.2.2.1⟩]
    --> ⊢ ∑ k_1 ∈ range (hnF_a (jgr_a j)), DT_a (jgr_a j) k (frad_a (fid_a j k_1)) * G.b (Ob j k) (F (fid_a j k_1)) = …
    exact sum_congr rfl fun l hl => by rw [(FC.2.1 j hj l (mem_range.1 hl)).2.2.1, F_Ob FD FK FC hj (mem_range.1 hl), G.comm]
  rw [pe, e3]; simp only [DT_a, sum_mul, sum_comm (s := range (hnF_a _)), ← sum_add_distrib]
  refine sum_le_sum fun b _ => sum_le_sum fun g _ => sum_le_sum fun e _ => ?_
  --> b : ℕ;  x✝² : b ∈ range nB_a;  g : ℕ;  x✝¹ : g ∈ range nGr_a;  e : ℕ;  x✝ : e ∈ range nGr_a
  --> ⊢ (if pid_a (jgr_a j) k g e = 0 then 0 else Ls j k b g e) + ∑ x ∈ range (hnF_a (jgr_a j)), (if pid_a (jgr_a j) k g e = 0 then 0 else dfit_a (pid_a (jgr_a j) k g e) b x + if k = x then (2 * occn_a (jgr_a j) k - 1) * eta_a (pid_a (jgr_a j) k g e) b else 0) * G.b (Ob j x) (Ob j k) ≤ G.b (if pid_a (jgr_a j) k g e = 0 then 0 else Pc j k b g e) (Ob j k)
  by_cases a : pid_a (jgr_a j) k g e = 0 <;> simp only [a, if_true, if_false]; /-> a : pid_a (jgr_a j) k g e = 0  ⊢ 0 + ∑ x ∈ range (hnF_a (jgr_a j)), 0 * G.b (Ob j x) (Ob j k) ≤ G.b 0 (Ob j k) -/ · simp
  --> a : ¬pid_a (jgr_a j) k g e = 0
  --> ⊢ Ls j k b g e + ∑ x ∈ range (hnF_a (jgr_a j)), (dfit_a (pid_a (jgr_a j) k g e) b x + …) * G.b (Ob j x) (Ob j k) ≤ G.b (Pc j k b g e) (Ob j k)
  have := ev (Pc j k b g e - Ft j k b g e) (Ob j k) (d := eta_a (pid_a (jgr_a j) k g e) b) (lt_max_of_lt_right (by norm_num)) (occn_a (jgr_a j) k) (by unfold occn_a; /-> ⊢ ↑(if k < hnI_a (jgr_a j) then 1 else 0) = 0 ∨ ↑(if k < hnI_a (jgr_a j) then 1 else 0) = 1 -/ split_ifs <;> simp)
  --> this : occn_a (jgr_a j) k * (ip.b (Pc j k b g e - Ft j k b g e) (Ob j k) - eta_a (pid_a (jgr_a j) k g e) b * ip.b (Ob j k) (Ob j k)) - ip.b (Pc j k b g e - Ft j k b g e) (Pc j k b g e - Ft j k b g e) / (4 * eta_a (pid_a (jgr_a j) k g e) b) + (2 * occn_a (jgr_a j) k - 1) * eta_a (pid_a (jgr_a j) k g e) b * G.b (Ob j k) (Ob j k) ≤ G.b (Pc j k b g e - Ft j k b g e) (Ob j k)
  rw [← Ls, G.subl, Ft_eq] at this
  --> this : Ls j k b g e + … ≤ G.b (Pc j k b g e) (Ob j k) - G.b (∑ l ∈ range (hnF_a (jgr_a j)), dfit_a (pid_a (jgr_a j) k g e) b l • Ob j l) (Ob j k)
  simp only [G.suml, G.smull] at this; (try push_cast)
  --> this : … ≤ G.b (Pc j k b g e) (Ob j k) - ∑ x ∈ range (hnF_a (jgr_a j)), dfit_a (pid_a (jgr_a j) k g e) b x * G.b (Ob j x) (Ob j k)
  simp only [add_mul, sum_add_distrib, ite_mul, zero_mul, sum_ite_eq, mem_range, hk', if_true]; /-> ⊢ Ls j k b g e + (∑ x ∈ range (hnF_a (jgr_a j)), dfit_a (pid_a (jgr_a j) k g e) b x * G.b (Ob j x) (Ob j k) + … * G.b (Ob j k) (Ob j k)) ≤ G.b (Pc j k b g e) (Ob j k) -/ linarith
end NF.Sa
end
end

-- Module Low_a
def Low_a.Facts : Prop :=
  (((((Numerics.«kinc_a» (0 : ℕ)) + (Numerics.«kinc_a» (1 : ℕ))) + ((8 : ℝ) * ((Numerics.«hardyc_a» (0 : ℕ)) + (Numerics.«hardyc_a» (1 : ℕ))))) ≤ (1 : ℝ)) ∧ (∀ «p» : ℕ, «p» < (Numerics.«nO_a») → ((Numerics.«So_a» «p» «p») ≤ (2 : ℝ)))) ∧
  (∀ «i» : ℕ, «i» < … (the rest restates the numerics in Lean)
section
noncomputable section
namespace NF.Sa
open QM Finset Numerics
set_option maxHeartbeats 1000000
def S4 (f : ℕ → ℕ → ℕ → ℕ → ℝ) := ∑ i ∈ range nI_a, ∑ a ∈ range nO_a, ∑ j ∈ range nI_a, ∑ b ∈ range nO_a, f i a j b
theorem S4_add (f g) : S4 f + S4 g = S4 fun i a j b => f i a j b + g i a j b := by simp only [S4, sum_add_distrib]
theorem S4_sub (f g) : S4 f - S4 g = S4 fun i a j b => f i a j b - g i a j b := by simp only [S4, sum_sub_distrib]
theorem S4_le {f g} (h : ∀ i < nI_a, ∀ a < nO_a, ∀ j < nI_a, ∀ b < nO_a, f i a j b ≤ g i a j b) : S4 f ≤ S4 g :=
  sum_le_sum fun i hi => sum_le_sum fun a ha => sum_le_sum fun j hj => sum_le_sum fun b hb => by rw [mem_range] at *; /-> hi : i < nI_a;  ha : a < nO_a;  hj : j < nI_a;  hb : b < nO_a  ⊢ f i a j b ≤ g i a j b -/ apply h <;> assumption
theorem S4_sum (s : Finset ℕ) (f : ℕ → ℕ → ℕ → ℕ → ℕ → ℝ) : ∑ m ∈ s, S4 (f m) = S4 fun i a j b => ∑ m ∈ s, f m i a j b := by simp only [S4, sum_comm (s := s)]
theorem S4_oo (f) : S4 f = ∑ i ∈ range nI_a, ∑ j ∈ range nI_a, ∑ a ∈ range nO_a, ∑ b ∈ range nO_a, f i a j b := sum_congr rfl fun _ _ => sum_comm
theorem S4_sw (f) : S4 f = S4 fun i a j b => f j a i b := by rw [S4_oo, S4_oo, sum_comm]
theorem sc4 (s t u v : Finset ℕ) (f : ℕ → ℕ → ℕ → ℕ → ℝ) : ∑ a ∈ s, ∑ b ∈ t, ∑ c ∈ u, ∑ d ∈ v, f a b c d = ∑ c ∈ u, ∑ d ∈ v, ∑ a ∈ s, ∑ b ∈ t, f a b c d := by
  simp only [← sum_product' (s := s), ← sum_product' (s := u)]; exact sum_comm
theorem psd_re {ι} {n M} (h : psd n M) (P : Finset ι) (e : ι → ℕ) (u : ι → Fock) (he : ∀ p ∈ P, e p < n ∨ u p = 0) :
    0 ≤ ∑ p ∈ P, ∑ q ∈ P, M (e p) (e q) * fi.b (u p) (u q) := by
  have : 0 ≤ ∑ x ∈ range n, ∑ y ∈ range n, M x y * fi.b _ _ := Fock.sum_inner_nonneg h fun x => ∑ p ∈ P, if e p = x then u p else 0
  --> this : 0 ≤ ∑ x ∈ range n, ∑ y ∈ range n, M x y * fi.b (∑ p ∈ P, if e p = x then u p else 0) (∑ p ∈ P, if e p = y then u p else 0)
  refine this.trans_eq ?_
  --> ⊢ ∑ x ∈ range n, ∑ y ∈ range n, M x y * fi.b (∑ p ∈ P, if e p = x then u p else 0) (∑ p ∈ P, if e p = y then u p else 0) = …
  simp only [fi.suml]; simp only [fi.sumr, mul_sum, sum_comm (s := range n) (t := P)]
  --> ⊢ ∑ x ∈ P, ∑ y ∈ P, ∑ x_1 ∈ range n, ∑ x_2 ∈ range n, M x_1 x_2 * fi.b (if e x = x_1 then u x else 0) (if e y = x_2 then u y else 0) = …
  refine sum_congr rfl fun p hp => sum_congr rfl fun q hq => ?_
  --> p : ι;  hp : p ∈ P;  q : ι;  hq : q ∈ P
  --> ⊢ ∑ x ∈ range n, ∑ x_1 ∈ range n, M x x_1 * fi.b (if e p = x then u p else 0) (if e q = x_1 then u q else 0) = M (e p) (e q) * fi.b (u p) (u q)
  rcases he p hp with a | a; swap; /-> a : u p = 0 -/ · simp [a]
  --> a : e p < n
  rcases he q hq with b | b; swap; /-> b : u q = 0 -/ · simp [b]
  --> b : e q < n
  have z (c : Prop) [Decidable c] (x y) : fi.b (if c then x else 0) y = if c then fi.b x y else 0 := by split_ifs <;> simp
  simp [apply_ite (fi.b _), z, a, b]
open FockSpace Fock in
theorem embed_add {N up} {ψ φ : Config N → ℝ} (a : Rapid ψ) (b : Rapid φ) : (embed up fun x => ψ x + φ x) = embed up ψ + embed up φ := by
  rw [embed, embed, embed, ← smul_add]
  --> ⊢ ((√(symmetries N up))⁻¹ • place up fun x => ψ x + φ x) = (√(symmetries N up))⁻¹ • (place up ψ + place up φ)
  congr 1; ext n z
  --> n : ℕ;  z : Fin n → Label × Space
  --> ⊢ (place up fun x => ψ x + φ x).part n z = Vec.part (place up ψ + place up φ) n z
  rw [part_add, part_place (tame a), part_place (tame b), part_place (tame (a.add b))]
  --> ⊢ Pi.single N (alt (withSpin up fun x => ψ x + φ x)) n z = Pi.single N (alt (withSpin up ψ)) n z + Pi.single N (alt (withSpin up φ)) n z
  rcases ne_or_eq n N with h | rfl
  --> h : n ≠ N
  · simp [h]
  --> ψ φ : Config n → ℝ
  --> ⊢ Pi.single n … n z = Pi.single n (alt (withSpin up ψ)) n z + Pi.single n (alt (withSpin up φ)) n z
  · simp only [Pi.single_eq_same, alt, withSpin, tag, mul_add, sum_add_distrib]
theorem Zget_eq (w g i a j b) : Zget_a w g i a j b = Zrad_a w g i a j b := memo fun h => by
  --> ⊢ ZT_a w g (ppos_a i a (hdeg_a g)) (ppos_a j b (hdeg_a g)) = Zrad_a w g i a j b
  simp only [zok_a, ite_eq_left_iff, zero_ne_one, imp_false, not_not] at h
  simp only [ZT_a, Zrad_a, xp_a, h]
theorem sskip (p q) (x : ℝ) : (if fcl_a p ≠ fcl_a q then 0 else So_a p q * x) = So_a p q * x := by
  split_ifs with h; simp [So_a, FF_a, h]; /-> h : ¬fcl_a p ≠ fcl_a q  ⊢ So_a p q * x = So_a p q * x -/ rfl
def Gq (G : Bil H) (n m : ℕ) (M : ℕ → ℕ → ℝ) := ∑ p ∈ range n, ∑ q ∈ range m, M p q * G.b (F p) (F q)
variable (FP : Poly.Facts) (FD : Dic_a.Facts) (FU : Fun_a.Facts) (FK : Ker_a.Facts) (FC : Com_a.Facts) (FL : Low_a.Facts)
include FL
theorem Mf_pos {w} (hw : w < 3) (u : ℕ → ℕ → Fock) : 0 ≤ S4 fun i a j b => Mf_a w i a j b * fi.b (u i a) (u j b) := by
  let v (c L M i a : ℕ) := (if bkd_a i a = c then cg L M (fpol_a i) (fpol_a a) else 0) • u i a
  have : 0 ≤ ∑ c ∈ range 16, ∑ L ∈ range 12, ∑ M ∈ range (2 * L + 1), S4 fun i a j b => Nm3_a w (bq_a c) L (ppos_a i a L) (ppos_a j b L) * fi.b (v c L M i a) (v c L M j b) := by
    refine sum_nonneg fun c hc => sum_nonneg fun L hL => sum_nonneg fun M _ => ?_
    --> c : ℕ;  hc : c ∈ range 16;  L : ℕ;  hL : L ∈ range 12;  M : ℕ;  x✝ : M ∈ range (2 * L + 1)
    --> ⊢ 0 ≤ S4 fun i a j b => Nm3_a w (bq_a c) L (ppos_a i a L) (ppos_a j b L) * fi.b (v c L M i a) (v c L M j b)
    rw [mem_range] at hc hL
    --> hc : c < 16;  hL : L < 12
    have := psd_re (FL.2.2.2.1 w hw _ (FL.2.2.1.1 c hc) L hL) (range nI_a ×ˢ range nO_a) (fun p => ppos_a p.1 p.2 L) (fun p => v c L M p.1 p.2) fun p hp => by
      --> p : ℕ × ℕ;  hp : p ∈ range nI_a ×ˢ range nO_a
      --> ⊢ ppos_a p.1 p.2 L < psz_a (bq_a c) L ∨ v c L M p.1 p.2 = 0
      simp only [mem_product, mem_range] at hp
      --> hp : p.1 < nI_a ∧ p.2 < nO_a
      by_cases e : bkd_a p.1 p.2 = c
      --> e : bkd_a p.1 p.2 = c
      · left; subst e; /-> hc : bkd_a p.1 p.2 < 16  ⊢ ppos_a p.1 p.2 L < psz_a (bq_a (bkd_a p.1 p.2)) L -/ exact (FL.2.2.1.2 _ hp.1 _ hp.2 L hL).resolve_left (by omega)
      --> e : ¬bkd_a p.1 p.2 = c
      · right; /-> ⊢ v c L M p.1 p.2 = 0 -/ simp [v, e]
    --> this : 0 ≤ ∑ p ∈ range nI_a ×ˢ range nO_a, ∑ q ∈ range nI_a ×ˢ range nO_a, Nm3_a w (bq_a c) L (ppos_a p.1 p.2 L) (ppos_a q.1 q.2 L) * fi.b (v c L M p.1 p.2) (v c L M q.1 q.2)
    simpa only [sum_product, S4] using this
  simp only [S4_sum] at this
  --> this : 0 ≤ S4 fun i a j b => ∑ m ∈ range 16, ∑ m_1 ∈ range 12, ∑ m_2 ∈ range (2 * m_1 + 1), Nm3_a w (bq_a m) m_1 (ppos_a i a m_1) (ppos_a j b m_1) * fi.b (v m m_1 m_2 i a) (v m m_1 m_2 j b)
  refine this.trans (S4_le fun i _ a _ j _ b _ => le_of_eq ?_)
  --> i : ℕ;  x✝³ : i < nI_a;  a : ℕ;  x✝² : a < nO_a;  j : ℕ;  x✝¹ : j < nI_a;  b : ℕ;  x✝ : b < nO_a
  --> ⊢ ∑ m ∈ range 16, ∑ m_1 ∈ range 12, ∑ m_2 ∈ range (2 * m_1 + 1), Nm3_a w (bq_a m) m_1 (ppos_a i a m_1) (ppos_a j b m_1) * fi.b (v m m_1 m_2 i a) (v m m_1 m_2 j b) = …
  simp only [v, fi.smull]; simp only [fi.smulr, Mf_a, zskip]
  simp only [ite_mul, mul_ite, zero_mul, mul_zero, sum_ite_irrel, sum_const_zero, Nat.cast_zero]
  by_cases e : bkd_a j b = bkd_a i a
  --> e : bkd_a j b = bkd_a i a  ⊢ (long)
  · simp only [e, sum_ite_eq, mem_range, if_true, and_true, projT, zskip, sum_mul]; congr 1; /-> ⊢ ∑ x ∈ range 12, ∑ x_1 ∈ range (2 * x + 1), Nm3_a w (bq_a (bkd_a i a)) x (ppos_a i a x) (ppos_a j b x) * (cg x x_1 (fpol_a i) (fpol_a a) * (cg x x_1 (fpol_a j) (fpol_a b) * fi.b (u i a) (u j b))) = ∑ x ∈ range 12, ∑ i_1 ∈ range (2 * x + 1), cg x i_1 (fpol_a i) (fpol_a a) * cg x i_1 (fpol_a j) (fpol_a b) * Nm3_a w (bq_a (bkd_a i a)) x (ppos_a i a x) (ppos_a j b x) * fi.b (u i a) (u j b) -/ scr
  --> e : ¬bkd_a j b = bkd_a i a  ⊢ (long)
  · simp [e, Ne.symm e]
theorem Zm_eq (w) {i a j b} (hi : i < nI_a) (ha : a < nO_a) (hj : j < nI_a) (hb : b < nO_a) :
    ∑ m ∈ range nJ_a, ∑ n ∈ range (mnum_a (jgr_a m)), dk_a w (jgr_a m) n * (XX m n i a * XX m n j b) = Zm_a w i a j b := by
  unfold Zm_a; split_ifs with e
  --> e : bkd_a i a < 16 ∧ bkd_a j b = bkd_a i a
  --> ⊢ … = ∑ r ∈ range (gcnt_a i (fang_a a) nJ_a), Zt_a w i a j b (glst_a i (fang_a a) r)
  · obtain ⟨u, v⟩ := FL.2.2.2.2.2.1 i hi a ha
    --> u : ∀ m < nJ_a, gnz_a i (fang_a a) m ≠ 1 ∨ gcnt_a i (fang_a a) m < gcnt_a i (fang_a a) nJ_a ∧ glst_a i (fang_a a) (gcnt_a i (fang_a a) m) = m
    --> v : ∀ r < gcnt_a i (fang_a a) nJ_a, glst_a i (fang_a a) r < nJ_a ∧ gnz_a i (fang_a a) (glst_a i (fang_a a) r) = 1 ∧ gcnt_a i (fang_a a) (glst_a i (fang_a a) r) = r
    rw [← sum_enum (P := range nJ_a) (B := gnz_a i (fang_a a)) (c := 1) (pos := gcnt_a i (fang_a a)) (m := glst_a i (fang_a a)) (n := gcnt_a i (fang_a a) nJ_a)
      (fun m hm e => (u m (mem_range.1 hm)).resolve_left (not_not.2 e)) (fun r hr => by simpa using v r hr) (Zt_a w i a j b)]
    --> ⊢ … = ∑ p ∈ range nJ_a, if gnz_a i (fang_a a) p = 1 then Zt_a w i a j b p else 0
    refine sum_congr rfl fun m _ => ?_
    --> m : ℕ;  x✝ : m ∈ range nJ_a  ⊢ … = if gnz_a i (fang_a a) m = 1 then Zt_a w i a j b m else 0
    by_cases z : Gs_a m (fang_a i) (fang_a a) = 0; /-> z : Gs_a m (fang_a i) (fang_a a) = 0 -/ · simp [gnz_a, XX, z]
    --> z : ¬Gs_a m (fang_a i) (fang_a a) = 0
    by_cases y : Gs_a m (fang_a j) (fang_a b) = 0; /-> y : Gs_a m (fang_a j) (fang_a b) = 0 -/ · simp [Zt_a, XX, y]
    --> y : ¬Gs_a m (fang_a j) (fang_a b) = 0
    simp only [Zt_a, gnz_a, z, y, if_false, if_true, one_ne_zero, Zget_eq, Zrad_a, mul_sum, XX, xp_a]; scr
  --> e : ¬(bkd_a i a < 16 ∧ bkd_a j b = bkd_a i a)
  --> ⊢ ∑ m ∈ range nJ_a, ∑ n ∈ range (mnum_a (jgr_a m)), dk_a w (jgr_a m) n * (XX m n i a * XX m n j b) = 0
  refine sum_eq_zero fun m hm => sum_eq_zero fun n hn => ?_
  --> m : ℕ;  hm : m ∈ range nJ_a;  n : ℕ;  hn : n ∈ range (mnum_a (jgr_a m))
  rw [mem_range] at hm hn
  --> hm : m < nJ_a;  hn : n < mnum_a (jgr_a m)
  have k {i a} (hi : i < nI_a) (ha : a < nO_a) : (bkd_a i a < 16 ∧ bkd_a i a = mblk_a m) ∨ XX m n i a = 0 :=
    (FL.2.1 i hi a ha m hm).imp_right fun h => mul_eq_zero.2 (h.imp (by simp) fun h => by simpa [xp_a] using h n hn)
  rcases k hi ha with p | p; swap; /-> p : XX m n i a = 0 -/ · simp [p]
  --> p : bkd_a i a < 16 ∧ bkd_a i a = mblk_a m
  rcases k hj hb with q | q; swap; /-> q : XX m n j b = 0 -/ · simp [q]
  --> q : bkd_a j b < 16 ∧ bkd_a j b = mblk_a m
  omega
include FP FD FU FK FC
theorem cost {Φ} (n1 : fi.b Φ Φ = 1) (s) :
    cst2_a + Gq (gam Φ s) nO_a nO_a Wvv_a + Gq (gam Φ s) nI_a nI_a (fun p q => Uoo_a p q - Zoo_a p q) - Gq (gam Φ s) nI_a nO_a (fun p q => Uov_a p q + Vov_a p q) ≤
    -∑ m ∈ range nJ_a, ∑ n ∈ range (mnum_a (jgr_a m)), (S4 (fun i a j b => dk_a 0 (jgr_a m) n * (XX m n i a * XX m n j b) * fi.b (Ex Φ s (F i) (F a)) (Ex Φ s (F j) (F b))) +
      S4 fun i a j b => dk_a 1 (jgr_a m) n * (XX m n i a * XX m n j b) * (ip.b (F a) (F b) * (gam Φ s).b (F i) (F j) - ip.b (F i) (F j) * (gam Φ s).b (F a) (F b))) := by
  have l1 := FC.1.1; have l2 := FC.1.2.1; have l3 := FU.2.2.2.1.1
  --> l1 : nI_a ≤ nO_a;  l2 : nO_a ≤ nS_a;  l3 : nT_a = nS_a + (nH_a 0 + nH_a 1)
  have so {p q} (a : p < nO_a) (b : q < nO_a) : So_a p q = ip.b (F p) (F q) := FF_eq FP FD FU (by omega) (by omega)
  have p0 := Mf_pos FL (w := 0) (by omega) fun j a => Dn s (F j) (Dn s (F a) Φ)
  --> p0 : 0 ≤ S4 fun i a j b => Mf_a 0 i a j b * fi.b ((Dn s (F i)) ((Dn s (F a)) Φ)) ((Dn s (F j)) ((Dn s (F b)) Φ))
  have p1 := Mf_pos FL (w := 1) (by omega) fun j a => Cr s (F j) (Cr s (F a) Φ)
  --> p1 : 0 ≤ S4 fun i a j b => Mf_a 1 i a j b * fi.b ((Cr s (F i)) ((Cr s (F a)) Φ)) ((Cr s (F j)) ((Cr s (F b)) Φ))
  have p2 := Mf_pos FL (w := 2) (by omega) fun i a => Ex Φ s (F i) (F a)
  --> p2 : 0 ≤ S4 fun i a j b => Mf_a 2 i a j b * fi.b (Ex Φ s (F i) (F a)) (Ex Φ s (F j) (F b))
  rw [S4_sw] at p0 p1
  --> p0 : 0 ≤ S4 fun i a j b => Mf_a 0 j a i b * fi.b ((Dn s (F j)) ((Dn s (F a)) Φ)) ((Dn s (F i)) ((Dn s (F b)) Φ))
  --> p1 : 0 ≤ S4 fun i a j b => Mf_a 1 j a i b * fi.b ((Cr s (F j)) ((Cr s (F a)) Φ)) ((Cr s (F i)) ((Cr s (F b)) Φ))
  have bd {i a} (hi : i < nO_a) (ha : a < nO_a) : fi.b (Ex Φ s (F i) (F a)) (Ex Φ s (F i) (F a)) ≤ 4 := by
    have a1 := fi_pos (Dn s (F i) (Dn s (F a) Φ)); rw [ex_P] at a1
    --> a1 : 0 ≤ ip.b (F i) (F i) * (gam Φ s).b (F a) (F a) - fi.b (Ex Φ s (F i) (F a)) (Ex Φ s (F i) (F a))
    have a2 := FL.1.2 i hi; have a3 := FL.1.2 a ha
    --> a2 : So_a i i ≤ 2;  a3 : So_a a a ≤ 2
    rw [so hi hi] at a2; rw [so ha ha] at a3; (try push_cast at a2 a3)
    --> a2 : ip.b (F i) (F i) ≤ 2;  a3 : ip.b (F a) (F a) ≤ 2
    nlinarith [gam_le n1 s (F a), gam_pos (Φ := Φ) s (F a)]
  have e0 : 4 * resid_a = S4 fun i a j b => 4 * |Mf_a 0 j a i b + Mf_a 1 j a i b - Mf_a 2 i a j b - Zm_a 0 i a j b| := by
    simp only [resid_a, S4, mul_sum]; sc; sc; sc; sc; split_ifs with e
    --> x✝⁶ : x✝⁷ ∈ range nI_a;  x✝⁴ : x✝⁵ ∈ range nO_a;  x✝² : x✝³ ∈ range nI_a;  x✝ : x✝¹ ∈ range nO_a
    --> e : bkd_a x✝⁷ x✝⁵ < 16 ∧ bkd_a x✝³ x✝¹ = bkd_a x✝⁷ x✝⁵ ∨ bkd_a x✝³ x✝⁵ < 16 ∧ bkd_a x✝⁷ x✝¹ = bkd_a x✝³ x✝⁵
    --> ⊢ 4 * |Mf_a 0 x✝³ x✝⁵ x✝⁷ x✝¹ + Mf_a 1 x✝³ x✝⁵ x✝⁷ x✝¹ - Mf_a 2 x✝⁷ x✝⁵ x✝³ x✝¹ - Zm_a 0 x✝⁷ x✝⁵ x✝³ x✝¹| = 4 * |Mf_a 0 x✝³ x✝⁵ x✝⁷ x✝¹ + Mf_a 1 x✝³ x✝⁵ x✝⁷ x✝¹ - Mf_a 2 x✝⁷ x✝⁵ x✝³ x✝¹ - Zm_a 0 x✝⁷ x✝⁵ x✝³ x✝¹|
    · rfl
    --> x✝⁶ : x✝⁷ ∈ range nI_a;  x✝⁴ : x✝⁵ ∈ range nO_a;  x✝² : x✝³ ∈ range nI_a;  x✝ : x✝¹ ∈ range nO_a
    --> e : ¬(bkd_a x✝⁷ x✝⁵ < 16 ∧ bkd_a x✝³ x✝¹ = bkd_a x✝⁷ x✝⁵ ∨ bkd_a x✝³ x✝⁵ < 16 ∧ bkd_a x✝⁷ x✝¹ = bkd_a x✝³ x✝⁵)
    --> ⊢ 4 * 0 = 4 * |Mf_a 0 x✝³ x✝⁵ x✝⁷ x✝¹ + Mf_a 1 x✝³ x✝⁵ x✝⁷ x✝¹ - Mf_a 2 x✝⁷ x✝⁵ x✝³ x✝¹ - Zm_a 0 x✝⁷ x✝⁵ x✝³ x✝¹|
    · rw [not_or] at e; simp only [Mf_a, Zm_a, if_neg e.1, if_neg e.2]; /-> e : ¬(bkd_a x✝⁷ x✝⁵ < 16 ∧ bkd_a x✝³ x✝¹ = bkd_a x✝⁷ x✝⁵) ∧ ¬(bkd_a x✝³ x✝⁵ < 16 ∧ bkd_a x✝⁷ x✝¹ = bkd_a x✝³ x✝⁵)  ⊢ 4 * 0 = 4 * |0 + 0 - 0 - 0| -/ simp
  have e1 : ∑ i ∈ range nI_a, ∑ a ∈ range nO_a, Uov_a i a * So_a i a - Gq (gam Φ s) nI_a nO_a Uov_a = S4 fun i a j b => So_a j b * Mf_a 1 j a i b * (So_a i a - (gam Φ s).b (F i) (F a)) := by
    simp only [S4, Gq, Uov_a, sskip, sum_mul, mul_sub, sum_sub_distrib]
  have e2 : Gq (gam Φ s) nI_a nO_a Vov_a = S4 fun i a j b => So_a i a * Mf_a 1 j a i b * (gam Φ s).b (F j) (F b) := by
    rw [S4, sc4]; /-> ⊢ Gq (gam Φ s) nI_a nO_a Vov_a = ∑ c ∈ range nI_a, ∑ d ∈ range nO_a, ∑ a ∈ range nI_a, ∑ b ∈ range nO_a, So_a a b * Mf_a 1 c b a d * (gam Φ s).b (F c) (F d) -/ simp only [Gq, Vov_a, sskip, sum_mul]
  have e3 : Gq (gam Φ s) nO_a nO_a Wvv_a = S4 fun i a j b => So_a i j * (Zm_a 1 i a j b - Mf_a 0 j a i b) * (gam Φ s).b (F a) (F b) := by
    rw [S4_oo, sc4]; /-> ⊢ Gq (gam Φ s) nO_a nO_a Wvv_a = ∑ c ∈ range nO_a, ∑ d ∈ range nO_a, ∑ a ∈ range nI_a, ∑ b ∈ range nI_a, So_a a b * (Zm_a 1 a c b d - Mf_a 0 b c a d) * (gam Φ s).b (F c) (F d) -/ simp only [Gq, Wvv_a, sskip, sum_mul]
  have e4 : Gq (gam Φ s) nI_a nI_a (fun p q => Uoo_a p q - Zoo_a p q) - ∑ i ∈ range nI_a, ∑ j ∈ range nI_a, Uoo_a i j * So_a i j =
      S4 fun i a j b => (So_a a b * Mf_a 1 j a i b - So_a a b * Zm_a 1 i a j b) * (gam Φ s).b (F i) (F j) - So_a a b * Mf_a 1 j a i b * So_a i j := by
    simp only [S4_oo, Gq, Uoo_a, Zoo_a, sskip, sub_mul, sum_mul, sum_sub_distrib]
  have e5 : Gq (gam Φ s) nI_a nO_a (fun p q => Uov_a p q + Vov_a p q) = Gq (gam Φ s) nI_a nO_a Uov_a + Gq (gam Φ s) nI_a nO_a Vov_a := by simp only [Gq, add_mul, sum_add_distrib]
  have fin {a b c d e p q r z t : ℝ} (h : a - b + c + d - e + p + q + r + z ≤ e - e) (_ : 0 ≤ p) (_ : 0 ≤ q) (_ : 0 ≤ r) {a' b' c' d' e' : ℝ} (_ : a' = a) (_ : b' = b) (_ : c' = c) (_ : d' = d) (_ : e' = e)
    (_ : t = a' - b' + c' + d' - e') : t ≤ -z := by linarith
  refine fin ?_ p0 p1 p2 e1 e2 e3 e4 e0 (by rw [cst2_a, e5]; (try push_cast); ring)
  simp only [S4_add, S4_sum, S4_sub]
  refine S4_le fun i hi a ha j hj b hb => ?_
  --> i : ℕ;  hi : i < nI_a;  a : ℕ;  ha : a < nO_a;  j : ℕ;  hj : j < nI_a;  b : ℕ;  hb : b < nO_a
  --> ⊢ (long)
  have hi' : i < nO_a := by omega
  have hj' : j < nO_a := by omega
  simp only [sum_add_distrib, ← sum_mul, Zm_eq FL _ hi ha hj hb, ex_P, ex_Q n1, so hi' hj', so ha hb, so hi' ha, so hj' hb]
  have y := fi.young fi_pos one_pos (Ex Φ s (F i) (F a)) (Ex Φ s (F j) (F b))
  --> y : 2 * |fi.b (Ex Φ s (F i) (F a)) (Ex Φ s (F j) (F b))| ≤ fi.b (Ex Φ s (F i) (F a)) (Ex Φ s (F i) (F a)) / 1 + 1 * fi.b (Ex Φ s (F j) (F b)) (Ex Φ s (F j) (F b))
  --> ⊢ (long)
  have k (r g : ℝ) (h : |g| ≤ 4) : -(4 * |r|) ≤ r * g := by nlinarith only [neg_abs_le (r * g), abs_mul r g, abs_nonneg r, h]
  linarith only [k (Mf_a 0 j a i b + Mf_a 1 j a i b - Mf_a 2 i a j b - Zm_a 0 i a j b) (fi.b (Ex Φ s (F i) (F a)) (Ex Φ s (F j) (F b))) (by linarith only [y, bd hi' ha, bd hj' hb])]
theorem fluct {Φ} (n1 : fi.b Φ Φ = 1) : 2 * (lossT_a + cst2_a - fill_a) ≤ Gq (gam Φ 0) nT_a nT_a KK_a + Gq (gam Φ 1) nT_a nT_a KK_a +
    (∑ m ∈ range nJ_a, ∑ n ∈ range (mnum_a (jgr_a m)), fi.b (Nm Φ (Gm m n) (Nn m n)) (Nm Φ (Gm m n) (Nn m n))) / 2 := by
  have l1 := FC.1.1; have l2 := FC.1.2.1; have l3 := FU.2.2.2.1.1
  --> l1 : nI_a ≤ nO_a;  l2 : nO_a ≤ nS_a;  l3 : nT_a = nS_a + (nH_a 0 + nH_a 1)
  have t (s) : -fill_a ≤ Gq (gam Φ s) nT_a nT_a KK_a + Gq (gam Φ s) nO_a nO_a Wvv_a + Gq (gam Φ s) nI_a nI_a (fun p q => Uoo_a p q - Zoo_a p q) - Gq (gam Φ s) nI_a nO_a (fun p q => Uov_a p q + Vov_a p q)
      + Gq (gam Φ s) nO_a nS_a fun p q => if fang_a q = fang_a p then DT_a (jgr_a (fang_a p)) (frad_a p) (frad_a q) else 0 := by
    have a : 0 ≤ Gq (gam Φ s) nT_a nT_a Tot_a := Fock.sum_inner_nonneg FL.2.2.2.2.1 fun p => Dn s (F p) Φ
    have c {n m} (a : n ≤ nT_a) (b : m ≤ nT_a) (M) : Gq (gam Φ s) n m M = Gq (gam Φ s) nT_a nT_a fun p q => if p < n ∧ q < m then M p q else 0 := by
      simp only [Gq, ite_and, ite_mul, zero_mul, sum_ite_irrel, sum_const_zero, sum_cut a, sum_cut b]
    have f : Gq (gam Φ s) nT_a nT_a (fun p q => ∑ m ∈ range nZ_a, zv_a p m * zv_a q m) ≤ fill_a := by
      simp only [Gq, sum_mul, sum_comm (t := range nZ_a), fill_a, zskip]; refine sum_le_sum fun m _ => ?_
      --> m : ℕ;  x✝ : m ∈ range nZ_a
      --> ⊢ ∑ x ∈ range nT_a, ∑ x_1 ∈ range nT_a, zv_a x m * zv_a x_1 m * (gam Φ s).b (F x) (F x_1) ≤ ∑ x ∈ range nT_a, zv_a x m * ∑ q ∈ range nT_a, zv_a q m * FF_a x q
      have := gam_le n1 s (∑ p ∈ range nT_a, zv_a p m • F p)
      --> this : (gam Φ s).b (∑ p ∈ range nT_a, zv_a p m • F p) (∑ p ∈ range nT_a, zv_a p m • F p) ≤ ip.b (∑ p ∈ range nT_a, zv_a p m • F p) (∑ p ∈ range nT_a, zv_a p m • F p)
      simp only [Bil.ex', mul_sum, mul_assoc] at this ⊢
      --> this : ∑ x ∈ range nT_a, ∑ i ∈ range nT_a, zv_a x m * (zv_a i m * (gam Φ s).b (F x) (F i)) ≤ ∑ x ∈ range nT_a, ∑ i ∈ range nT_a, zv_a x m * (zv_a i m * ip.b (F x) (F i))
      --> ⊢ ∑ x ∈ range nT_a, ∑ x_1 ∈ range nT_a, zv_a x m * (zv_a x_1 m * (gam Φ s).b (F x) (F x_1)) ≤ ∑ x ∈ range nT_a, ∑ i ∈ range nT_a, zv_a x m * (zv_a i m * FF_a x i)
      exact this.trans_eq (sum_congr rfl fun p hp => sum_congr rfl fun q hq => by rw [FF_eq FP FD FU (mem_range.1 hp) (mem_range.1 hq)])
    rw [c (n := nO_a) (by omega) (by omega), c (n := nO_a) (by omega) (by omega), c (n := nI_a) (by omega) (by omega), c (n := nI_a) (by omega) (by omega)]
    --> ⊢ -fill_a ≤ (((Gq (gam Φ s) nT_a nT_a KK_a + Gq (gam Φ s) nT_a nT_a fun p q => if p < nO_a ∧ q < nO_a then Wvv_a p q else 0) + Gq (gam Φ s) nT_a nT_a fun p q => if p < nI_a ∧ q < nI_a then Uoo_a p q - Zoo_a p q else 0) - Gq (gam Φ s) nT_a nT_a fun p q => if p < nI_a ∧ q < nO_a then Uov_a p q + Vov_a p q else 0) + Gq (gam Φ s) nT_a nT_a fun p q => if p < nO_a ∧ q < nS_a then … else 0
    simp only [Gq, Tot_a, zskip] at a f ⊢
    --> f : ∑ x ∈ range nT_a, ∑ x_1 ∈ range nT_a, (∑ m ∈ range nZ_a, zv_a x m * zv_a x_1 m) * (gam Φ s).b (F x) (F x_1) ≤ fill_a
    --> ⊢ (long)
    simp only [Nat.cast_zero, add_mul, sub_mul, sum_add_distrib, sum_sub_distrib] at a; linarith
  have o := sum_le_sum (s := range nJ_a) fun m _ => sum_le_sum (s := range (mnum_a (jgr_a m))) fun n _ =>
    one_mode (Φ := Φ) (range nI_a ×ˢ range nO_a) (fun p => F p.1) (fun p => F p.2) (fun p => XX m n p.1 p.2) (Gm m n) (Nn m n) (d := dpar_a (jgr_a m) n) (lt_max_of_lt_right (by norm_num))
  have c := cost FP FD FU FK FC FL n1
  simp only [S4, dk_a, if_true, one_ne_zero, if_false, Nat.cast_one, Nat.cast_ofNat, sum_add_distrib] at c
  simp only [sum_range_succ, sum_range_zero, zero_add, sum_product, sum_add_distrib, sum_sub_distrib, ← sum_div] at o
  simp only [Gq] at t c ⊢
  --> ⊢ 2 * (lossT_a + cst2_a - fill_a) ≤ ∑ p ∈ range nT_a, ∑ q ∈ range nT_a, KK_a p q * (gam Φ 0).b (F p) (F q) + ∑ p ∈ range nT_a, ∑ q ∈ range nT_a, KK_a p q * (gam Φ 1).b (F p) (F q) + …
  linarith [t 0, t 1, c 0, c 1, commut FD FK FC n1 0, commut FD FK FC n1 1]
theorem lower {N up} (hup : up ≤ N) : lowE_a N ≤ (molecule N up nuclei).groundEnergy := by
  rw [(regular_molecule ..).le_groundEnergy_iff_states]
  --> ⊢ ∀ (ψ : (Fin N → Space) → ℝ), (molecule N up nuclei).IsState ψ → lowE_a N ≤ (molecule N up nuclei).energy ψ
  rintro ψ ⟨s1, s2, hP, n1⟩
  --> ψ : (Fin N → Space) → ℝ;  s1 : ContDiff ℝ (↑⊤) ψ;  s2 : HasCompactSupport ψ
  --> hP : (molecule N up nuclei).Allowed ψ;  n1 : ∫ (x : Fin N → Space), ψ x ^ 2 = 1
  have hψ : Test ψ := ⟨s1, s2⟩
  have hr := hψ.rapid
  --> hr : Rapid ψ
  replace hP : Pauli up ψ := hP
  have wU : Weight U := by unfold U; /-> ⊢ Weight fun x => Vw 1 x + Vw 2 x + (vshift_a 0 + vshift_a 1) - hardyc_a 0 * (1 / ‖x - ce 0‖ ^ 2) - hardyc_a 1 * (1 / ‖x - ce 1‖ ^ 2) -/ fun_prop
  have fl0 := fluct FP FD FU FK FC FL (Φ := Fock.embed up ψ) ((Fock.inner_embed hP hr hr).trans (by simpa [sq] using n1))
  --> fl0 : 2 * (lossT_a + cst2_a - fill_a) ≤ Gq (gam (Fock.embed up ψ) 0) nT_a nT_a KK_a + Gq (gam (Fock.embed up ψ) 1) nT_a nT_a KK_a + (∑ m ∈ range nJ_a, ∑ n ∈ range (mnum_a (jgr_a m)), fi.b (Nm (Fock.embed up ψ) (Gm m n) (Nn m n)) (Nm (Fock.embed up ψ) (Gm m n) (Nn m n))) / 2
  have ob (s) := lift_spin (t := range nT_a) (M := fun p q => -KK_a p q) (f := fun p => (F p).f) (e := vshift_a 0 + vshift_a 1 - delt_a) s hup hψ wU (fun _ _ => H.ra _) fun u hu => by
    --> s : ℕ;  u : Space → ℝ;  hu : Test u
    --> ⊢ (vshift_a 0 + vshift_a 1 - delt_a) * ∫ (y : Space), u y ^ 2 ≤ form₁ U u u + ∑ a ∈ range nT_a, ∑ b ∈ range nT_a, -KK_a a b * ((∫ (y : Space), (F a).f y * u y) * ∫ (y : Space), (F b).f y * u y)
    have a := onebody FP FD FU (mk u hu.trial)
    --> a : (quad nT_a KK_a fun p => ip.b (F p) (mk u ⋯)) ≤ (Q 3).b (mk u ⋯) (mk u ⋯)
    have h (c) (hc : c < 2) := mul_le_mul_of_nonneg_left (hardy hu (ce c)) (le_of_lt (by simpa using (FK.2.2.2.1 c hc).1) : 0 ≤ hardyc_a c)
    --> h : ∀ c < 2, hardyc_a c * ∫ (x : Space), 1 / ‖x - ce c‖ ^ 2 * u x ^ 2 ≤ hardyc_a c * (4 * ∫ (x : Space), gradSq u x)
    have k := mul_le_mul_of_nonneg_right FL.1.1 (integral_nonneg (μ := volume) (f := gradSq u) fun x => by unfold gradSq; /-> x : Space  ⊢ 0 x ≤ ∑ k, pd (unit k) u x ^ 2 -/ positivity)
    --> k : (kinc_a 0 + kinc_a 1 + 8 * (hardyc_a 0 + hardyc_a 1)) * ∫ (x : Space), gradSq u x ≤ 1 * ∫ (x : Space), gradSq u x
    have e : ∑ a ∈ range nT_a, ∑ b ∈ range nT_a, -KK_a a b * ((∫ y, (F a).f y * u y) * ∫ y, (F b).f y * u y) = -quad nT_a KK_a fun p => ip.b (F p) (mk u hu.trial) := by
      simp only [quad, ip_def, f_mk, ← sum_neg_distrib]; /-> ⊢ … = ∑ x ∈ range nT_a, ∑ x_1 ∈ range nT_a, -((∫ (x_2 : Space), (F x).f x_2 * u x_2) * KK_a x x_1 * ∫ (x : Space), (F x_1).f x * u x) -/ scr
    rw [e, form₁_self wU hu.trial]
    --> ⊢ … ≤ ((∫ (x : Space), gradSq u x) / 2 + ∫ (x : Space), U x * u x ^ 2) + -quad nT_a KK_a fun p => ip.b (F p) (mk u ⋯)
    generalize quad nT_a KK_a _ = q at a ⊢
    --> q : ℝ;  a : q ≤ (Q 3).b (mk u ⋯) (mk u ⋯)
    --> ⊢ (vshift_a 0 + vshift_a 1 - delt_a) * ∫ (y : Space), u y ^ 2 ≤ ((∫ (x : Space), gradSq u x) / 2 + ∫ (x : Space), U x * u x ^ 2) + -q
    simp [Q, okin_a, owt_a, sum_range_succ, Vm0 FD, kin_self] at a
    --> a : q ≤ (kinc_a 0 + kinc_a 1) * ((∫ (x : Space), gradSq u x) / 2) + (delt_a * ip.b (mk u ⋯) (mk u ⋯) + ip.b ((Vm 1) (mk u ⋯)) (mk u ⋯) + ip.b ((Vm 2) (mk u ⋯)) (mk u ⋯))
    simp only [ip_def, Vm, f_fmul, f_mk, mul_assoc, ← sq] at a
    --> a : q ≤ … + (((delt_a * ∫ (x : Space), u x ^ 2) + ∫ (x : Space), Vw 1 x * u x ^ 2) + ∫ (x : Space), Vw 2 x * u x ^ 2)
    simp (disch := fun_prop) only [U, add_mul, sub_mul, mul_assoc, integral_add, integral_sub, integral_const_mul]
    (try push_cast at k); linarith [h 0 (by omega), h 1 (by omega)]
  --> ob : ∀ (s : ℕ), (↑(spinCount N up s) * (vshift_a 0 + vshift_a 1 - delt_a) * ∫ (x : Config N), ψ x ^ 2) - ∑ a ∈ range nT_a, ∑ b ∈ range nT_a, -KK_a a b * spinRdm₁ up ψ s (F a).f (F b).f ≤ ∑ i with spin up i = s, ((∫ (x : Config N), gradSqOf i ψ x) / 2 + ∫ (x : Config N), U (x i) * ψ x ^ 2)
  have o := add_spins (ob 0) (ob 1)
  have g (s p q) : spinRdm₁ up ψ s (F p).f (F q).f = (gam (Fock.embed up ψ) s).b (F p) (F q) := (Fock.inner_destroy₁ s hP hr (H.ra _) (H.ra _)).symm
  simp only [g, n1, neg_mul, sum_neg_distrib, spinCount, if_true, one_ne_zero, if_false, Nat.cast_sub hup, sum_add_distrib] at o
  --> o : ↑up * (vshift_a 0 + vshift_a 1 - delt_a) * 1 - -∑ x ∈ range nT_a, ∑ x_1 ∈ range nT_a, KK_a x x_1 * (gam (Fock.embed up ψ) 0).b (F x) (F x_1) + ((↑N - ↑up) * (vshift_a 0 + vshift_a 1 - delt_a) * 1 - -∑ x ∈ range nT_a, ∑ x_1 ∈ range nT_a, KK_a x x_1 * (gam (Fock.embed up ψ) 1).b (F x) (F x_1)) ≤ ∑ x, (∫ (x_1 : Config N), gradSqOf x ψ x_1) / 2 + ∑ x, ∫ (x_1 : Config N), U (x_1 x) * ψ x_1 ^ 2
  have nm (g : H) (n : ℝ) : fi.b (Nm (Fock.embed up ψ) g n) (Nm (Fock.embed up ψ) g n) = ∫ x : Config N, (∑ i, g.f (x i) - n) ^ 2 * ψ x ^ 2 := by
    obtain ⟨C, hC⟩ := g.bd
    --> C : ℝ;  hC : ∀ (x : Space), |g.f x| ≤ C
    have : Nm (Fock.embed up ψ) g n = Fock.embed up fun x => (∑ i, g.f (x i) - n) * ψ x := by
      rw [Nm, Fock.number_embed 0 hr g.ra.measurable hC, Fock.number_embed 1 hr g.ra.measurable hC, sub_eq_add_neg, ← neg_smul, ← Fock.embed_smul hr,
        ← embed_add (by fun_prop) (by fun_prop), ← embed_add (by fun_prop) (by fun_prop)]
      --> ⊢ (Fock.embed up fun x => (∑ i with spin up i = 0, g.f (x i)) * ψ x + (∑ i with spin up i = 1, g.f (x i)) * ψ x + -n * ψ x) = …
      congr 1; ext x; rw [sum_by_spin up fun i => g.f (x i)]; simp only [sum_range_succ, sum_range_zero]; /-> x : Config N  ⊢ … = (0 + ∑ i with spin up i = 0, g.f (x i) + ∑ i with spin up i = 1, g.f (x i) - n) * ψ x -/ ring
    rw [this]
    --> ⊢ fi.b (Fock.embed up fun x => (∑ i, g.f (x i) - n) * ψ x) (Fock.embed up fun x => (∑ i, g.f (x i) - n) * ψ x) = …
    refine (Fock.inner_embed (fun i j a b x => ?_) (by fun_prop) (by fun_prop)).trans (by congr 1; ext; /-> x✝ : Config N  ⊢ (∑ i, g.f (x✝ i) - n) * ψ x✝ * ((∑ i, g.f (x✝ i) - n) * ψ x✝) = (∑ i, g.f (x✝ i) - n) ^ 2 * ψ x✝ ^ 2 -/ ring)
    --> i j : Fin N;  a : i ≠ j;  b : ↑i < up ↔ ↑j < up;  x : Fin N → Space
    --> ⊢ (∑ i_1, g.f ((x ∘ ⇑(Equiv.swap i j)) i_1) - n) * ψ (x ∘ ⇑(Equiv.swap i j)) = -((∑ i, g.f (x i) - n) * ψ x)
    simp only [hP i j a b x, Function.comp_apply, Equiv.sum_comp (Equiv.swap i j) fun i => g.f (x i)]; /-> ⊢ (∑ i, g.f (x i) - n) * -ψ x = -((∑ i, g.f (x i) - n) * ψ x) -/ ring
  simp only [nm, Gq] at fl0
  --> fl0 : 2 * (lossT_a + cst2_a - fill_a) ≤ ∑ p ∈ range nT_a, ∑ q ∈ range nT_a, KK_a p q * (gam (Fock.embed up ψ) 0).b (F p) (F q) + ∑ p ∈ range nT_a, ∑ q ∈ range nT_a, KK_a p q * (gam (Fock.embed up ψ) 1).b (F p) (F q) + (∑ x ∈ range nJ_a, ∑ x_1 ∈ range (mnum_a (jgr_a x)), ∫ (x_2 : Config N), (∑ i, (Gm x x_1).f (x_2 i) - Nn x x_1) ^ 2 * ψ x_2 ^ 2) / 2
  have nr : nuclearRepulsion nuclei = 252 / 3.324 := by
    rw [show nuclei = [(28, ce 0), (9, ce 1)] from rfl]; simp [nuclearRepulsion, d01]; norm_num
  have wm := (regular_molecule N up nuclei).weight
  --> wm : Weight (molecule N up nuclei).potential
  have pw := integral_mono_ae (μ := volume) (g := fun x => (molecule N up nuclei).potential x * ψ x ^ 2)
    (f := fun x => ∑ i, U (x i) * ψ x ^ 2 + (∑ j ∈ range nJ_a, ∑ n ∈ range (mnum_a (jgr_a j)), (∑ i, (Gm j n).f (x i) - Nn j n) ^ 2 * ψ x ^ 2) / 2 +
      (252 / 3.324 + (N * N * kshift_a - (∑ b ∈ range nB_a, rself_a b) / 2)) * ψ x ^ 2) (by fun_prop) (by fun_prop) (by
      --> ⊢ (fun x => ∑ i, U (x i) * ψ x ^ 2 + (∑ j ∈ range nJ_a, ∑ n ∈ range (mnum_a (jgr_a j)), (∑ i, (Gm j n).f (x i) - Nn j n) ^ 2 * ψ x ^ 2) / 2 + (252 / 3.324 + (↑N * ↑N * kshift_a - (∑ b ∈ range nB_a, rself_a b) / 2)) * ψ x ^ 2) ≤ᵐ[volume] fun x => (molecule N up nuclei).potential x * ψ x ^ 2
      filter_upwards [ae_distinct, ae_all_iff.2 fun i : Fin N => ae_all_iff.2 fun c : ℕ => ae_particle (volume.ae_ne (ce c)) i] with x a b
      --> x : Fin N → Space;  a : ∀ (i j : Fin N), i ≠ j → x i ≠ x j;  b : ∀ (i : Fin N) (i_1 : ℕ), x i ≠ ce i_1
      --> ⊢ ∑ i, U (x i) * ψ x ^ 2 + (∑ j ∈ range nJ_a, ∑ n ∈ range (mnum_a (jgr_a j)), (∑ i, (Gm j n).f (x i) - Nn j n) ^ 2 * ψ x ^ 2) / 2 + (252 / 3.324 + (↑N * ↑N * kshift_a - (∑ b ∈ range nB_a, rself_a b) / 2)) * ψ x ^ 2 ≤ (molecule N up nuclei).potential x * ψ x ^ 2
      simp only [← sum_mul, molecule, nr]
      --> ⊢ (∑ i, U (x i)) * ψ x ^ 2 + (∑ i ∈ range nJ_a, ∑ i_1 ∈ range (mnum_a (jgr_a i)), (∑ i_2, (Gm i i_1).f (x i_2) - Nn i i_1) ^ 2) * ψ x ^ 2 / 2 + … ≤ (coulomb nuclei x + 252 / 3.324) * ψ x ^ 2
      linarith [mul_le_mul_of_nonneg_right (pointw FP FK x a b) (sq_nonneg (ψ x))])
  --> pw : ∫ (x : Fin N → Space), ∑ i, U (x i) * ψ x ^ 2 + (∑ j ∈ range nJ_a, ∑ n ∈ range (mnum_a (jgr_a j)), (∑ i, (Gm j n).f (x i) - Nn j n) ^ 2 * ψ x ^ 2) / 2 + (252 / 3.324 + (↑N * ↑N * kshift_a - (∑ b ∈ range nB_a, rself_a b) / 2)) * ψ x ^ 2 ≤ ∫ (x : Fin N → Space), (molecule N up nuclei).potential x * ψ x ^ 2
  simp (disch := fun_prop) only [integral_add, integral_div, integral_finsetSum, integral_const_mul, n1] at pw
  --> pw : (∑ i, ∫ (a : Fin N → Space), U (a i) * ψ a ^ 2) + (∑ x ∈ range nJ_a, ∑ i ∈ range (mnum_a (jgr_a x)), ∫ (a : Fin N → Space), (∑ i_1, (Gm x i).f (a i_1) - Nn x i) ^ 2 * ψ a ^ 2) / 2 + … * 1 ≤ …
  rw [energy_eq wm hψ.trial, lowE_a]
  --> ⊢ 252 / 3.324 + (↑N * ↑N * kshift_a - (∑ b ∈ range nB_a, rself_a b) / 2) + ↑N * (vshift_a 0 + vshift_a 1 - delt_a) + 2 * (lossT_a + cst2_a - fill_a) ≤ ∑ i, (∫ (x : Config N), gradSqOf i ψ x) / (2 * (molecule N up nuclei).mass i) + ∫ (x : Fin N → Space), (molecule N up nuclei).potential x * ψ x ^ 2
  simp only [show ∀ i, (molecule N up nuclei).mass i = 1 from fun _ => rfl, mul_one]; (try push_cast); /-> ⊢ … ≤ ∑ x, (∫ (x_1 : Config N), gradSqOf x ψ x_1) / 2 + … -/ linarith
end NF.Sa
end
end

-- Module Dic_b
def Dic_b.Facts : Prop :=
  (((0 : ℕ) < (Numerics.«nV_b»)) ∧ (((Numerics.«vex_b» (0 : ℕ)) = (0 : ℝ)) ∧ (((0 : ℝ) < (Numerics.«delt_b»)) ∧ (∀ «c» : ℕ, «c» < (2 : ℕ) → ((0 : ℝ) < (Numerics.«kinc_b» «c»)))))) ∧
  (∀ «g» : ℕ, «g» < (Numerics.«nG_b») → (((Numerics.«gpol_b» «g») < (Numerics.«nYB»)) ∧ (((Numerics.«gzero_b» «g») < (Numerics.«nG_b»)) ∧ (((Numerics.«gtyp_b» (Numerics.«gzero_b» «g»)) = (0 : ℕ)) ∧ (((Numerics.«gpol_b» (Numerics.«gzero_b» «g»)) = (Numerics.«gpol_b» «g»)) ∧ ((Numerics.«gexp_b» (Numerics.«gzero_b» «g»)) = (Numerics.«gexp_b» «g»))))))) ∧
  True
section
noncomputable section
namespace NF.Sb
open QM Finset Numerics
set_option maxHeartbeats 1000000
theorem ep (e) : 0 < eex_b e := lt_max_of_lt_right (by norm_num)
theorem vp (t) : 0 ≤ vex_b t := abs_nonneg _
def Vw (w : ℕ) (x : Space) := ∑ t ∈ range nV_b, vco_b w t * gs (vex_b t) (ce (vcen_b t)) x
@[fun_prop] theorem Vte (w) : Tempered (Vw w) := Tempered.sum _ fun t _ => (Tempered.const _).mul (gs_te (vp t) _)
def Vm (w) := fmul (Vw w) (Vte w)
def P0 (i e : ℕ) := pg (ce (ecen_b e)) (Y i) (eex_b e)
theorem epos (e f t s) : 0 < eA_b e f + uA_b t s + (eB_b e f + uB_b t s) := by
  simp only [eA_b, eB_b, uA_b, uB_b]
  --> ⊢ 0 < onA (ecen_b e) (eex_b e) + onA (ecen_b f) (eex_b f) + (onA (vcen_b t) (vex_b t) + onA (vcen_b s) (vex_b s)) + (onB (ecen_b e) (eex_b e) + onB (ecen_b f) (eex_b f) + (onB (vcen_b t) (vex_b t) + onB (vcen_b s) (vex_b s)))
  linarith [on_add (ecen_b e) (eex_b e), on_add (ecen_b f) (eex_b f), on_add (vcen_b t) (vex_b t), on_add (vcen_b s) (vex_b s), ep e, ep f, vp t, vp s]
theorem Kget_eq (e f t s) : Kget_b e f t s = Kdir_b e f t s := memo fun h => by simp only [Ktab_b, h]
theorem Tfast_eq (e f w v k n) : Tfast_b e f w v k n = Tdir_b e f w v (2 * k) n := by
  simp only [Tfast_b, Tdir_b, mul_sum]
  --> ⊢ (∑ x ∈ range nV_b, ∑ i ∈ range (x + 1), (if ecen_b e = 0 then zd 1 0 else zd 0 1) ^ n / 2 ^ k * if unz_b w v x i = 0 then 0 else uco_b w v x i * Kget_b e f x i / (eS_b e f + uS_b x i) ^ (k + n) * far_b e f x i ^ n) = ∑ t ∈ range nV_b, ∑ s ∈ range (t + 1), uco_b w v t s * baseI (ecen_b e) (eA_b e f + uA_b t s) (eB_b e f + uB_b t s) (2 * k) n
  refine sum_congr rfl fun t _ => sum_congr rfl fun s _ => ?_
  --> t : ℕ;  x✝¹ : t ∈ range nV_b;  s : ℕ;  x✝ : s ∈ range (t + 1)
  --> ⊢ (… * if unz_b w v t s = 0 then 0 else uco_b w v t s * Kget_b e f t s / (eS_b e f + uS_b t s) ^ (k + n) * far_b e f t s ^ n) = …
  by_cases h : uco_b w v t s = 0; /-> h : uco_b w v t s = 0 -/ · simp [unz_b, h]
  --> h : ¬uco_b w v t s = 0
  have z : eS_b e f + uS_b t s = eA_b e f + uA_b t s + (eB_b e f + uB_b t s) := by simp only [eS_b, uS_b]; /-> ⊢ eA_b e f + eB_b e f + (uA_b t s + uB_b t s) = eA_b e f + uA_b t s + (eB_b e f + uB_b t s) -/ ring
  simp only [unz_b, Nat.cast_zero, h, if_false, one_ne_zero, Kget_eq, Kdir_b, baseI, pow_mul, sig_sq (epos e f t s), z, far_b, cent]
  generalize eA_b e f + uA_b t s = a; generalize eB_b e f + uB_b t s = b; generalize a + b = p
  --> a b p : ℝ
  --> ⊢ … * (uco_b w v t s * pref a b / p ^ (k + n) * (if ecen_b e = 0 then b else a) ^ n) = uco_b w v t s * (pref a b * (1 / (2 * p)) ^ k * (if ecen_b e = 0 then b * zd 1 0 / p else a * zd 0 1 / p) ^ n)
  split_ifs <;> simp only [div_pow, mul_pow] <;> (try push_cast) <;> ring
theorem Town_eq (p w k n) : Town_b p w k n = Tdir_b (tr1 p) (tr2 p) w (ecen_b (tr1 p) + 1) (2 * k) n := by
  have m (t q) : Mget_b p t q = Mdir_b (tr1 p) (tr2 p) t q := memo fun h => if_pos h
  simp only [Town_b, zskip, m]
  --> ⊢ (if ecen_b (tr1 p) = 0 then zd 1 0 else zd 0 1) ^ n / 2 ^ k * ∑ x ∈ range nV_b, vco_b w x * (far1_b (tr1 p) (tr2 p) x ^ n * Mdir_b (tr1 p) (tr2 p) x (k + n)) = …
  generalize tr1 p = e; generalize tr2 p = f
  --> e f : ℕ
  --> ⊢ (if ecen_b e = 0 then zd 1 0 else zd 0 1) ^ n / 2 ^ k * ∑ x ∈ range nV_b, vco_b w x * (far1_b e f x ^ n * Mdir_b e f x (k + n)) = Tdir_b e f w (ecen_b e + 1) (2 * k) n
  have a (t s) : uA_b t s = uA_b s t := add_comm _ _
  have b (t s) : uB_b t s = uB_b s t := add_comm _ _
  trans ∑ t ∈ range nV_b, ∑ s ∈ range nV_b, vco_b w t * vco_b (ecen_b e + 1) s * baseI (ecen_b e) (eA_b e f + uA_b t s) (eB_b e f + uB_b t s) (2 * k) n
  swap
  --> ⊢ ∑ t ∈ range nV_b, ∑ s ∈ range nV_b, vco_b w t * vco_b (ecen_b e + 1) s * baseI (ecen_b e) (eA_b e f + uA_b t s) (eB_b e f + uB_b t s) (2 * k) n = …
  · rw [sum_sym]; refine sum_congr rfl fun t _ => sum_congr rfl fun s _ => ?_
    --> t : ℕ;  x✝¹ : t ∈ range nV_b;  s : ℕ;  x✝ : s ∈ range (t + 1)
    --> ⊢ (if s = t then … else vco_b w t * vco_b (ecen_b e + 1) s * baseI (ecen_b e) (eA_b e f + uA_b t s) (eB_b e f + uB_b t s) (2 * k) n + vco_b w s * vco_b (ecen_b e + 1) t * baseI (ecen_b e) (eA_b e f + uA_b s t) (eB_b e f + uB_b s t) (2 * k) n) = uco_b w (ecen_b e + 1) t s * baseI (ecen_b e) (eA_b e f + uA_b t s) (eB_b e f + uB_b t s) (2 * k) n
    rw [uco_b, a s t, b s t]; /-> ⊢ (if s = t then … else … + vco_b w s * vco_b (ecen_b e + 1) t * …) = (if s = t then vco_b w t * vco_b (ecen_b e + 1) s else vco_b w t * vco_b (ecen_b e + 1) s + vco_b w s * vco_b (ecen_b e + 1) t) * baseI (ecen_b e) (eA_b e f + uA_b t s) (eB_b e f + uB_b t s) (2 * k) n -/ split_ifs <;> ring
  --> ⊢ … = ∑ t ∈ range nV_b, ∑ s ∈ range nV_b, vco_b w t * vco_b (ecen_b e + 1) s * baseI (ecen_b e) (eA_b e f + uA_b t s) (eB_b e f + uB_b t s) (2 * k) n
  simp only [Mdir_b, mul_sum]
  --> ⊢ ∑ x ∈ range nV_b, ∑ i ∈ range nV_b, … * (vco_b w x * (far1_b e f x ^ n * if vcen_b i = ecen_b e then vcd_b i * Kget_b e f (max x i) (min x i) / (eS_b e f + uS_b x i) ^ (k + n) else 0)) = …
  refine sum_congr rfl fun t _ => sum_congr rfl fun s _ => ?_
  --> t : ℕ;  x✝¹ : t ∈ range nV_b;  s : ℕ;  x✝ : s ∈ range nV_b
  --> ⊢ … * (vco_b w t * (far1_b e f t ^ n * if vcen_b s = ecen_b e then vcd_b s * Kget_b e f (max t s) (min t s) / (eS_b e f + uS_b t s) ^ (k + n) else 0)) = …
  rw [vco_b.eq_1 (_ + 1)]; simp only [Nat.add_sub_cancel, Nat.succ_ne_zero, if_false]
  --> ⊢ … = (vco_b w t * if vcen_b s = ecen_b e then vcd_b s else 0) * …
  by_cases h : vcen_b s = ecen_b e; swap; /-> h : ¬vcen_b s = ecen_b e -/ · simp [h]
  --> h : vcen_b s = ecen_b e
  have z : eS_b e f + uS_b t s = eA_b e f + uA_b t s + (eB_b e f + uB_b t s) := by simp only [eS_b, uS_b]; ring
  have y : Kdir_b e f (max t s) (min t s) = Kdir_b e f t s := by rcases le_total t s with l | l <;> simp [l, Kdir_b, a s t, b s t]
  have x : far1_b e f t = far_b e f t s := by unfold far1_b far_b uA_b uB_b; /-> ⊢ (if ecen_b e = 0 then eB_b e f + onB (vcen_b t) (vex_b t) else eA_b e f + onA (vcen_b t) (vex_b t)) = if ecen_b e = 0 then eB_b e f + (onB (vcen_b t) (vex_b t) + onB (vcen_b s) (vex_b s)) else eA_b e f + (onA (vcen_b t) (vex_b t) + onA (vcen_b s) (vex_b s)) -/ split_ifs with c <;> simp [h, c, onA, onB]
  simp only [h, if_true, Kget_eq, y, x]
  --> ⊢ … * (vco_b w t * (far_b e f t s ^ n * (vcd_b s * Kdir_b e f t s / (eS_b e f + uS_b t s) ^ (k + n)))) = vco_b w t * vcd_b s * …
  simp only [Kdir_b, baseI, pow_mul, sig_sq (epos e f t s), z, far_b, cent]
  generalize eA_b e f + uA_b t s = a; generalize eB_b e f + uB_b t s = b; generalize a + b = p
  --> m : ∀ (t q : ℕ), Mget_b p✝ t q = Mdir_b (tr1 p✝) (tr2 p✝) t q;  a b p : ℝ
  --> ⊢ … * (vco_b w t * ((if ecen_b e = 0 then b else a) ^ n * (vcd_b s * pref a b / p ^ (k + n)))) = vco_b w t * vcd_b s * (pref a b * (1 / (2 * p)) ^ k * (if ecen_b e = 0 then b * zd 1 0 / p else a * zd 0 1 / p) ^ n)
  split_ifs <;> simp only [div_pow, mul_pow] <;> (try push_cast) <;> ring
theorem Tbest_eq (p w v k n) : Tbest_b p w v k n = Tdir_b (tr1 p) (tr2 p) w v (2 * k) n := by
  unfold Tbest_b; split_ifs with a b
  --> a : v = ecen_b (tr1 p) + 1  ⊢ Town_b p w k n = Tdir_b (tr1 p) (tr2 p) w v (2 * k) n
  · rw [Town_eq, a]
  --> a : ¬v = ecen_b (tr1 p) + 1;  b : w = ecen_b (tr1 p) + 1
  --> ⊢ Town_b p v k n = Tdir_b (tr1 p) (tr2 p) w v (2 * k) n
  · rw [Town_eq, ← b]; unfold Tdir_b uco_b; sc; sc; split_ifs with h
    --> x✝² : x✝³ ∈ range nV_b;  x✝ : x✝¹ ∈ range (x✝³ + 1);  h : x✝¹ = x✝³
    --> ⊢ vco_b v x✝³ * vco_b w x✝¹ * baseI (ecen_b (tr1 p)) (eA_b (tr1 p) (tr2 p) + uA_b x✝³ x✝¹) (eB_b (tr1 p) (tr2 p) + uB_b x✝³ x✝¹) (2 * k) n = vco_b w x✝³ * vco_b v x✝¹ * baseI (ecen_b (tr1 p)) (eA_b (tr1 p) (tr2 p) + uA_b x✝³ x✝¹) (eB_b (tr1 p) (tr2 p) + uB_b x✝³ x✝¹) (2 * k) n
    · rw [h]; /-> ⊢ vco_b v x✝³ * vco_b w x✝³ * baseI (ecen_b (tr1 p)) (eA_b (tr1 p) (tr2 p) + uA_b x✝³ x✝³) (eB_b (tr1 p) (tr2 p) + uB_b x✝³ x✝³) (2 * k) n = vco_b w x✝³ * vco_b v x✝³ * baseI (ecen_b (tr1 p)) (eA_b (tr1 p) (tr2 p) + uA_b x✝³ x✝³) (eB_b (tr1 p) (tr2 p) + uB_b x✝³ x✝³) (2 * k) n -/ ring
    --> x✝² : x✝³ ∈ range nV_b;  x✝ : x✝¹ ∈ range (x✝³ + 1);  h : ¬x✝¹ = x✝³
    --> ⊢ (vco_b v x✝³ * vco_b w x✝¹ + vco_b v x✝¹ * vco_b w x✝³) * baseI (ecen_b (tr1 p)) (eA_b (tr1 p) (tr2 p) + uA_b x✝³ x✝¹) (eB_b (tr1 p) (tr2 p) + uB_b x✝³ x✝¹) (2 * k) n = (vco_b w x✝³ * vco_b v x✝¹ + vco_b w x✝¹ * vco_b v x✝³) * baseI (ecen_b (tr1 p)) (eA_b (tr1 p) (tr2 p) + uA_b x✝³ x✝¹) (eB_b (tr1 p) (tr2 p) + uB_b x✝³ x✝¹) (2 * k) n
    · ring
  --> a : ¬v = ecen_b (tr1 p) + 1;  b : ¬w = ecen_b (tr1 p) + 1
  --> ⊢ Tfast_b (tr1 p) (tr2 p) w v k n = Tdir_b (tr1 p) (tr2 p) w v (2 * k) n
  · exact Tfast_eq ..
theorem Tget_eq (e f w v k n) : Tget_b e f w v k n = Tdir_b e f w v k n := memo fun h => by simp only [Ttab_b, Tbest_eq, h, if_true]
theorem Jget_eq (e f w v k n) : Jget_b e f w v k n = Jdir_b e f w v k n := memo fun h => by simp only [Jtab_b, h, if_true]
theorem Pr_lin (w i e v j f) : ip.b (Vm w (P0 i e)) (Vm v (P0 j f)) = lin2 i (ecen_b e) j (ecen_b f) (Tdir_b e f w v) := by
  have h (x) : (Vm w (P0 i e)).f x * (Vm v (P0 j f)).f x = ∑ t ∈ range nV_b, ∑ s ∈ range (t + 1), uco_b w v t s *
      (ev (ce (ecen_b e)) x (Y i) * ev (ce (ecen_b f)) x (Y j) * (gs (eA_b e f + uA_b t s) (ce 0) x * gs (eB_b e f + uB_b t s) (ce 1) x)) := by
    simp only [Vm, P0, f_fmul, f_pg (ep _)]
    --> ⊢ Vw w x * ((ev (ce (ecen_b e)) x) (Y i) * gs (eex_b e) (ce (ecen_b e)) x) * (Vw v x * ((ev (ce (ecen_b f)) x) (Y j) * gs (eex_b f) (ce (ecen_b f)) x)) = …
    rw [mul_mul_mul_comm, Vw, Vw, sum_mul_sum, sum_sym]; simp only [sum_mul]; sc; sc
    --> x✝² : x✝³ ∈ range nV_b;  x✝ : x✝¹ ∈ range (x✝³ + 1)  ⊢ (long)
    simp only [uco_b, eA_b, eB_b, uA_b, uB_b, gs_add, gs_on (ecen_b _), gs_on (vcen_b _)]
    split_ifs <;> ring
  have I (t s) := (two_int (epos e f t s) i (ecen_b e) j (ecen_b f)).const_mul (uco_b w v t s)
  --> I : ∀ (t s : ℕ), Integrable (fun x => uco_b w v t s * ((ev (ce (ecen_b e)) x) (Y i) * (ev (ce (ecen_b f)) x) (Y j) * (gs (eA_b e f + uA_b t s) (ce 0) x * gs (eB_b e f + uB_b t s) (ce 1) x))) volume
  simp only [ip_def, h]
  --> ⊢ ∫ (x : Space), ∑ t ∈ range nV_b, ∑ s ∈ range (t + 1), uco_b w v t s * ((ev (ce (ecen_b e)) x) (Y i) * (ev (ce (ecen_b f)) x) (Y j) * (gs (eA_b e f + uA_b t s) (ce 0) x * gs (eB_b e f + uB_b t s) (ce 1) x)) = …
  rw [integral_finsetSum _ fun t _ => integrable_finsetSum _ fun s _ => I t s]
  --> ⊢ ∑ i_1 ∈ range nV_b, ∫ (a : Space), ∑ i_2 ∈ range (i_1 + 1), uco_b w v i_1 i_2 * ((ev (ce (ecen_b e)) a) (Y i) * (ev (ce (ecen_b f)) a) (Y j) * (gs (eA_b e f + uA_b i_1 i_2) (ce 0) a * gs (eB_b e f + uB_b i_1 i_2) (ce 1) a)) = …
  have := lin2_sum i (ecen_b e) j (ecen_b f) (range nV_b) (fun _ => 1)
  --> this : ∀ (T : ℕ → ℕ → ℕ → ℝ), (lin2 i (ecen_b e) j (ecen_b f) fun k n => ∑ t ∈ range nV_b, 1 * T t k n) = ∑ t ∈ range nV_b, 1 * lin2 i (ecen_b e) j (ecen_b f) (T t)
  simp only [one_mul] at this
  --> this : ∀ (T : ℕ → ℕ → ℕ → ℝ), (lin2 i (ecen_b e) j (ecen_b f) fun k n => ∑ x ∈ range nV_b, T x k n) = ∑ x ∈ range nV_b, lin2 i (ecen_b e) j (ecen_b f) (T x)
  unfold Tdir_b; rw [this]; sc
  --> x✝ : x✝¹ ∈ range nV_b
  --> ⊢ ∫ (a : Space), ∑ i_1 ∈ range (x✝¹ + 1), uco_b w v x✝¹ i_1 * (… * (gs (eA_b e f + uA_b x✝¹ i_1) (ce 0) a * gs (eB_b e f + uB_b x✝¹ i_1) (ce 1) a)) = lin2 i (ecen_b e) j (ecen_b f) fun k n => ∑ s ∈ range (x✝¹ + 1), uco_b w v x✝¹ s * baseI (ecen_b e) (eA_b e f + uA_b x✝¹ s) (eB_b e f + uB_b x✝¹ s) k n
  rw [integral_finsetSum _ fun s _ => I _ s, lin2_sum]; sc
  --> x✝² : x✝³ ∈ range nV_b;  x✝ : x✝¹ ∈ range (x✝³ + 1)
  --> ⊢ ∫ (a : Space), uco_b w v x✝³ x✝¹ * (… * (gs (eA_b e f + uA_b x✝³ x✝¹) (ce 0) a * gs (eB_b e f + uB_b x✝³ x✝¹) (ce 1) a)) = uco_b w v x✝³ x✝¹ * lin2 i (ecen_b e) j (ecen_b f) (baseI (ecen_b e) (eA_b e f + uA_b x✝³ x✝¹) (eB_b e f + uB_b x✝³ x✝¹))
  rw [integral_const_mul, two (epos ..)]
theorem Pord_eq (w i e v j f) : Pord_b w i e v j f = ip.b (Vm w (P0 i e)) (Vm v (P0 j f)) := …  -- left out, as it's much like another proof
theorem Pget_eq (w i e v j f) : Pget_b w i e v j f = ip.b (Vm w (P0 i e)) (Vm v (P0 j f)) := by
  simp only [Pget_b, Pord_eq, ip.comm (Vm v _), ite_self]
def D (g : ℕ) : H := ∑ r ∈ range 4, dco_b g r • Vm (r % 3) (P0 (dpol_b g r) (gexp_b g))
theorem Gdir_eq (g h) : Gdir_b g h = ip.b (D g) (D h) := by simp only [Gdir_b, zskip, Pget_eq, D, ip.ex']
theorem Gget_eq (g h) : Gget_b g h = ip.b (D g) (D h) := by
  have k (g h) (l : h ≤ g) : Gord_b g h = Gdir_b g h := memo fun e => by simp only [Gtab_b, e, l, if_true]
  unfold Gget_b; split_ifs with l
  --> l : h ≤ g  ⊢ Gord_b g h = ip.b (D g) (D h)
  · rw [k _ _ l, Gdir_eq]
  --> l : ¬h ≤ g  ⊢ Gord_b h g = ip.b (D g) (D h)
  · rw [k _ _ (by omega), Gdir_eq, ip.comm]
def Cl (c : ℕ) : Submodule ℝ H := .span ℝ {u | ∃ w i e, i < nP ∧ pcl i = c ∧ u = Vm w (P0 i e)}
def Q (t : ℕ) : Bil H where
  b u v := okin_b t * kin.b u v + ∑ w ∈ range 3, owt_b t w * ip.b (Vm w u) v
  comm u v := by rw [kin.comm]; /-> ⊢ okin_b t * kin.b v u + ∑ w ∈ range 3, owt_b t w * ip.b ((Vm w) u) v = okin_b t * kin.b v u + ∑ w ∈ range 3, owt_b t w * ip.b ((Vm w) v) u -/ simp only [ip_def, Vm, f_fmul, mul_right_comm _ (u.f _)]
  addl u v w := by simp only [map_add, Bil.addl, mul_add, sum_add_distrib]; /-> ⊢ okin_b t * kin.b u w + okin_b t * kin.b v w + (∑ x ∈ range 3, owt_b t x * ip.b ((Vm x) u) w + ∑ x ∈ range 3, owt_b t x * ip.b ((Vm x) v) w) = okin_b t * kin.b u w + ∑ x ∈ range 3, owt_b t x * ip.b ((Vm x) u) w + (okin_b t * kin.b v w + ∑ x ∈ range 3, owt_b t x * ip.b ((Vm x) v) w) -/ ring
  smull c u w := by simp only [map_smul, Bil.smull, sum_range_succ, sum_range_zero]; /-> ⊢ okin_b t * (c * kin.b u w) + (0 + owt_b t 0 * (c * ip.b ((Vm 0) u) w) + owt_b t 1 * (c * ip.b ((Vm 1) u) w) + owt_b t 2 * (c * ip.b ((Vm 2) u) w)) = c * (okin_b t * kin.b u w + (0 + owt_b t 0 * ip.b ((Vm 0) u) w + owt_b t 1 * ip.b ((Vm 1) u) w + owt_b t 2 * ip.b ((Vm 2) u) w)) -/ ring
variable (FP : Poly.Facts) (FD : Dic_b.Facts)
include FP in
theorem orth {c d u v} (h : c ≠ d) (hu : u ∈ Cl c) (hv : v ∈ Cl d) : ip.b u v = 0 := …  -- left out, as it's much like another proof
include FD
theorem Vm0 (u) : Vm 0 u = u := by ext; simp [Vm, Vw, vco_b, FD.1.1, FD.1.2.1]
theorem D0 {g} (h : gtyp_b g = 0) : D g = P0 (gpol_b g) (gexp_b g) := by
  simp [D, sum_range_succ, dco_b, h, okin_b, owt_b, dpol_b, Vm0 FD]
include FP
theorem D_cl {g} (h : g < nG_b) : D g ∈ Cl (pcl (gpol_b g)) := by
  obtain ⟨a, b, c, -⟩ := FP.2.2.1 _ (FD.2.1 g h).1
  --> a : gpol_b g < nY;  b : nY + gpol_b g < nP;  c : pcl (nY + gpol_b g) = pcl (gpol_b g)
  refine sum_mem fun r _ => Submodule.smul_mem _ _ (Submodule.subset_span ⟨_, _, _, ?_, ?_, rfl⟩) <;> unfold dpol_b <;> split_ifs <;> omega
theorem D_Q {g} (h : g < nG_b) (u) : ip.b (D g) u = (Q (gtyp_b g)).b (D (gzero_b g)) u := by
  obtain ⟨a, -, b, c, d⟩ := FD.2.1 g h
  --> a : gpol_b g < nYB;  b : gtyp_b (gzero_b g) = 0;  c : gpol_b (gzero_b g) = gpol_b g
  --> d : gexp_b (gzero_b g) = gexp_b g
  rw [D0 FD b, c, d]; simp only [Q, P0]
  --> ⊢ ip.b (D g) u = okin_b (gtyp_b g) * kin.b (pg (ce (ecen_b (gexp_b g))) (Y (gpol_b g)) (eex_b (gexp_b g))) u + ∑ w ∈ range 3, owt_b (gtyp_b g) w * ip.b ((Vm w) (pg (ce (ecen_b (gexp_b g))) (Y (gpol_b g)) (eex_b (gexp_b g)))) u
  rw [kin_pg (P := Y _) (dp_hom _ _) (Y_harm FP (FP.2.2.1 _ a).1) (ep _)]
  --> ⊢ ip.b (D g) u = okin_b (gtyp_b g) * ip.b ((eex_b (gexp_b g) * (2 * ↑(pdeg (gpol_b g)) + 3)) • pg (ce (ecen_b (gexp_b g))) (Y (gpol_b g)) (eex_b (gexp_b g)) - (2 * eex_b (gexp_b g) * eex_b (gexp_b g)) • pg (ce (ecen_b (gexp_b g))) (r2 * Y (gpol_b g)) (eex_b (gexp_b g))) u + …
  simp only [D, ip.suml, ip.smull, ip.subl]
  --> ⊢ ∑ x ∈ range 4, dco_b g x * ip.b ((Vm (x % 3)) (P0 (dpol_b g x) (gexp_b g))) u = okin_b (gtyp_b g) * (eex_b (gexp_b g) * (2 * ↑(pdeg (gpol_b g)) + 3) * ip.b … u - 2 * eex_b (gexp_b g) * eex_b (gexp_b g) * ip.b (pg (ce (ecen_b (gexp_b g))) (r2 * Y (gpol_b g)) (eex_b (gexp_b g))) u) + ∑ w ∈ range 3, owt_b (gtyp_b g) w * ip.b ((Vm w) (pg (ce (ecen_b (gexp_b g))) (Y (gpol_b g)) (eex_b (gexp_b g)))) u
  simp [sum_range_succ, dco_b, dpol_b, Vm0 FD, P0, Y_r2 FP a]; ring
end NF.Sb
end
end

-- Module Fun_b
def Fun_b.Facts : Prop :=
  (∀ «p» : ℕ, «p» < (Numerics.«nT_b») → (((Numerics.«fcl_b» «p») < (Numerics.«nC_b»)) ∧ (((Numerics.«fpos_b» «p») < (Numerics.«fnum_b» (Numerics.«fcl_b» «p»))) ∧ (((Numerics.«fmem_b» (Numerics.«fcl_b» «p») (Numerics.«fpos_b» «p»)) = «p») ∧ (∀ «t» : ℕ, «t» < … (the rest restates the numerics in Lean)
section
noncomputable section
namespace NF.Sb
open QM Finset Numerics
set_option maxHeartbeats 1000000
def F (p : ℕ) : H := ∑ t ∈ range (flen_b (fsh_b p)), fco_b (fsh_b p) t • D (fdic_b p t)
theorem FG_eq (p g) : FGget_b p g = ip.b (F p) (D g) :=
  (memo fun h => by simp only [FGtab_b, h, if_true]).trans (by simp only [FGdir_b, F, ip.suml, ip.smull, Gget_eq])
theorem FFg_eq (p q) : FFget_b p q = ip.b (F p) (F q) :=
  (memo fun h => by simp only [FFtab_b, h]).trans (by rw [F.eq_1 q]; /-> ⊢ FFdir_b p q = ip.b (F p) (∑ t ∈ range (flen_b (fsh_b q)), fco_b (fsh_b q) t • D (fdic_b q t)) -/ simp only [FFdir_b, ip.sumr, ip.smulr, FG_eq])
def vr (c : ℕ) (r : ℝ) := ∑ t ∈ range nV_b, if vcen_b t = c then vcd_b t * Real.exp (-vex_b t * r ^ 2) else 0
theorem Vw_vr (c x) : Vw (c + 1) x = vr c ‖x - ce c‖ := …  -- left out, as it's much like another proof
theorem vlow_le {c r R x} (k : 0 < kinc_b c) (h : 0 ≤ r) (a : r < x) (b : R = 0 ∨ x ≤ R) : vlow_b c r R ≤ vr c x / kinc_b c := by
  refine div_le_div_of_nonneg_right ?_ k.le
  --> ⊢ vcell_b c r R 0 + ∑ k ∈ range 3, min 0 (vcell_b c r R (k + 1)) ≤ vr c x
  refine Minorant.le (g := fun i => if i = 0 then r else R) (m := 1) (n := 3) (f := vr c)
    (Minorant.sum fun t _ => mino_if (vcen_b t = c) (mino_g (vcd_b t) (vp t))) ?_ one_pos h (by linarith) a.le b
  --> ⊢ ∀ i < 1, … ≤ (∑ j ∈ range nV_b, if vcen_b j = c then gbelow (vcd_b j) (vex_b j) 3 (if i = 0 then r else R) (if i + 1 = 0 then r else R) 0 else 0) + ∑ k ∈ range 3, min 0 (∑ j ∈ range nV_b, if vcen_b j = c then gbelow (vcd_b j) (vex_b j) 3 (if i = 0 then r else R) (if i + 1 = 0 then r else R) (k + 1) else 0)
  simp [vcell_b]
def ww (p : ℕ) : H := ∑ j ∈ range (bnum_b (fcl_b p)), Wc_b p j • D (gzero_b (bmem_b (fcl_b p) j))
def zz (p : ℕ) : H := ∑ j ∈ range (bnum_b (fcl_b p)), Wc_b p j • D (bmem_b (fcl_b p) j)
def ll (p : ℕ) : H := ∑ k ∈ range (fnum_b (fcl_b p)), Lc_b p k • F (fmem_b (fcl_b p) k)
variable (FP : Poly.Facts) (FD : Dic_b.Facts) (FU : Fun_b.Facts)
include FP FD FU
theorem F_cl {p} (h : p < nT_b) : F p ∈ Cl (fcl_b p) := sum_mem fun t ht => Submodule.smul_mem _ _ (by
  --> ⊢ D (fdic_b p t) ∈ Cl (fcl_b p)
  obtain ⟨a, b⟩ := (FU.1 p h).2.2.2 t (mem_range.1 ht)
  --> a : fdic_b p t < nG_b;  b : gpol_b (fdic_b p t) = fpol_b p
  rw [fcl_b, ← b]; /-> ⊢ D (fdic_b p t) ∈ Cl (pcl (gpol_b (fdic_b p t))) -/ exact D_cl FP FD a)
theorem FF_eq {p q} (h : p < nT_b) (k : q < nT_b) : FF_b p q = ip.b (F p) (F q) := by
  unfold FF_b; split_ifs with e
  --> e : fcl_b p = fcl_b q  ⊢ FFget_b p q = ip.b (F p) (F q)
  · exact FFg_eq ..
  --> e : ¬fcl_b p = fcl_b q  ⊢ 0 = ip.b (F p) (F q)
  · simp [orth FP e (F_cl FP FD FU h) (F_cl FP FD FU k)]
theorem wzl {p} (h : p < nT_b) : ww p ∈ Cl (fcl_b p) ∧ zz p ∈ Cl (fcl_b p) ∧ ll p ∈ Cl (fcl_b p) := by
  have hc := (FU.1 p h).1
  --> hc : fcl_b p < nC_b
  refine ⟨?_, ?_, ?_⟩ <;> refine sum_mem fun j hj => Submodule.smul_mem _ _ ?_ <;> rw [mem_range] at hj
  --> j : ℕ;  hj : j < bnum_b (fcl_b p)  ⊢ D (gzero_b (bmem_b (fcl_b p) j)) ∈ Cl (fcl_b p)
  · obtain ⟨a, -, b⟩ := FU.2.2.1 _ hc j hj
    --> a : bmem_b (fcl_b p) j < nG_b;  b : pcl (gpol_b (bmem_b (fcl_b p) j)) = fcl_b p
    simpa only [(FD.2.1 _ a).2.2.2.1, b] using D_cl FP FD (FD.2.1 _ a).2.1
  --> j : ℕ;  hj : j < bnum_b (fcl_b p)  ⊢ D (bmem_b (fcl_b p) j) ∈ Cl (fcl_b p)
  · obtain ⟨a, -, b⟩ := FU.2.2.1 _ hc j hj
    --> a : bmem_b (fcl_b p) j < nG_b;  b : pcl (gpol_b (bmem_b (fcl_b p) j)) = fcl_b p
    simpa only [b] using D_cl FP FD a
  --> j : ℕ;  hj : j < fnum_b (fcl_b p)  ⊢ F (fmem_b (fcl_b p) j) ∈ Cl (fcl_b p)
  · obtain ⟨a, b, -⟩ := FU.2.1 _ hc j hj
    --> a : fmem_b (fcl_b p) j < nT_b;  b : fcl_b (fmem_b (fcl_b p) j) = fcl_b p
    simpa only [b] using F_cl FP FD FU a
theorem K0_eq {p q} (h : p < nT_b) (k : q < nT_b) : K0_b p q = ip.b (zz p - (2:ℝ) • ll p) (ww q) - ip.b (zz p - ll p) (zz q - ll q) / delt_b := by
  obtain ⟨-, a, b⟩ := wzl FP FD FU h
  --> a : zz p ∈ Cl (fcl_b p);  b : ll p ∈ Cl (fcl_b p)
  obtain ⟨c, d, f⟩ := wzl FP FD FU k
  --> c : ww q ∈ Cl (fcl_b q);  d : zz q ∈ Cl (fcl_b q);  f : ll q ∈ Cl (fcl_b q)
  unfold K0_b; split_ifs with e
  --> e : fcl_b p = fcl_b q
  --> ⊢ ∑ j ∈ range (bnum_b (fcl_b p)), Wc_b q j * R1tab_b p j + (∑ k ∈ range (fnum_b (fcl_b p)), if Lc_b q k = 0 then 0 else Lc_b q k * R2tab_b p k) / delt_b = …
  · have r (j) (hj : j < bnum_b (fcl_b p)) : R1dir_b (fcl_b p) (fpos_b p) j = ip.b (zz p - (2 : ℝ) • ll p) (D (gzero_b (bmem_b (fcl_b p) j))) - ip.b (zz p - ll p) (D (bmem_b (fcl_b p) j)) / delt_b := by
      simp only [R1dir_b, zskip, ip.subl, ip.smull]
      --> ⊢ ∑ i ∈ range (bnum_b (fcl_b p)), Wtab_b ((fcl_b p + 1) / 2) (fpos_b p) i * A1_b (fcl_b p) j i - ∑ x ∈ range (fnum_b (fcl_b p)), Ld_b ((fcl_b p + 1) / 2) (fpos_b p) x * A2_b (fcl_b p) j x = ip.b (zz p) (D (gzero_b (bmem_b (fcl_b p) j))) - 2 * ip.b (ll p) (D (gzero_b (bmem_b (fcl_b p) j))) - (ip.b (zz p) (D (bmem_b (fcl_b p) j)) - ip.b (ll p) (D (bmem_b (fcl_b p) j))) / delt_b
      rw [sub_div, sub_sub_sub_comm]
      --> ⊢ … = … - … / delt_b - (2 * ip.b (ll p) (D (gzero_b (bmem_b (fcl_b p) j))) - … / delt_b)
      simp only [zz, ll, ip.suml, ip.smull, mul_sum, sum_div, ← sum_sub_distrib]
      --> ⊢ … = ∑ x ∈ range (bnum_b (fcl_b p)), (Wc_b p x * ip.b (D (bmem_b (fcl_b p) x)) (D (gzero_b (bmem_b (fcl_b p) j))) - Wc_b p x * ip.b (D (bmem_b (fcl_b p) x)) (D (bmem_b (fcl_b p) j)) / delt_b) - ∑ x ∈ range (fnum_b (fcl_b p)), (2 * (Lc_b p x * ip.b (F (fmem_b (fcl_b p) x)) (D (gzero_b (bmem_b (fcl_b p) j)))) - Lc_b p x * ip.b (F (fmem_b (fcl_b p) x)) (D (bmem_b (fcl_b p) j)) / delt_b)
      refine congrArg₂ _ ?_ ?_ <;> refine sum_congr rfl fun i hi => ?_ <;>
        simp only [A1_b, A2_b, hj, mem_range.1 hi, and_self, if_true, Gget_eq, FG_eq, Wc_b, Lc_b] <;> ring
    rw [ip.subr, sub_div, ← sub_add, ww, zz.eq_1 q, ll.eq_1 q, ← e]
    --> ⊢ … = ip.b (zz p - 2 • ll p) (∑ j ∈ range (bnum_b (fcl_b p)), Wc_b q j • D (gzero_b (bmem_b (fcl_b p) j))) - ip.b (zz p - ll p) (∑ j ∈ range (bnum_b (fcl_b p)), Wc_b q j • D (bmem_b (fcl_b p) j)) / delt_b + ip.b (zz p - ll p) (∑ k ∈ range (fnum_b (fcl_b p)), Lc_b q k • F (fmem_b (fcl_b p) k)) / delt_b
    simp only [ip.sumr, ip.smulr, zskip]
    --> ⊢ … + (∑ x ∈ range (fnum_b (fcl_b p)), Lc_b q x * R2tab_b p x) / delt_b = ∑ x ∈ range (bnum_b (fcl_b p)), Wc_b q x * ip.b (zz p - 2 • ll p) (D (gzero_b (bmem_b (fcl_b p) x))) - (∑ x ∈ range (bnum_b (fcl_b p)), Wc_b q x * ip.b (zz p - ll p) (D (bmem_b (fcl_b p) x))) / delt_b + (∑ x ∈ range (fnum_b (fcl_b p)), Lc_b q x * ip.b (zz p - ll p) (F (fmem_b (fcl_b p) x))) / delt_b
    congr 1
    --> ⊢ ∑ j ∈ range (bnum_b (fcl_b p)), Wc_b q j * R1tab_b p j = ∑ x ∈ range (bnum_b (fcl_b p)), Wc_b q x * ip.b (zz p - 2 • ll p) (D (gzero_b (bmem_b (fcl_b p) x))) - (∑ x ∈ range (bnum_b (fcl_b p)), Wc_b q x * ip.b (zz p - ll p) (D (bmem_b (fcl_b p) x))) / delt_b
    · rw [sum_div, ← sum_sub_distrib]; refine sum_congr rfl fun j hj => ?_
      --> j : ℕ;  hj : j ∈ range (bnum_b (fcl_b p))
      --> ⊢ Wc_b q j * R1tab_b p j = Wc_b q j * ip.b (zz p - 2 • ll p) (D (gzero_b (bmem_b (fcl_b p) j))) - Wc_b q j * ip.b (zz p - ll p) (D (bmem_b (fcl_b p) j)) / delt_b
      simp [R1tab_b, mem_range.1 hj, r j (mem_range.1 hj)]; /-> ⊢ Wc_b q j * (… - … / delt_b) = Wc_b q j * ip.b (zz p - 2 • ll p) (D (gzero_b (bmem_b (fcl_b p) j))) - Wc_b q j * ip.b (zz p - ll p) (D (bmem_b (fcl_b p) j)) / delt_b -/ ring
    --> ⊢ (∑ x ∈ range (fnum_b (fcl_b p)), Lc_b q x * R2tab_b p x) / delt_b = (∑ x ∈ range (fnum_b (fcl_b p)), Lc_b q x * ip.b (zz p - ll p) (F (fmem_b (fcl_b p) x))) / delt_b
    · congr 1; refine sum_congr rfl fun j hj => ?_
      --> j : ℕ;  hj : j ∈ range (fnum_b (fcl_b p))
      --> ⊢ Lc_b q j * R2tab_b p j = Lc_b q j * ip.b (zz p - ll p) (F (fmem_b (fcl_b p) j))
      simp only [R2tab_b, mem_range.1 hj, if_true, zskip, FFg_eq, FG_eq, zz, ll, ip.subl, ip.smull, ip.suml, ip.comm (D _)]
      simp only [ip.comm (F (fmem_b (fcl_b p) j))]
  --> e : ¬fcl_b p = fcl_b q
  --> ⊢ 0 = ip.b (zz p - 2 • ll p) (ww q) - ip.b (zz p - ll p) (zz q - ll q) / delt_b
  · simp [orth FP e (sub_mem a (Submodule.smul_mem _ 2 b)) c, orth FP e (sub_mem a b) (sub_mem d f)]
theorem atom {c} (hc : c < 2) (u) : 0 ≤ (Q (c + 1)).b u u + ∑ i ∈ range (nH_b c), ip.b (F (hid_b c i)) u ^ 2 := by
  have k : 0 < kinc_b c := by simpa using FD.1.2.2.2 c hc
  obtain ⟨f1, -, -, ⟨n, g0, gm, hg⟩, f5, f6, -⟩ := FU
  --> f1 : ∀ p < nT_b, fcl_b p < nC_b ∧ fpos_b p < fnum_b (fcl_b p) ∧ fmem_b (fcl_b p) (fpos_b p) = p ∧ ∀ t < flen_b (fsh_b p), fdic_b p t < nG_b ∧ gpol_b (fdic_b p t) = fpol_b p
  --> n : nT_b = nS_b + (nH_b 0 + nH_b 1);  g0 : msh_b 0 = 0;  gm : 0 ≤ msh_b nCell_b
  --> hg : ∀ i < nCell_b, 0 ≤ msh_b i ∧ msh_b i < msh_b (i + 1)
  --> f6 : ∀ c < 2, (∀ i < nH_b c, ∀ t < flen_b (fsh_b (hid_b c i)), gtyp_b (fdic_b (hid_b c i) t) = c + 1) ∧ psd (nH_b c) fun i j => -∑ t ∈ range (flen_b (fsh_b (hid_b c j))), fco_b (fsh_b (hid_b c j)) t * FGget_b (hid_b c i) (gzero_b (fdic_b (hid_b c j) t)) - if i = j then 1 else 0
  obtain ⟨a, b, d⟩ := f5 c hc
  --> a : nnod_b c nL_b = 0;  b : 0 ≤ vlow_b c (msh_b nCell_b) 0
  --> d : ∀ l < nL_b + 1, 0 ≤ ric_b c l nCell_b ∧ ∀ i < nCell_b, max (ric0_b c l i + ric0_b c l i ^ 2) (ric_b c l (i + 1) + ric_b c l (i + 1) ^ 2) + max (msh_b i * ((ric_b c l (i + 1) - ric0_b c l i) / (msh_b (i + 1) - msh_b i))) (msh_b (i + 1) * ((ric_b c l (i + 1) - ric0_b c l i) / (msh_b (i + 1) - msh_b i))) ≤ ↑l * (↑l + 1) + 2 * min (msh_b i ^ 2 * vlt_b c i) (msh_b (i + 1) ^ 2 * vlt_b c i)
  obtain ⟨t1, t2⟩ := f6 c hc
  --> t1 : ∀ i < nH_b c, ∀ t < flen_b (fsh_b (hid_b c i)), gtyp_b (fdic_b (hid_b c i) t) = c + 1
  --> t2 : psd (nH_b c) fun i j => -∑ t ∈ range (flen_b (fsh_b (hid_b c j))), fco_b (fsh_b (hid_b c j)) t * FGget_b (hid_b c i) (gzero_b (fdic_b (hid_b c j) t)) - if i = j then 1 else 0
  have cv : Continuous fun r => vr c r / kinc_b c := (continuous_finsetSum _ fun t _ => by split_ifs <;> fun_prop).div_const _
  have te : Tempered fun x => vr c ‖x - ce c‖ / kinc_b c := by simp only [← Vw_vr]; /-> ⊢ Tempered fun x => Vw (c + 1) x / kinc_b c -/ fun_prop
  have few := count cv (ce c) te.weight nL_b (nnod_b c) (fun l k => msh_b (node_b c l k)) a fun l hl R hR z =>
    riccati cv hR l nCell_b msh_b (ric0_b c l) (ric_b c l) (vlt_b c) g0 hg (fun i hi r a b => vlow_le k (hg i hi).1 a (.inr b.le))
      (fun r hr => b.trans (vlow_le k gm hr (.inl rfl))) gm (d l hl).1 (fun i _ => by
        --> l : ℕ;  hl : l < nL_b + 1;  R : ℝ → ℝ;  hR : Test R
        --> z : ∀ k < nnod_b c l, R (msh_b (node_b c l k)) = 0;  i : ℕ;  x✝ : i < nCell_b
        --> ⊢ ric0_b c l i = ric_b c l i ∨ R (msh_b i) = 0
        unfold ric0_b; split_ifs with e
        --> e : nodk_b c l i < nnod_b c l ∧ node_b c l (nodk_b c l i) = i  ⊢ 300 = ric_b c l i ∨ R (msh_b i) = 0
        · right; /-> ⊢ R (msh_b i) = 0 -/ simpa only [e.2] using z _ e.1
        --> e : ¬(nodk_b c l i < nnod_b c l ∧ node_b c l (nodk_b c l i) = i)
        --> ⊢ ric_b c l i = ric_b c l i ∨ R (msh_b i) = 0
        · left; rfl) (d l hl).2
  --> few : FewBelow Trial (form₁ fun x => vr c ‖x - ce c‖ / kinc_b c) 0 (∑ l ∈ range nL_b, (2 * l + 1) * nnod_b c l)
  have q (u w : H) : (Q (c + 1)).b u w = kinc_b c * form₁ (fun x => vr c ‖x - ce c‖ / kinc_b c) u.f w.f := by
    have : kinc_b c • fmul _ te u = Vm (c + 1) u := by ext; simp [Vm, Vw_vr]; /-> x✝ : Space  ⊢ kinc_b c * (vr c ‖x✝ - ce c‖ / kinc_b c * u.f x✝) = vr c ‖x✝ - ce c‖ * u.f x✝ -/ field_simp
    --> this : kinc_b c • (fmul (fun x => vr c ‖x - ce c‖ / kinc_b c) te) u = (Vm (c + 1)) u
    rw [form_split te, mul_add, ← ip.smull, this]
    --> ⊢ (Q (c + 1)).b u w = kinc_b c * kin.b u w + ip.b ((Vm (c + 1)) u) w
    obtain rfl | rfl : c = 0 ∨ c = 1 := by omega
    --> ⊢ (Q (0 + 1)).b u w = kinc_b 0 * kin.b u w + ip.b ((Vm (0 + 1)) u) w
    all_goals simp [Q, okin_b, owt_b]
  rw [q]
  --> ⊢ 0 ≤ kinc_b c * form₁ (fun x => vr c ‖x - ce c‖ / kinc_b c) u.f u.f + …
  refine base (n := nH_b c) te.weight few k (fun i => ∑ t ∈ range (flen_b (fsh_b (hid_b c i))), fco_b (fsh_b (hid_b c i)) t • D (gzero_b (fdic_b (hid_b c i) t))) _ (fun i hi u => ?_) ?_ u
  --> i : ℕ;  hi : i < nH_b c
  --> ⊢ ip.b (F (hid_b c i)) u = kinc_b c * form₁ … (∑ t ∈ range (flen_b (fsh_b (hid_b c i))), fco_b (fsh_b (hid_b c i)) t • D (gzero_b (fdic_b (hid_b c i) t))).f u.f
  · have : hid_b c i < nT_b := by obtain rfl | rfl : c = 0 ∨ c = 1 := (by omega) <;> skip; /-> ⊢ hid_b 0 i < nT_b -/ all_goals (simp [hid_b]; omega)
    rw [← q]; simp only [F, Bil.suml, Bil.smull]
    --> ⊢ ∑ x ∈ range (flen_b (fsh_b (hid_b c i))), fco_b (fsh_b (hid_b c i)) x * ip.b (D (fdic_b (hid_b c i) x)) u = ∑ x ∈ range (flen_b (fsh_b (hid_b c i))), fco_b (fsh_b (hid_b c i)) x * (Q (c + 1)).b (D (gzero_b (fdic_b (hid_b c i) x))) u
    exact sum_congr rfl fun t ht => by rw [D_Q FP FD ((f1 _ this).2.2.2 t (mem_range.1 ht)).1, t1 i hi t (mem_range.1 ht)]
  --> ⊢ psd (nH_b c) fun i j => -ip.b (F (hid_b c i)) (∑ t ∈ range (flen_b (fsh_b (hid_b c j))), fco_b (fsh_b (hid_b c j)) t • D (gzero_b (fdic_b (hid_b c j) t))) - if i = j then 1 else 0
  · simpa only [ip.sumr, ip.smulr, FG_eq] using t2
theorem onebody (u) : quad nT_b KK_b (fun p => ip.b (F p) u) ≤ (Q 3).b u u := by
  have n := FU.2.2.2.1.1
  --> n : nT_b = nS_b + (nH_b 0 + nH_b 1)
  have g := goer (Q 3) (δ := delt_b) (by simpa using FD.1.2.2.1) (nT_b - nS_b) nT_b (fun k => F (nS_b + k)) ww zz ll (fun u => by
    --> ⊢ delt_b * ip.b u u ≤ (Q 3).b u u + ∑ k ∈ range (nT_b - nS_b), ip.b (F (nS_b + k)) u ^ 2
    have a := atom FP FD FU (c := 0) (by omega) u
    --> a : 0 ≤ (Q (0 + 1)).b u u + ∑ i ∈ range (nH_b 0), ip.b (F (hid_b 0 i)) u ^ 2
    have b := atom FP FD FU (c := 1) (by omega) u
    --> b : 0 ≤ (Q (1 + 1)).b u u + ∑ i ∈ range (nH_b 1), ip.b (F (hid_b 1 i)) u ^ 2
    rw [n, Nat.add_sub_cancel_left, sum_range_add]
    --> ⊢ delt_b * ip.b u u ≤ (Q 3).b u u + (∑ x ∈ range (nH_b 0), ip.b (F (nS_b + x)) u ^ 2 + ∑ x ∈ range (nH_b 1), ip.b (F (nS_b + (nH_b 0 + x))) u ^ 2)
    simp [Q, okin_b, owt_b, sum_range_succ, hid_b, Vm0 FD] at a b ⊢; linarith) (fun p hp u => by
    --> p : ℕ;  hp : p < nT_b  ⊢ (Q 3).b (ww p) u = ip.b (zz p) u
    simp only [ww, zz, Bil.suml, Bil.smull]; refine sum_congr rfl fun j hj => ?_
    --> j : ℕ;  hj : j ∈ range (bnum_b (fcl_b p))
    --> ⊢ Wc_b p j * (Q 3).b (D (gzero_b (bmem_b (fcl_b p) j))) u = Wc_b p j * ip.b (D (bmem_b (fcl_b p) j)) u
    obtain ⟨a, b, -⟩ := FU.2.2.1 _ (FU.1 p hp).1 j (mem_range.1 hj)
    --> a : bmem_b (fcl_b p) j < nG_b;  b : gtyp_b (bmem_b (fcl_b p) j) = 3
    rw [D_Q FP FD a, b]) u fun p => ip.b (F p) u
  --> g : (quad nT_b (fun p q => ip.b (zz p - 2 • ll p) (ww q) - ip.b (zz p - ll p) (zz q - ll q) / delt_b) fun p => ip.b (F p) u) + 2 * ∑ p ∈ range nT_b, ip.b (F p) u * ip.b (ll p) u - ∑ k ∈ range (nT_b - nS_b), (ip.b (F (nS_b + k)) u - ∑ p ∈ range nT_b, ip.b (F p) u * ip.b (F (nS_b + k)) (ww p)) ^ 2 ≤ (Q 3).b u u
  refine le_trans (le_of_eq ?_) g
  --> ⊢ … = (quad nT_b (fun p q => ip.b (zz p - 2 • ll p) (ww q) - ip.b (zz p - ll p) (zz q - ll q) / delt_b) fun p => ip.b (F p) u) + 2 * ∑ p ∈ range nT_b, ip.b (F p) u * ip.b (ll p) u - ∑ k ∈ range (nT_b - nS_b), (ip.b (F (nS_b + k)) u - ∑ p ∈ range nT_b, ip.b (F p) u * ip.b (F (nS_b + k)) (ww p)) ^ 2
  have z (p q h) : (if fcl_b (nS_b + h) ≠ fcl_b p then 0 else Eh_b p h * Eh_b q h) = Eh_b p h * Eh_b q h := by
    split_ifs with e; swap; /-> e : ¬fcl_b (nS_b + h) ≠ fcl_b p  ⊢ Eh_b p h * Eh_b q h = Eh_b p h * Eh_b q h -/ rfl
    --> e : fcl_b (nS_b + h) ≠ fcl_b p  ⊢ 0 = Eh_b p h * Eh_b q h
    have : p ≠ nS_b + h := fun a => e (by rw [a])
    simp [Eh_b, e, this]
  unfold KK_b; simp only [z, quad_sub (B := fun p q => ∑ h ∈ _, _), quad_add, quad_mul, quad_sum]; (try push_cast)
  --> ⊢ (((quad nT_b K0_b fun p => ip.b (F p) u) + 2 * quad nT_b (fun i j => if fcl_b j = fcl_b i then Lc_b i (fpos_b j) else 0) fun p => ip.b (F p) u) - ∑ a ∈ range (nT_b - nS_b), quad nT_b (fun i j => Eh_b i a * Eh_b j a) fun p => ip.b (F p) u) = …
  refine congrArg₂ _ (congrArg₂ _ ?_ (congrArg _ ?_)) ?_
  --> ⊢ … = quad nT_b … fun p => ip.b (F p) u
  · exact sum_congr rfl fun p hp => sum_congr rfl fun q hq => by rw [K0_eq FP FD FU (mem_range.1 hp) (mem_range.1 hq)]
  --> ⊢ (quad nT_b … fun p => ip.b (F p) u) = …
  · refine sum_congr rfl fun p hp => ?_
    --> p : ℕ;  hp : p ∈ range nT_b
    --> ⊢ ∑ j ∈ range nT_b, (fun p => ip.b (F p) u) p * … p j * (fun p => ip.b (F p) u) j = ip.b (F p) u * ip.b (ll p) u
    have hc := (FU.1 p (mem_range.1 hp)).1
    --> hc : fcl_b p < nC_b
    simp only [mul_ite, ite_mul, mul_zero, zero_mul]
    --> ⊢ (∑ x ∈ range nT_b, if fcl_b x = fcl_b p then ip.b (F p) u * Lc_b p (fpos_b x) * ip.b (F x) u else 0) = ip.b (F p) u * ip.b (ll p) u
    rw [sum_enum (pos := fpos_b) (m := fmem_b (fcl_b p)) (n := fnum_b (fcl_b p)) (fun q hq e => by have := FU.1 q (mem_range.1 hq); rw [e] at this; tauto) (by simpa using FU.2.1 _ hc)]
    --> ⊢ ∑ k ∈ range (fnum_b (fcl_b p)), ip.b (F p) u * Lc_b p (fpos_b (fmem_b (fcl_b p) k)) * ip.b (F (fmem_b (fcl_b p) k)) u = ip.b (F p) u * ip.b (ll p) u
    simp only [ll, ip.suml, ip.smull, mul_sum]
    --> ⊢ … = ∑ i ∈ range (fnum_b (fcl_b p)), ip.b (F p) u * (Lc_b p i * ip.b (F (fmem_b (fcl_b p) i)) u)
    exact sum_congr rfl fun k hk => by rw [(FU.2.1 _ hc k (mem_range.1 hk)).2.2, mul_assoc]
  --> ⊢ (∑ a ∈ range (nT_b - nS_b), …) = …
  · refine sum_congr rfl fun h hh => ?_
    --> h : ℕ;  hh : h ∈ range (nT_b - nS_b)
    --> ⊢ (quad nT_b (fun i j => Eh_b i h * Eh_b j h) fun p => ip.b (F p) u) = (ip.b (F (nS_b + h)) u - ∑ p ∈ range nT_b, ip.b (F p) u * ip.b (F (nS_b + h)) (ww p)) ^ 2
    have l : nS_b + h < nT_b := by simp at hh; /-> hh : h < nT_b - nS_b -/ omega
    trans (∑ p ∈ range nT_b, ip.b (F p) u * Eh_b p h) ^ 2
    --> ⊢ … = (∑ p ∈ range nT_b, ip.b (F p) u * Eh_b p h) ^ 2
    · rw [sq, sum_mul_sum, quad]; /-> ⊢ ∑ i ∈ range nT_b, ∑ j ∈ range nT_b, ip.b (F i) u * (Eh_b i h * Eh_b j h) * ip.b (F j) u = ∑ i ∈ range nT_b, ∑ j ∈ range nT_b, ip.b (F i) u * Eh_b i h * (ip.b (F j) u * Eh_b j h) -/ scr
    --> ⊢ (∑ p ∈ range nT_b, ip.b (F p) u * Eh_b p h) ^ 2 = …
    congr 1; simp only [Eh_b, mul_sub, sum_sub_distrib]; congr 1
    --> ⊢ ∑ x ∈ range nT_b, ip.b (F x) u * ↑(if x = nS_b + h then 1 else 0) = ip.b (F (nS_b + h)) u
    · simp [l]
    --> ⊢ (∑ x ∈ range nT_b, ip.b (F x) u * if fcl_b (nS_b + h) = fcl_b x then ∑ j ∈ range (bnum_b (fcl_b x)), Wc_b x j * FGget_b (nS_b + h) (gzero_b (bmem_b (fcl_b x) j)) else 0) = …
    refine sum_congr rfl fun p hp => ?_
    --> p : ℕ;  hp : p ∈ range nT_b
    --> ⊢ (ip.b (F p) u * if fcl_b (nS_b + h) = fcl_b p then ∑ j ∈ range (bnum_b (fcl_b p)), Wc_b p j * FGget_b (nS_b + h) (gzero_b (bmem_b (fcl_b p) j)) else 0) = …
    congr 1; split_ifs with e
    --> e : fcl_b (nS_b + h) = fcl_b p  ⊢ … = ip.b (F (nS_b + h)) (ww p)
    · simp only [ww, ip.sumr, ip.smulr, FG_eq]
    --> e : ¬fcl_b (nS_b + h) = fcl_b p  ⊢ 0 = ip.b (F (nS_b + h)) (ww p)
    · simp [orth FP e (F_cl FP FD FU l) (wzl FP FD FU (mem_range.1 hp)).1]
end NF.Sb
end
end

-- Module Ker_b
def Ker_b.Facts : Prop :=
  (∀ «b» : ℕ, «b» < (Numerics.«nB_b») → (((Numerics.«band_b» «b») < (Numerics.«nBand_b»)) ∧ (((Numerics.«bown_b» «b») < (2 : ℕ)) ∧ ((∀ «f» : ℕ, «f» < (Numerics.«nRef_b» «b») → (((Numerics.«rcen_b» «b» «f») < (2 : ℕ)) ∧ (((Numerics.«bown_b» «b») = (Numerics.«rcen_b» «b» … (the rest restates the numerics in Lean)
section
noncomputable section
namespace NF.Sb
open QM Finset Numerics
set_option maxHeartbeats 1000000
theorem btp (b) : 0 < bt_b b := lt_max_of_lt_right (by norm_num)
theorem b2p (b) : 0 < b2t_b b := mul_pos (by norm_num) (btp _)
theorem rp (b f) : 0 < rex_b b f := lt_max_of_lt_right (by norm_num)
theorem mp (b c f) : 0 < mex_b b c f := lt_max_of_lt_right (by norm_num)
theorem cp (b k) : 0 ≤ cex_b b k := by unfold cex_b bexp_b; /-> ⊢ 0 ≤ (↑k + 1) * |bad_b b| -/ positivity
theorem gp (c b x) : 0 < gex_b c b x := by
  have := cp b (x / nFe_b b c); have := mp b c (x % nFe_b b c); have := b2p b; unfold gex_b; /-> this✝¹ : 0 ≤ cex_b b (x / nFe_b b c);  this✝ : 0 < mex_b b c (x % nFe_b b c);  this : 0 < b2t_b b  ⊢ 0 < cex_b b (x / nFe_b b c) + mex_b b c (x % nFe_b b c) * b2t_b b / (mex_b b c (x % nFe_b b c) + b2t_b b) -/ positivity
theorem bnp (b) : 0 ≤ bnorm_b b := by unfold bnorm_b gnorm_b tp3 sig; /-> ⊢ 0 ≤ √(2 * Real.pi) ^ 3 * √(1 / (2 * (b2t_b b + b2t_b b))) ^ 3 -/ positivity
theorem ip11 {p q} (hp : 0 < p) (hq : 0 < q) (x y) : ip.b (pg x 1 p) (pg y 1 q) = gnorm_b (p + q) * gs (p * q / (p + q)) y x := …  -- left out, as it's much like another proof
def ch (b : ℕ) (x : Space) := bamp_b b * chi_b b ‖x - ce (bown_b b)‖
theorem ch_eq {b c} (h : bown_b b = c ∨ bexp_b b = 0) (x) : ch b x = ∑ k ∈ range (bpow_b b), cco_b b k * gs (cex_b b k) (ce c) x := by
  trans bamp_b b * chi_b b ‖x - ce c‖
  --> ⊢ ch b x = bamp_b b * chi_b b ‖x - ce c‖
  · rcases h with h | h <;> simp [ch, chi_b, h]
  --> ⊢ bamp_b b * chi_b b ‖x - ce c‖ = ∑ k ∈ range (bpow_b b), cco_b b k * gs (cex_b b k) (ce c) x
  simp only [chi_b, Nat.cast_one]
  --> ⊢ bamp_b b * (1 - (1 - Real.exp (-bexp_b b * ‖x - ce c‖ ^ 2)) ^ bpow_b b) = …
  rw [sub_eq_neg_add 1 (Real.exp _), add_pow, sum_range_succ']
  --> ⊢ bamp_b b * (1 - (∑ k ∈ range (bpow_b b), (-…) ^ (k + 1) * 1 ^ (bpow_b b - (k + 1)) * ↑((bpow_b b).choose (k + 1)) + (-Real.exp (-bexp_b b * ‖x - ce c‖ ^ 2)) ^ 0 * 1 ^ (bpow_b b - 0) * ↑((bpow_b b).choose 0))) = …
  simp only [one_pow, pow_zero, Nat.choose_zero_right, Nat.cast_one, mul_one, sub_add_cancel_right, ← sum_neg_distrib, mul_sum]; sc
  --> x✝ : x✝¹ ∈ range (bpow_b b)
  --> ⊢ bamp_b b * -(… ^ (x✝¹ + 1) * ↑((bpow_b b).choose (x✝¹ + 1))) = cco_b b x✝¹ * gs (cex_b b x✝¹) (ce c) x
  rw [neg_pow, ← Real.exp_nat_mul]; simp only [cco_b, cex_b, gs]; (try push_cast); /-> ⊢ bamp_b b * -((-1) ^ (x✝¹ + 1) * Real.exp ((↑x✝¹ + 1) * (-bexp_b b * ‖x - ce c‖ ^ 2)) * ↑((bpow_b b).choose (x✝¹ + 1))) = bamp_b b * ((-1) ^ x✝¹ * ↑((bpow_b b).choose (x✝¹ + 1))) * Real.exp (-((↑x✝¹ + 1) * bexp_b b) * ‖x - ce c‖ ^ 2) -/ ring_nf
theorem chi_le (b) {r s} (h : 0 ≤ r) (k : r ≤ s) : chi_b b s ^ 2 ≤ chi_b b r ^ 2 := by
  have a : 0 ≤ bexp_b b := abs_nonneg _
  have e (r : ℝ) : 0 ≤ 1 - Real.exp (-bexp_b b * r ^ 2) := by simp; /-> ⊢ 0 ≤ bexp_b b * r ^ 2 -/ positivity
  simp only [chi_b, Nat.cast_one]
  --> ⊢ (1 - (1 - Real.exp (-bexp_b b * s ^ 2)) ^ bpow_b b) ^ 2 ≤ (1 - (1 - Real.exp (-bexp_b b * r ^ 2)) ^ bpow_b b) ^ 2
  refine pow_le_pow_left₀ (sub_nonneg.2 (pow_le_one₀ (e s) (by simp [Real.exp_nonneg]))) (sub_le_sub_left (pow_le_pow_left₀ (e r) ?_ _) _) 2
  --> ⊢ 1 - Real.exp (-bexp_b b * r ^ 2) ≤ 1 - Real.exp (-bexp_b b * s ^ 2)
  simp only [neg_mul]; /-> ⊢ 1 - Real.exp (-(bexp_b b * r ^ 2)) ≤ 1 - Real.exp (-(bexp_b b * s ^ 2)) -/ gcongr
def Kv (b : ℕ) (x : Space) : H := ch b x • pg x 1 (b2t_b b)
theorem Kv_ip (b x y) : ip.b (Kv b x) (Kv b y) = bnorm_b b * ch b x * ch b y * gs (bt_b (band_b b)) y x := by
  have := btp (band_b b)
  --> this : 0 < bt_b (band_b b)
  simp only [Kv, ip.smull, ip.smulr, ip11 (b2p b) (b2p b), bnorm_b]
  --> ⊢ ch b x * (ch b y * (gnorm_b (b2t_b b + b2t_b b) * gs (b2t_b b * b2t_b b / (b2t_b b + b2t_b b)) y x)) = gnorm_b (b2t_b b + b2t_b b) * ch b x * ch b y * gs (bt_b (band_b b)) y x
  rw [show b2t_b b * b2t_b b / (b2t_b b + b2t_b b) = bt_b (band_b b) by simp only [b2t_b]; (try push_cast); field_simp; ring]; /-> ⊢ ch b x * (ch b y * (gnorm_b (b2t_b b + b2t_b b) * gs (bt_b (band_b b)) y x)) = … -/ ring
def Rf (b : ℕ) : H := ∑ f ∈ range (nRef_b b), rco_b b f • pg (ce (rcen_b b f)) 1 (rex_b b f)
theorem cdist (c d) : ‖ce c - ce d‖ ^ 2 = zd c d ^ 2 := by rw [nsq]; simp [ce, zd_eq]
theorem d01 : ‖ce 0 - ce 1‖ = 3.324 := by
  rw [← sq_eq_sq₀ (norm_nonneg _) (by norm_num), cdist]; norm_num [zd, zc]
theorem rself_eq (b) : rself_b b = ip.b (Rf b) (Rf b) := by simp only [Rf, ip.ex', ip11 (rp _ _) (rp _ _), gs, cdist, rself_b]
def Sm (j n b : ℕ) : H := ∑ f ∈ range (nFe_b b (jcen_b j)), mco_b (jgr_b j) n b f • pg (ce (jcen_b j)) (Y (jpol_b j)) (mex_b b (jcen_b j) f)
def Gm (j n : ℕ) : H := ∑ b ∈ range nB_b, ∑ x ∈ range (nX_b b (jcen_b j)), gco_b (jgr_b j) n b x • pg (ce (jcen_b j)) (Y (jpol_b j)) (gex_b (jcen_b j) b x)
def Nn (j n : ℕ) := ∑ b ∈ range nB_b, ip.b (Rf b) (Sm j n b)
def U (x : Space) := Vw 1 x + Vw 2 x + (vshift_b 0 + vshift_b 1) - hardyc_b 0 * (1 / ‖x - ce 0‖ ^ 2) - hardyc_b 1 * (1 / ‖x - ce 1‖ ^ 2)
variable (FP : Poly.Facts) (FK : Ker_b.Facts)
include FK
theorem band_le {a} (ha : a < nBand_b) (x) : ∑ b ∈ range nB_b, (if band_b b = a then bnorm_b b * ch b x ^ 2 else 0) ≤ bwt_b a := by
  have t : 3.324 ≤ ‖x - ce 0‖ + ‖x - ce 1‖ := by rw [← d01, norm_sub_rev x]; exact norm_sub_le_norm_sub_add_norm_sub ..
  obtain ⟨i, hi, p, q⟩ := exists_mesh_cell rstep_b (m := 4000) (x := min ‖x - ce 0‖ 3.324) (by norm_num) (by norm_num [rstep_b])
  --> i : ℕ;  hi : i < 4000;  p : rstep_b i ≤ min ‖x - ce 0‖ 3.324
  --> q : min ‖x - ce 0‖ 3.324 ≤ rstep_b (i + 1)
  refine le_trans (sum_le_sum fun b hb => ?_) (FK.2.1 a ha i hi)
  --> b : ℕ;  hb : b ∈ range nB_b
  --> ⊢ (if band_b b = a then bnorm_b b * ch b x ^ 2 else 0) ≤ if band_b b = a then bnorm_b b * (bamp_b b * chi_b b (if bown_b b = 0 then rstep_b i else rstep_b (3999 - i))) ^ 2 else 0
  have o := (FK.1 b (mem_range.1 hb)).2.1
  --> o : bown_b b < 2
  by_cases e : band_b b = a <;> simp only [e, if_true, if_false, Nat.cast_zero, le_rfl]
  --> e : band_b b = a  ⊢ bnorm_b b * ch b x ^ 2 ≤ …
  simp only [ch, mul_pow]
  --> ⊢ bnorm_b b * (bamp_b b ^ 2 * chi_b b ‖x - ce (bown_b b)‖ ^ 2) ≤ bnorm_b b * (bamp_b b ^ 2 * … ^ 2)
  refine mul_le_mul_of_nonneg_left (mul_le_mul_of_nonneg_left (chi_le b (by unfold rstep_b; split_ifs <;> positivity) ?_) (sq_nonneg _)) (bnp b)
  --> ⊢ (if bown_b b = 0 then rstep_b i else rstep_b (3999 - i)) ≤ ‖x - ce (bown_b b)‖
  split_ifs with z
  --> z : bown_b b = 0  ⊢ rstep_b i ≤ ‖x - ce (bown_b b)‖
  · rw [z]; /-> ⊢ rstep_b i ≤ ‖x - ce 0‖ -/ exact p.trans (min_le_left ..)
  --> z : ¬bown_b b = 0  ⊢ rstep_b (3999 - i) ≤ ‖x - ce (bown_b b)‖
  · rw [show bown_b b = 1 by omega]
    --> ⊢ rstep_b (3999 - i) ≤ ‖x - ce 1‖
    simp only [rstep_b, Nat.cast_sub (show i ≤ 3999 by omega)] at q ⊢; (try push_cast at q ⊢)
    --> q : min ‖x - ce 0‖ 3.324 ≤ (↑i + 1) * 3.324 / 4000  ⊢ (3999 - ↑i) * 3.324 / 4000 ≤ ‖x - ce 1‖
    rcases min_le_iff.1 q with q | q <;> linarith [norm_nonneg (x - ce 1)]
theorem K_le {x y} (h : x ≠ y) : ∑ b ∈ range nB_b, ip.b (Kv b x) (Kv b y) + kshift_b ≤ 1 / ‖x - y‖ := by
  obtain ⟨a, b, c, -, d⟩ := FK.2.2.1
  --> a : 0 < nPm_b;  b : pmsh_b 0 = 0;  c : pmsh_b nPm_b = 0
  --> d : ∀ i < nPm_b, kshift_b ≤ kcell_b (pmsh_b i) (pmsh_b (i + 1)) 0 + ∑ k ∈ range 8, min 0 (kcell_b (pmsh_b i) (pmsh_b (i + 1)) (k + 1))
  simp only [kcell_b, Nat.cast_zero, Nat.cast_one] at b c d
  --> d : ∀ i < nPm_b, kshift_b ≤ qm_below_poles 0 1 8 (pmsh_b i) (pmsh_b (i + 1)) 0 + ∑ b ∈ range nBand_b, gbelow (-bwt_b b) (bt_b b) 8 (pmsh_b i) (pmsh_b (i + 1)) 0 + ∑ k ∈ range 8, min 0 (qm_below_poles 0 1 8 (pmsh_b i) (pmsh_b (i + 1)) (k + 1) + ∑ b ∈ range nBand_b, gbelow (-bwt_b b) (bt_b b) 8 (pmsh_b i) (pmsh_b (i + 1)) (k + 1))
  have := Minorant.le (g := pmsh_b) ((minorant_poles 0 1 (by simp)).add (Minorant.sum fun j _ => mino_g (-bwt_b j) (btp j).le)) d a b.ge
    (norm_pos_iff.2 (sub_ne_zero.2 h)) (by simp [b]) (.inl c)
  --> this : kshift_b ≤ 0 / ‖x - y‖ ^ 2 + 1 / ‖x - y‖ + ∑ j ∈ range nBand_b, -bwt_b j * Real.exp (-bt_b j * ‖x - y‖ ^ 2)
  have k : ∑ b ∈ range nB_b, ip.b (Kv b x) (Kv b y) ≤ ∑ a ∈ range nBand_b, bwt_b a * gs (bt_b a) y x := by
    rw [← sum_fiberwise_of_maps_to (g := band_b) (t := range nBand_b) fun b hb => mem_range.2 (FK.1 b (mem_range.1 hb)).1]
    --> ⊢ ∑ j ∈ range nBand_b, ∑ i ∈ range nB_b with band_b i = j, ip.b (Kv i x) (Kv i y) ≤ …
    refine sum_le_sum fun a ha => ?_
    --> a : ℕ;  ha : a ∈ range nBand_b
    --> ⊢ ∑ i ∈ range nB_b with band_b i = a, ip.b (Kv i x) (Kv i y) ≤ bwt_b a * gs (bt_b a) y x
    have p := add_le_add (band_le FK (mem_range.1 ha) x) (band_le FK (mem_range.1 ha) y)
    --> p : ((∑ b ∈ range nB_b, if band_b b = a then bnorm_b b * ch b x ^ 2 else 0) + ∑ b ∈ range nB_b, if band_b b = a then bnorm_b b * ch b y ^ 2 else 0) ≤ bwt_b a + bwt_b a
    rw [← sum_filter, ← sum_filter, ← sum_add_distrib, ← mul_two, ← div_le_iff₀ two_pos, sum_div] at p
    --> p : ∑ i ∈ range nB_b with band_b i = a, (bnorm_b i * ch i x ^ 2 + bnorm_b i * ch i y ^ 2) / 2 ≤ bwt_b a
    refine le_trans ?_ (mul_le_mul_of_nonneg_right p (Real.exp_nonneg _))
    --> ⊢ … ≤ (∑ i ∈ range nB_b with band_b i = a, (bnorm_b i * ch i x ^ 2 + bnorm_b i * ch i y ^ 2) / 2) * gs (bt_b a) y x
    rw [sum_mul]; refine sum_le_sum fun b hb => ?_
    --> b : ℕ;  hb : b ∈ {i ∈ range nB_b | band_b i = a}
    --> ⊢ ip.b (Kv b x) (Kv b y) ≤ (bnorm_b b * ch b x ^ 2 + bnorm_b b * ch b y ^ 2) / 2 * gs (bt_b a) y x
    rw [Kv_ip, (mem_filter.1 hb).2]
    --> ⊢ bnorm_b b * ch b x * ch b y * gs (bt_b a) y x ≤ …
    exact mul_le_mul_of_nonneg_right (by linarith [mul_nonneg (bnp b) (sq_nonneg (ch b x - ch b y))]) (Real.exp_nonneg _)
  simp only [gs, neg_mul, sum_neg_distrib, zero_div] at this k; /-> this : kshift_b ≤ 0 + 1 / ‖x - y‖ + -∑ x_1 ∈ range nBand_b, bwt_b x_1 * Real.exp (-(bt_b x_1 * ‖x - y‖ ^ 2));  k : … ≤ ∑ x_1 ∈ range nBand_b, bwt_b x_1 * Real.exp (-(bt_b x_1 * ‖x - y‖ ^ 2)) -/ linarith
theorem U_le {x} (h : ∀ c, x ≠ ce c) : U x + (28 / ‖x - ce 0‖ + 9 / ‖x - ce 1‖) ≤ ∑ b ∈ range nB_b, (ip.b (Kv b x) (Rf b) - ip.b (Kv b x) (Kv b x) / 2) := by
  obtain ⟨a, b, c, -⟩ := FK.2.2.1
  --> a : 0 < nPm_b;  b : pmsh_b 0 = 0;  c : pmsh_b nPm_b = 0
  have d := FK.2.2.2.1
  --> d : ∀ c < 2, 0 < hardyc_b c ∧ ∀ i < nPm_b, vshift_b c ≤ pcell_b c (pmsh_b i) (pmsh_b (i + 1)) 0 + ∑ k ∈ range 8, min 0 (pcell_b c (pmsh_b i) (pmsh_b (i + 1)) (k + 1))
  simp only [pcell_b, Nat.cast_zero, Nat.cast_ofNat] at b c d
  have rpp (b f k) : 0 ≤ rpe_b b f k := by have := cp b k; have := rp b f; have := b2p b; unfold rpe_b; /-> this✝¹ : 0 ≤ cex_b b k;  this✝ : 0 < rex_b b f;  this : 0 < b2t_b b  ⊢ 0 ≤ cex_b b k + b2t_b b * rex_b b f / (b2t_b b + rex_b b f) -/ positivity
  let T (b c : ℕ) := (∑ f ∈ range (nRef_b b), if rcen_b b f = c then ∑ k ∈ range (bpow_b b), rpc_b b f k * gs (rpe_b b f k) (ce c) x else 0) +
    if bown_b b = c then ∑ k ∈ range (bpow_b b), ∑ l ∈ range (bpow_b b), -(bnorm_b b * cco_b b k * cco_b b l / 2) * gs (cex_b b k + cex_b b l) (ce c) x else 0
  have m (z) (hz : z < 2) : vshift_b z ≤ hardyc_b z / ‖x - ce z‖ ^ 2 + -znuc_b z / ‖x - ce z‖ + -Vw (z + 1) x + ∑ b ∈ range nB_b, T b z := by
    have := Minorant.le (g := pmsh_b) (((minorant_poles (hardyc_b z) (-znuc_b z) (.inl (d z hz).1)).add
      (Minorant.sum (J := nV_b) fun t _ => mino_if (vcen_b t = z) (mino_g (-vcd_b t) (vp t)))).add (Minorant.sum (J := nB_b) fun b _ =>
      (Minorant.sum (J := nRef_b b) fun f _ => mino_if (rcen_b b f = z) (Minorant.sum (J := bpow_b b) fun k _ => mino_g (rpc_b b f k) (rpp b f k))).add
      (mino_if (bown_b b = z) (Minorant.sum (J := bpow_b b) fun k _ => Minorant.sum (J := bpow_b b) fun l _ => mino_g (-(bnorm_b b * cco_b b k * cco_b b l / 2)) (add_nonneg (cp b k) (cp b l))))))
      (d z hz).2 a b.ge (norm_pos_iff.2 (sub_ne_zero.2 (h z))) (by simp [b]) (.inl c)
    refine this.trans_eq (congrArg₂ _ (congrArg _ ?_) rfl)
    --> ⊢ (∑ j ∈ range nV_b, if vcen_b j = z then -vcd_b j * Real.exp (-vex_b j * ‖x - ce z‖ ^ 2) else 0) = -Vw (z + 1) x
    rw [Vw_vr, vr, ← sum_neg_distrib]; sc; /-> x✝ : x✝¹ ∈ range nV_b  ⊢ (if vcen_b x✝¹ = z then -vcd_b x✝¹ * Real.exp (-vex_b x✝¹ * ‖x - ce z‖ ^ 2) else 0) = -if vcen_b x✝¹ = z then vcd_b x✝¹ * Real.exp (-vex_b x✝¹ * ‖x - ce z‖ ^ 2) else 0 -/ split_ifs <;> simp
  have e : ∀ b ∈ range nB_b, ip.b (Kv b x) (Rf b) - ip.b (Kv b x) (Kv b x) / 2 = ∑ c ∈ range 2, T b c := by
    intro b hb
    --> b : ℕ;  hb : b ∈ range nB_b
    obtain ⟨-, o, r, -⟩ := FK.1 b (mem_range.1 hb)
    --> o : bown_b b < 2;  r : ∀ f < nRef_b b, rcen_b b f < 2 ∧ (bown_b b = rcen_b b f ∨ bexp_b b = 0)
    simp only [T, sum_add_distrib]; rw [sum_comm, sub_eq_add_neg]
    --> ⊢ ip.b (Kv b x) (Rf b) + -(ip.b (Kv b x) (Kv b x) / 2) = (∑ y ∈ range (nRef_b b), ∑ x_1 ∈ range 2, if rcen_b b y = x_1 then ∑ k ∈ range (bpow_b b), rpc_b b y k * gs (rpe_b b y k) (ce x_1) x else 0) + ∑ x_1 ∈ range 2, if bown_b b = x_1 then ∑ k ∈ range (bpow_b b), ∑ l ∈ range (bpow_b b), -(bnorm_b b * cco_b b k * cco_b b l / 2) * gs (cex_b b k + cex_b b l) (ce x_1) x else 0
    simp only [sum_ite_eq, mem_range, o, if_true]; congr 1
    --> ⊢ ip.b (Kv b x) (Rf b) = ∑ x_1 ∈ range (nRef_b b), if rcen_b b x_1 < 2 then ∑ k ∈ range (bpow_b b), rpc_b b x_1 k * gs (rpe_b b x_1 k) (ce (rcen_b b x_1)) x else 0
    · rw [Rf, ip.sumr]; refine sum_congr rfl fun f hf => ?_
      --> f : ℕ;  hf : f ∈ range (nRef_b b)
      --> ⊢ ip.b (Kv b x) (rco_b b f • pg (ce (rcen_b b f)) 1 (rex_b b f)) = if rcen_b b f < 2 then ∑ k ∈ range (bpow_b b), rpc_b b f k * gs (rpe_b b f k) (ce (rcen_b b f)) x else 0
      obtain ⟨p, q⟩ := r f (mem_range.1 hf)
      --> p : rcen_b b f < 2;  q : bown_b b = rcen_b b f ∨ bexp_b b = 0
      simp only [p, if_true, Kv, ip.smull, ip.smulr, ip11 (b2p _) (rp _ _), ch_eq q, sum_mul, mul_sum, rpc_b, rpe_b, gs_add]; /-> ⊢ ∑ i ∈ range (bpow_b b), cco_b b i * gs (cex_b b i) (ce (rcen_b b f)) x * (rco_b b f * (gnorm_b (b2t_b b + rex_b b f) * gs (b2t_b b * rex_b b f / (b2t_b b + rex_b b f)) (ce (rcen_b b f)) x)) = ∑ k ∈ range (bpow_b b), cco_b b k * rco_b b f * gnorm_b (b2t_b b + rex_b b f) * (gs (cex_b b k) (ce (rcen_b b f)) x * gs (b2t_b b * rex_b b f / (b2t_b b + rex_b b f)) (ce (rcen_b b f)) x) -/ scr
    --> ⊢ -(ip.b (Kv b x) (Kv b x) / 2) = ∑ k ∈ range (bpow_b b), ∑ l ∈ range (bpow_b b), … * gs (cex_b b k + cex_b b l) (ce (bown_b b)) x
    · rw [Kv_ip, show gs _ x x = 1 by simp [gs], ch_eq (.inl rfl)]
      --> ⊢ -(((bnorm_b b * ∑ k ∈ range (bpow_b b), cco_b b k * gs (cex_b b k) (ce (bown_b b)) x) * ∑ k ∈ range (bpow_b b), cco_b b k * gs (cex_b b k) (ce (bown_b b)) x) * 1 / 2) = …
      simp only [sum_mul, mul_sum, sum_div, ← sum_neg_distrib, gs_add]; /-> ⊢ ∑ x_1 ∈ range (bpow_b b), ∑ x_2 ∈ range (bpow_b b), -(bnorm_b b * (cco_b b x_2 * gs (cex_b b x_2) (ce (bown_b b)) x) * (cco_b b x_1 * gs (cex_b b x_1) (ce (bown_b b)) x) * 1 / 2) = ∑ x_1 ∈ range (bpow_b b), ∑ x_2 ∈ range (bpow_b b), -(bnorm_b b * cco_b b x_1 * cco_b b x_2 / 2) * (gs (cex_b b x_1) (ce (bown_b b)) x * gs (cex_b b x_2) (ce (bown_b b)) x) -/ scr
  rw [sum_congr rfl e, sum_comm]
  --> ⊢ U x + (28 / ‖x - ce 0‖ + 9 / ‖x - ce 1‖) ≤ ∑ y ∈ range 2, ∑ x ∈ range nB_b, T x y
  have m0 := m 0 (by omega); have m1 := m 1 (by omega)
  --> m0 : vshift_b 0 ≤ hardyc_b 0 / ‖x - ce 0‖ ^ 2 + -znuc_b 0 / ‖x - ce 0‖ + -Vw (0 + 1) x + ∑ b ∈ range nB_b, T b 0
  --> m1 : vshift_b 1 ≤ hardyc_b 1 / ‖x - ce 1‖ ^ 2 + -znuc_b 1 / ‖x - ce 1‖ + -Vw (1 + 1) x + ∑ b ∈ range nB_b, T b 1
  simp only [sum_range_succ, sum_range_zero, U, znuc_b, if_true, one_ne_zero, if_false] at m0 m1 ⊢
  --> m0 : vshift_b 0 ≤ hardyc_b 0 / ‖x - ce 0‖ ^ 2 + -↑28 / ‖x - ce 0‖ + -Vw (0 + 1) x + ∑ b ∈ range nB_b, T b 0
  --> m1 : vshift_b 1 ≤ hardyc_b 1 / ‖x - ce 1‖ ^ 2 + -↑9 / ‖x - ce 1‖ + -Vw (1 + 1) x + ∑ b ∈ range nB_b, T b 1
  --> ⊢ Vw 1 x + Vw 2 x + (vshift_b 0 + vshift_b 1) - hardyc_b 0 * (1 / ‖x - ce 0‖ ^ 2) - hardyc_b 1 * (1 / ‖x - ce 1‖ ^ 2) + (28 / ‖x - ce 0‖ + 9 / ‖x - ce 1‖) ≤ 0 + ∑ x ∈ range nB_b, T x 0 + ∑ x ∈ range nB_b, T x 1
  (try push_cast at m0 m1)
  --> m0 : vshift_b 0 ≤ hardyc_b 0 / ‖x - ce 0‖ ^ 2 + -28 / ‖x - ce 0‖ + -Vw 1 x + ∑ b ∈ range nB_b, T b 0
  --> m1 : vshift_b 1 ≤ hardyc_b 1 / ‖x - ce 1‖ ^ 2 + -9 / ‖x - ce 1‖ + -Vw 2 x + ∑ b ∈ range nB_b, T b 1
  simp only [div_eq_mul_inv] at m0 m1 ⊢; /-> m0 : vshift_b 0 ≤ hardyc_b 0 * (‖x - ce 0‖ ^ 2)⁻¹ + -28 * ‖x - ce 0‖⁻¹ + -Vw 1 x + ∑ b ∈ range nB_b, T b 0;  m1 : vshift_b 1 ≤ hardyc_b 1 * (‖x - ce 1‖ ^ 2)⁻¹ + -9 * ‖x - ce 1‖⁻¹ + -Vw 2 x + ∑ b ∈ range nB_b, T b 1  ⊢ … - hardyc_b 0 * (1 * (‖x - ce 0‖ ^ 2)⁻¹) - hardyc_b 1 * (1 * (‖x - ce 1‖ ^ 2)⁻¹) + (28 * ‖x - ce 0‖⁻¹ + 9 * ‖x - ce 1‖⁻¹) ≤ … -/ linarith
include FP
theorem Gm_eq {j} (hj : j < nJ_b) (n x) : (Gm j n).f x = ∑ b ∈ range nB_b, ip.b (Kv b x) (Sm j n b) := by
  obtain ⟨y, -, d, -⟩ := FK.2.2.2.2.1 j hj
  --> y : jpol_b j < nY;  d : pdeg (jpol_b j) = hdeg_b (jgr_b j)
  simp only [Gm, f_sum, f_smul, f_pg (gp _ _ _)]; refine sum_congr rfl fun b hb => ?_
  --> b : ℕ;  hb : b ∈ range nB_b
  --> ⊢ ∑ i ∈ range (nX_b b (jcen_b j)), gco_b (jgr_b j) n b i * ((ev (ce (jcen_b j)) x) (Y (jpol_b j)) * gs (gex_b (jcen_b j) b i) (ce (jcen_b j)) x) = ip.b (Kv b x) (Sm j n b)
  rcases (FK.1 b (mem_range.1 hb)).2.2.2 j hj with e | e
  --> e : nFe_b b (jcen_b j) = 0
  · simp [nX_b, Sm, e]
  --> e : bown_b b = jcen_b j ∨ bexp_b b = 0
  rw [Kv, ip.smull, ch_eq e, Sm, ip.sumr, sum_mul_sum, ← sum_range_div_mod]
  --> ⊢ … = ∑ p ∈ range (bpow_b b * nFe_b b (jcen_b j)), cco_b b (p / nFe_b b (jcen_b j)) * gs (cex_b b (p / nFe_b b (jcen_b j))) (ce (jcen_b j)) x * ip.b (pg x 1 (b2t_b b)) (mco_b (jgr_b j) n b (p % nFe_b b (jcen_b j)) • pg (ce (jcen_b j)) (Y (jpol_b j)) (mex_b b (jcen_b j) (p % nFe_b b (jcen_b j))))
  refine sum_congr rfl fun z hz => ?_
  --> z : ℕ;  hz : z ∈ range (bpow_b b * nFe_b b (jcen_b j))
  --> ⊢ gco_b (jgr_b j) n b z * (… * gs (gex_b (jcen_b j) b z) (ce (jcen_b j)) x) = cco_b b (z / nFe_b b (jcen_b j)) * gs (cex_b b (z / nFe_b b (jcen_b j))) (ce (jcen_b j)) x * ip.b (pg x 1 (b2t_b b)) (mco_b (jgr_b j) n b (z % nFe_b b (jcen_b j)) • pg (ce (jcen_b j)) (Y (jpol_b j)) (mex_b b (jcen_b j) (z % nFe_b b (jcen_b j))))
  rw [ip.smulr, conv_Y FP y (mp ..) (b2p _), gco_b, if_pos (show z < nX_b b (hcen_b (jgr_b j)) from mem_range.1 hz)]
  simp only [gex_b, gs_add, gnorm_b, d, jcen_b]; ring
theorem MGord_eq {i j} (hi : i < nJ_b) (hj : j < nJ_b) (n m) : MGord_b i n j m = ∑ b ∈ range nB_b, ip.b (Sm i n b) (Sm j m b) := by
  unfold MGord_b; simp only [Sm, ip.ex']
  by_cases e : pcl (jpol_b i) = pcl (jpol_b j)
  --> e : pcl (jpol_b i) = pcl (jpol_b j)  ⊢ (long)
  · rw [if_pos e]; sc; sc; congr 1; sc; congr 1; split_ifs with c
    --> x✝⁴ : x✝⁵ ∈ range nB_b;  x✝² : x✝³ ∈ range (nFe_b x✝⁵ (jcen_b i))
    --> x✝ : x✝¹ ∈ range (nFe_b x✝⁵ (jcen_b j));  c : jcen_b i = jcen_b j
    --> ⊢ tp3 * yy (jpol_b i) (jpol_b j) * O1tab_b (jcen_b j) (pdeg (jpol_b i) + pdeg (jpol_b j)) x✝⁵ x✝³ x✝¹ = ip.b (pg (ce (jcen_b i)) (Y (jpol_b i)) (mex_b x✝⁵ (jcen_b i) x✝³)) (pg (ce (jcen_b j)) (Y (jpol_b j)) (mex_b x✝⁵ (jcen_b j) x✝¹))
    · rw [c, Y, Y, ip_one (mp ..) (mp ..)]; /-> ⊢ … = tp3 * an (pdeg (jpol_b i)) (pco (jpol_b i)) (pdeg (jpol_b j)) (pco (jpol_b j)) * omg (pdeg (jpol_b i) + pdeg (jpol_b j)) (mex_b x✝⁵ (jcen_b j) x✝³ + mex_b x✝⁵ (jcen_b j) x✝¹) -/ rfl
    --> x✝⁴ : x✝⁵ ∈ range nB_b;  x✝² : x✝³ ∈ range (nFe_b x✝⁵ (jcen_b i))
    --> x✝ : x✝¹ ∈ range (nFe_b x✝⁵ (jcen_b j));  c : ¬jcen_b i = jcen_b j
    --> ⊢ Oget_b i j x✝⁵ x✝³ x✝¹ = ip.b (pg (ce (jcen_b i)) (Y (jpol_b i)) (mex_b x✝⁵ (jcen_b i) x✝³)) (pg (ce (jcen_b j)) (Y (jpol_b j)) (mex_b x✝⁵ (jcen_b j) x✝¹))
    · rw [ip_two (mp ..) (mp ..)]; /-> ⊢ Oget_b i j x✝⁵ x✝³ x✝¹ = ovl (jpol_b i) (jcen_b i) (jpol_b j) (jcen_b j) (onA (jcen_b i) (mex_b x✝⁵ (jcen_b i) x✝³) + onA (jcen_b j) (mex_b x✝⁵ (jcen_b j) x✝¹)) (onB (jcen_b i) (mex_b x✝⁵ (jcen_b i) x✝³) + onB (jcen_b j) (mex_b x✝⁵ (jcen_b j) x✝¹)) -/ exact memo fun h => by simp only [Otab_b, h, if_true]
  --> e : ¬pcl (jpol_b i) = pcl (jpol_b j)  ⊢ (long)
  · simp [e, ip_two (mp ..) (mp ..), ovl_eq, lin2_cl FP ((FK.2.2.2.2.1 i hi).1.trans_le FP.2.2.2.1) ((FK.2.2.2.2.1 j hj).1.trans_le FP.2.2.2.1) e]
theorem bess (u : ℕ → H) : ∑ j ∈ range nJ_b, ∑ n ∈ range (mnum_b (jgr_b j)), (∑ b ∈ range nB_b, ip.b (u b) (Sm j n b)) ^ 2 ≤ ∑ b ∈ range nB_b, ip.b (u b) (u b) := by
  have a := FK.2.2.2.2.2.1
  --> a : ∀ a < nMo_b, mang_b a < nJ_b ∧ mrad_b a < mnum_b (jgr_b (mang_b a)) ∧ mid_b (mang_b a) (mrad_b a) = a
  have d := fun j hj => (FK.2.2.2.2.1 j hj).2.2.2
  --> d : ∀ j < nJ_b, ∀ n < mnum_b (jgr_b j), mid_b j n < nMo_b ∧ mang_b (mid_b j n) = j ∧ mrad_b (mid_b j n) = n
  have E : Enum (range nMo_b) mang_b mrad_b nJ_b (fun j => mnum_b (jgr_b j)) mid_b := ⟨fun p hp _ => (a p (mem_range.1 hp)).2, by simpa using d⟩
  have := sum_sq_le_of_projection (n := nMo_b) (d := fun _ => 1) (G := MG_b) (b := fun a => ∑ b ∈ range nB_b, ip.b (u b) (Sm (mang_b a) (mrad_b a) b))
    (y := ∑ b ∈ range nB_b, ip.b (u b) (u b)) (fun c => by
      --> c : ℕ → ℝ
      --> ⊢ 2 * ∑ i ∈ range nMo_b, c i * ∑ b ∈ range nB_b, ip.b (u b) (Sm (mang_b i) (mrad_b i) b) - quad nMo_b MG_b c ≤ ∑ b ∈ range nB_b, ip.b (u b) (u b)
      let s b := ∑ a ∈ range nMo_b, c a • Sm (mang_b a) (mrad_b a) b
      have p : quad nMo_b MG_b c = ∑ b ∈ range nB_b, ip.b (s b) (s b) := by
        simp only [s, ip.ex]; rw [sum_comm]; refine sum_congr rfl fun p hp => ?_
        --> p : ℕ;  hp : p ∈ range nMo_b
        --> ⊢ ∑ j ∈ range nMo_b, c p * MG_b p j * c j = ∑ x ∈ range nB_b, ∑ j ∈ range nMo_b, c p * ip.b (Sm (mang_b p) (mrad_b p) x) (Sm (mang_b j) (mrad_b j) x) * c j
        rw [sum_comm]; refine sum_congr rfl fun q hq => ?_
        --> q : ℕ;  hq : q ∈ range nMo_b
        --> ⊢ c p * MG_b p q * c q = ∑ x ∈ range nB_b, c p * ip.b (Sm (mang_b p) (mrad_b p) x) (Sm (mang_b q) (mrad_b q) x) * c q
        have hp := (a p (mem_range.1 hp)).1; have hq := (a q (mem_range.1 hq)).1
        --> hp : mang_b p < nJ_b;  hq : mang_b q < nJ_b
        simp only [MG_b, MGord_eq FP FK hp hq, MGord_eq FP FK hq hp, ip.comm (Sm (mang_b q) _ _), ite_self, mul_sum, sum_mul]
      have q : ∑ a ∈ range nMo_b, c a * ∑ b ∈ range nB_b, ip.b (u b) (Sm (mang_b a) (mrad_b a) b) = ∑ b ∈ range nB_b, ip.b (u b) (s b) := by
        simp only [s, ip.sumr, ip.smulr, mul_sum]; /-> ⊢ ∑ x ∈ range nMo_b, ∑ i ∈ range nB_b, c x * ip.b (u i) (Sm (mang_b x) (mrad_b x) i) = ∑ x ∈ range nB_b, ∑ x_1 ∈ range nMo_b, c x_1 * ip.b (u x) (Sm (mang_b x_1) (mrad_b x_1) x) -/ exact sum_comm
      rw [p, q, mul_sum, ← sum_sub_distrib]; refine sum_le_sum fun b _ => ?_
      --> b : ℕ;  x✝ : b ∈ range nB_b  ⊢ 2 * ip.b (u b) (s b) - ip.b (s b) (s b) ≤ ip.b (u b) (u b)
      have := ip_pos (u b - s b); simp only [ip.subl, ip.subr] at this; linarith [ip.comm (u b) (s b)]) (by simpa using FK.2.2.2.2.2.2.1)
  --> this : ∑ i ∈ range nMo_b, (∑ b ∈ range nB_b, ip.b (u b) (Sm (mang_b i) (mrad_b i) b)) ^ 2 / 1 ≤ ∑ b ∈ range nB_b, ip.b (u b) (u b)
  rw [E.all _ fun p hp h => (h (a p (mem_range.1 hp)).1).elim] at this
  --> this : ∑ c ∈ range nJ_b, ∑ k ∈ range (mnum_b (jgr_b c)), (∑ b ∈ range nB_b, ip.b (u b) (Sm (mang_b (mid_b c k)) (mrad_b (mid_b c k)) b)) ^ 2 / 1 ≤ ∑ b ∈ range nB_b, ip.b (u b) (u b)
  refine le_trans (le_of_eq (sum_congr rfl fun j hj => sum_congr rfl fun n hn => ?_)) this
  --> j : ℕ;  hj : j ∈ range nJ_b;  n : ℕ;  hn : n ∈ range (mnum_b (jgr_b j))
  --> ⊢ … = (∑ b ∈ range nB_b, ip.b (u b) (Sm (mang_b (mid_b j n)) (mrad_b (mid_b j n)) b)) ^ 2 / 1
  simp only [d j (mem_range.1 hj) n (mem_range.1 hn), div_one]
theorem pointw {N} (x : Config N) (h : ∀ i j, i ≠ j → x i ≠ x j) (h' : ∀ i c, x i ≠ ce c) :
    ∑ i, U (x i) + (∑ j ∈ range nJ_b, ∑ n ∈ range (mnum_b (jgr_b j)), (∑ i, (Gm j n).f (x i) - Nn j n) ^ 2) / 2 +
      (N * N * kshift_b - (∑ b ∈ range nB_b, rself_b b) / 2) ≤ coulomb nuclei x := …  -- left out, as it's much like another proof
end NF.Sb
end
end

-- Module Com_b
def Com_b.Facts : Prop :=
  (((Numerics.«nI_b») ≤ (Numerics.«nO_b»)) ∧ (((Numerics.«nO_b») ≤ (Numerics.«nS_b»)) ∧ (∀ «h» : ℕ, «h» < (Numerics.«nGr_b») → (((Numerics.«hnO_b» «h») ≤ (Numerics.«hnE_b» «h»)) ∧ (((Numerics.«hnO_b» «h») ≤ (Numerics.«hnF_b» «h»)) ∧ (∀ «k» : ℕ, «k» < (Numerics.«hnO_b» «h») … (the rest restates the numerics in Lean)
section
noncomputable section
namespace NF.Sb
open QM Finset Numerics
set_option maxHeartbeats 1000000
def Rd (c : ℕ) (P : MP) (n : ℕ) (a e : ℕ → ℝ) : H := ∑ t ∈ range n, a t • pg (ce c) P (e t)
theorem Rd_ip (c d d' C C' n n' a a') {e e' : ℕ → ℝ} (h : ∀ t, 0 < e t) (h' : ∀ t, 0 < e' t) :
    ip.b (Rd c (dp d C) n a e) (Rd c (dp d' C') n' a' e') = tp3 * an d C d' C' * ∑ t ∈ range n, a t * ∑ s ∈ range n', a' s * omg (d + d') (e t + e' s) := by
  simp only [Rd, ip.ex', ip_one (h _) (h' _), mul_sum]; scr
theorem hp (h t) : 0 < hex_b h t := ep _
theorem zp (g e b z) : 0 < zex_b g e b z := add_pos (gp ..) (hp ..)
def Sh (j : ℕ) (a : ℕ → ℝ) := Rd (jcen_b j) (Y (jpol_b j)) (hnE_b (jgr_b j)) a (hex_b (jgr_b j))
def Ob (j k : ℕ) := Sh j (hco_b (jgr_b j) k)
def Ap (j g e : ℕ) := dp (hdeg_b g + hdeg_b e) (Ac_b j g e)
def Pc (j k b g e : ℕ) := Rd (jcen_b j) (Ap j g e) (nX_b b (hcen_b g) * hnO_b e)
  (fun z => ∑ n ∈ range (mnum_b g), gco_b g n b (z / hnO_b e) * yo_b (jgr_b j) k g e n (z % hnO_b e)) (zex_b g e b)
def Ft (j k b g e : ℕ) := Sh j fun t => ∑ l ∈ range (hnF_b (jgr_b j)), dfit_b (pid_b (jgr_b j) k g e) b l * hco_b (jgr_b j) l t
theorem Ft_eq (j k b g e) : Ft j k b g e = ∑ l ∈ range (hnF_b (jgr_b j)), dfit_b (pid_b (jgr_b j) k g e) b l • Ob j l := by
  simp only [Ft, Ob, Sh, Rd, sum_smul, smul_sum, mul_smul]; /-> ⊢ ∑ x ∈ range (hnE_b (jgr_b j)), ∑ x_1 ∈ range (hnF_b (jgr_b j)), dfit_b (pid_b (jgr_b j) k g e) b x_1 • hco_b (jgr_b j) x_1 x • pg (ce (jcen_b j)) (Y (jpol_b j)) (hex_b (jgr_b j) x) = ∑ l ∈ range (hnF_b (jgr_b j)), ∑ x ∈ range (hnE_b (jgr_b j)), dfit_b (pid_b (jgr_b j) k g e) b l • hco_b (jgr_b j) l x • pg (ce (jcen_b j)) (Y (jpol_b j)) (hex_b (jgr_b j) x) -/ exact sum_comm
def Ls (j k b g e : ℕ) := occn_b (jgr_b j) k * (ip.b (Pc j k b g e - Ft j k b g e) (Ob j k) - eta_b (pid_b (jgr_b j) k g e) b * ip.b (Ob j k) (Ob j k))
  - ip.b (Pc j k b g e - Ft j k b g e) (Pc j k b g e - Ft j k b g e) / (4 * eta_b (pid_b (jgr_b j) k g e) b)
theorem AA_eq (j g e) : AAd_b j g e 0 = tp3 * an (hdeg_b g + hdeg_b e) (Ac_b j g e) (hdeg_b g + hdeg_b e) (Ac_b j g e) ∧
    AAd_b j g e 1 = tp3 * an (hdeg_b g + hdeg_b e) (Ac_b j g e) (pdeg (jpol_b j)) (pco (jpol_b j)) := by
  simp +contextual only [AAd_b, an, if_true, one_ne_zero, if_false, ← mem_range, and_self]
theorem sum_two (n m : ℕ) (f : ℕ → ℝ) : ∑ z ∈ range (n * m), f z = ∑ x ∈ range n, ∑ t ∈ range m, f (t + m * x) := by
  rw [← sum_range_div_mod]; simp only [Nat.mod_add_div]
theorem contr {h k g e : ℕ} (b) (c : hnI_b h ≤ k ∧ hnI_b e ≤ hnO_b e) (f : ℕ → ℝ) :
    ∑ z ∈ range (nX_b b (hcen_b g) * hnO_b e), (∑ n ∈ range (mnum_b g), gco_b g n b (z / hnO_b e) * yo_b h k g e n (z % hnO_b e)) * f z =
    ∑ x ∈ range (nX_b b (hcen_b g)), ∑ l ∈ range (hnI_b e), (∑ n ∈ range (mnum_b g), gco_b g n b x * xy_b g n h k e l) * ∑ t ∈ range (hnO_b e), hco_b e l t * f (t + hnO_b e * x) := by
  have y (n t) : yo_b h k g e n t = ∑ l ∈ range (hnI_b e), xy_b g n h k e l * hco_b e l t :=
    (sum_subset (range_mono c.2) fun l _ a => by rw [mem_range] at a; simp [xy_b, xx_b, a, c.1.not_gt]).symm
  rw [sum_two]; sc; simp only [mul_sum (range (hnO_b e))]; rw [sum_comm]; refine sum_congr rfl fun t ht => ?_
  --> x✝ : x✝¹ ∈ range (nX_b b (hcen_b g));  t : ℕ;  ht : t ∈ range (hnO_b e)
  --> ⊢ (∑ n ∈ range (mnum_b g), gco_b g n b ((t + hnO_b e * x✝¹) / hnO_b e) * yo_b h k g e n ((t + hnO_b e * x✝¹) % hnO_b e)) * f (t + hnO_b e * x✝¹) = ∑ x ∈ range (hnI_b e), (∑ n ∈ range (mnum_b g), gco_b g n b x✝¹ * xy_b g n h k e x) * (hco_b e x t * f (t + hnO_b e * x✝¹))
  rw [mem_range] at ht
  --> ht : t < hnO_b e
  rw [Nat.add_mul_div_left _ _ (by omega), Nat.div_eq_of_lt ht, Nat.add_mul_mod_self_left, Nat.mod_eq_of_lt ht]
  --> ⊢ (∑ n ∈ range (mnum_b g), gco_b g n b (0 + x✝¹) * yo_b h k g e n t) * f (t + hnO_b e * x✝¹) = …
  simp only [y, mul_sum, sum_mul, zero_add]; rw [sum_comm]; /-> ⊢ ∑ y ∈ range (hnI_b e), ∑ x ∈ range (mnum_b g), gco_b g x b x✝¹ * (xy_b g x h k e y * hco_b e y t) * f (t + hnO_b e * x✝¹) = ∑ x ∈ range (hnI_b e), ∑ i ∈ range (mnum_b g), gco_b g i b x✝¹ * xy_b g i h k e x * … -/ scr
theorem contr2 {h k g e : ℕ} (b) (c : hnI_b h ≤ k ∧ hnI_b e ≤ hnO_b e) (W : ℕ → ℕ → ℝ) :
    ∑ z ∈ range (nX_b b (hcen_b g) * hnO_b e), (∑ n ∈ range (mnum_b g), gco_b g n b (z / hnO_b e) * yo_b h k g e n (z % hnO_b e)) *
    ∑ y ∈ range (nX_b b (hcen_b g) * hnO_b e), (∑ n ∈ range (mnum_b g), gco_b g n b (y / hnO_b e) * yo_b h k g e n (y % hnO_b e)) * W z y =
    ∑ x ∈ range (nX_b b (hcen_b g)), ∑ l ∈ range (hnI_b e), (∑ n ∈ range (mnum_b g), gco_b g n b x * xy_b g n h k e l) *
    ∑ y ∈ range (nX_b b (hcen_b g)), ∑ m ∈ range (hnI_b e), (∑ n ∈ range (mnum_b g), gco_b g n b y * xy_b g n h k e m) *
    ∑ t ∈ range (hnO_b e), hco_b e l t * ∑ s ∈ range (hnO_b e), hco_b e m s * W (t + hnO_b e * x) (s + hnO_b e * y) := by
  simp only [contr b c]; sc; sc; congr 1
  --> x✝² : x✝³ ∈ range (nX_b b (hcen_b g));  x✝ : x✝¹ ∈ range (hnI_b e)
  --> ⊢ ∑ t ∈ range (hnO_b e), hco_b e x✝¹ t * ∑ x ∈ range (nX_b b (hcen_b g)), ∑ l ∈ range (hnI_b e), … * ∑ t_1 ∈ range (hnO_b e), hco_b e l t_1 * W (t + hnO_b e * x✝³) (t_1 + hnO_b e * x) = ∑ y ∈ range (nX_b b (hcen_b g)), ∑ m ∈ range (hnI_b e), … * ∑ t ∈ range (hnO_b e), hco_b e x✝¹ t * ∑ s ∈ range (hnO_b e), hco_b e m s * W (t + hnO_b e * x✝³) (s + hnO_b e * y)
  simp only [mul_sum (range (nX_b _ _)), mul_sum (range (hnI_b e))]; rw [sum_comm]; sc; rw [sum_comm]; sc; rw [mul_sum]; sc; ring
theorem Wsym (d) (Z : ℕ → ℝ) (z y : ℕ) : (if y < z then (if y < z then omg d (Z z + Z y) else 0) else if z < y then (if z < y then omg d (Z y + Z z) else 0) else omg d (Z z + Z z)) = omg d (Z z + Z y) := by
  split_ifs; rfl; rw [add_comm]; rw [show y = z by omega]
def XX (m n p q : ℕ) := Gs_b m (fang_b p) (fang_b q) * xx_b (jgr_b m) n (jgr_b (fang_b p)) (frad_b p) (jgr_b (fang_b q)) (frad_b q)
def Cm (p q : ℕ) := if p < nO_b then if q < nS_b then if fang_b q = fang_b p then DT_b (jgr_b (fang_b p)) (frad_b p) (frad_b q) else 0 else 0 else 0
variable (FD : Dic_b.Facts) (FK : Ker_b.Facts) (FC : Com_b.Facts)
include FK
theorem fib (f : ℕ → ℝ) : ∑ j ∈ range nJ_b, f j = ∑ h ∈ range nGr_b, ∑ j ∈ range nJ_b, if jgr_b j = h then f j else 0 := by
  rw [sum_comm]; /-> ⊢ ∑ j ∈ range nJ_b, f j = ∑ y ∈ range nJ_b, ∑ x ∈ range nGr_b, if jgr_b y = x then f y else 0 -/ exact sum_congr rfl fun j hj => by simp [(FK.2.2.2.2.1 j (mem_range.1 hj)).2.1]
theorem Ap_eq (j g e) : Ap j g e = ∑ m ∈ range nJ_b, if jgr_b m = g then ∑ i ∈ range nJ_b, if jgr_b i = e then Gs_b m j i • (Y (jpol_b m) * Y (jpol_b i)) else 0 else 0 := by
  unfold Ap Ac_b; simp only [zskip]
  --> ⊢ (dp (hdeg_b g + hdeg_b e) fun N A => ∑ x ∈ range nJ_b, if jgr_b x = g then ∑ x_1 ∈ range nJ_b, if jgr_b x_1 = e then Gs_b x j x_1 * ∑ x_2 ∈ range (pdeg (jpol_b x) + 1), ∑ x_3 ∈ range (pdeg (jpol_b x) + 1 - x_2), pco (jpol_b x) x_2 x_3 * ∑ q ∈ range (pdeg (jpol_b x_1) + 1), ∑ b ∈ range (pdeg (jpol_b x_1) + 1 - q), if x_2 + q = N ∧ x_3 + b = A then pco (jpol_b x_1) q b else 0 else 0 else 0) = …
  rw [dp_sum]; refine sum_congr rfl fun m hm => ?_
  --> m : ℕ;  hm : m ∈ range nJ_b
  --> ⊢ (dp (hdeg_b g + hdeg_b e) fun N A => if jgr_b m = g then ∑ x ∈ range nJ_b, if jgr_b x = e then Gs_b m j x * ∑ x_1 ∈ range (pdeg (jpol_b m) + 1), ∑ x_2 ∈ range (pdeg (jpol_b m) + 1 - x_1), pco (jpol_b m) x_1 x_2 * ∑ q ∈ range (pdeg (jpol_b x) + 1), ∑ b ∈ range (pdeg (jpol_b x) + 1 - q), if x_1 + q = N ∧ x_2 + b = A then pco (jpol_b x) q b else 0 else 0 else 0) = …
  by_cases a : jgr_b m = g <;> simp only [a, if_true, if_false]; swap; /-> a : ¬jgr_b m = g  ⊢ (dp (hdeg_b g + hdeg_b e) fun N A => 0) = 0 -/ · simp [dp]
  --> a : jgr_b m = g  ⊢ (dp (hdeg_b g + hdeg_b e) fun N A => …) = …
  rw [dp_sum]; refine sum_congr rfl fun i hi => ?_
  --> i : ℕ;  hi : i ∈ range nJ_b
  --> ⊢ (dp (hdeg_b g + hdeg_b e) fun N A => if jgr_b i = e then Gs_b m j i * ∑ x ∈ range (pdeg (jpol_b m) + 1), ∑ x_1 ∈ range (pdeg (jpol_b m) + 1 - x), pco (jpol_b m) x x_1 * ∑ q ∈ range (pdeg (jpol_b i) + 1), ∑ b ∈ range (pdeg (jpol_b i) + 1 - q), if x + q = N ∧ x_1 + b = A then pco (jpol_b i) q b else 0 else 0) = …
  by_cases b : jgr_b i = e <;> simp only [b, if_true, if_false]; swap; /-> b : ¬jgr_b i = e  ⊢ (dp (hdeg_b g + hdeg_b e) fun N A => 0) = 0 -/ · simp [dp]
  --> b : jgr_b i = e  ⊢ (dp (hdeg_b g + hdeg_b e) fun N A => …) = …
  rw [← a, ← b, ← (FK.2.2.2.2.1 m (mem_range.1 hm)).2.2.1, ← (FK.2.2.2.2.1 i (mem_range.1 hi)).2.2.1]
  --> ⊢ (dp (pdeg (jpol_b m) + pdeg (jpol_b i)) …) = …
  simp only [dp_mul, dp_sum, Y, dp_prod]; congr 1; sc; refine sum_congr rfl fun a ha => ?_
  --> x✝ : x✝¹ ∈ range (pdeg (jpol_b m) + 1);  a : ℕ;  ha : a ∈ range (pdeg (jpol_b m) + 1 - x✝¹)  ⊢ (long)
  congr 1; sc; refine sum_congr rfl fun b hb => dp_one _ _ _ _ _ (.inr ?_)
  --> x✝² : x✝³ ∈ range (pdeg (jpol_b m) + 1);  ha : a ∈ range (pdeg (jpol_b m) + 1 - x✝³)
  --> x✝ : x✝¹ ∈ range (pdeg (jpol_b i) + 1);  b : ℕ;  hb : b ∈ range (pdeg (jpol_b i) + 1 - x✝¹)
  --> ⊢ a + b + (pdeg (jpol_b m) - x✝³ - a + (pdeg (jpol_b i) - x✝¹ - b)) + (x✝³ + x✝¹) = pdeg (jpol_b m) + pdeg (jpol_b i)
  rw [mem_range] at ha hb; /-> ha : a < pdeg (jpol_b m) + 1 - x✝³;  hb : b < pdeg (jpol_b i) + 1 - x✝¹ -/ omega
include FC
theorem Loss_eq {h g e} (hh : h < nGr_b) (hg : g < nGr_b) (he : e < nGr_b) (b) : Loss_b b h g e =
    ∑ j ∈ range nJ_b, if jgr_b j = h then ∑ k ∈ range (hnO_b (jgr_b j)), if pid_b (jgr_b j) k g e = 0 then 0 else Ls j k b g e else 0 := by
  trans ∑ k ∈ range (hnO_b h), if pid_b h k g e = 0 then 0 else ∑ j ∈ range nJ_b, if jgr_b j = h then Ls j k b g e else 0
  swap
  --> ⊢ (∑ k ∈ range (hnO_b h), if pid_b h k g e = 0 then 0 else ∑ j ∈ range nJ_b, if jgr_b j = h then Ls j k b g e else 0) = …
  · trans ∑ k ∈ range (hnO_b h), ∑ j ∈ range nJ_b, if jgr_b j = h then if pid_b h k g e = 0 then 0 else Ls j k b g e else 0
    --> ⊢ … = ∑ k ∈ range (hnO_b h), ∑ j ∈ range nJ_b, if jgr_b j = h then if pid_b h k g e = 0 then 0 else Ls j k b g e else 0
    · sc; /-> x✝ : x✝¹ ∈ range (hnO_b h)  ⊢ (if pid_b h x✝¹ g e = 0 then 0 else ∑ j ∈ range nJ_b, if jgr_b j = h then Ls j x✝¹ b g e else 0) = ∑ j ∈ range nJ_b, if jgr_b j = h then if pid_b h x✝¹ g e = 0 then 0 else Ls j x✝¹ b g e else 0 -/ split_ifs <;> simp
    --> ⊢ (∑ k ∈ range (hnO_b h), ∑ j ∈ range nJ_b, if jgr_b j = h then if pid_b h k g e = 0 then 0 else Ls j k b g e else 0) = …
    · rw [sum_comm]; refine sum_congr rfl fun j _ => ?_
      --> j : ℕ;  x✝ : j ∈ range nJ_b
      --> ⊢ (∑ x ∈ range (hnO_b h), if jgr_b j = h then if pid_b h x g e = 0 then 0 else Ls j x b g e else 0) = …
      by_cases a : jgr_b j = h <;> simp [a]
  --> ⊢ Loss_b b h g e = ∑ k ∈ range (hnO_b h), if pid_b h k g e = 0 then 0 else ∑ j ∈ range nJ_b, if jgr_b j = h then Ls j k b g e else 0
  unfold Loss_b; split_ifs with t
  --> t : ton_b h g e = 0
  --> ⊢ 0 = ∑ k ∈ range (hnO_b h), if pid_b h k g e = 0 then 0 else ∑ j ∈ range nJ_b, if jgr_b j = h then Ls j k b g e else 0
  · rw [sum_eq_zero]; intro k hk
    --> k : ℕ;  hk : k ∈ range (hnO_b h)
    --> ⊢ (if pid_b h k g e = 0 then 0 else ∑ j ∈ range nJ_b, if jgr_b j = h then Ls j k b g e else 0) = 0
    have := FC.2.2.2.2.1 h hh k (mem_range.1 hk) g hg e he
    --> this : if pid_b h k g e = 0 then ∀ n < mnum_b g, ∀ l < hnO_b e, xy_b g n h k e l = 0 else ton_b h g e ≠ 0 ∧ hcen_b g = hcen_b h ∧ hcen_b e = hcen_b h
    split_ifs at this ⊢
    --> h✝ : pid_b h k g e = 0;  this : ∀ n < mnum_b g, ∀ l < hnO_b e, xy_b g n h k e l = 0  ⊢ 0 = 0
    · rfl
    --> h✝ : ¬pid_b h k g e = 0;  this : ton_b h g e ≠ 0 ∧ hcen_b g = hcen_b h ∧ hcen_b e = hcen_b h
    --> ⊢ (∑ j ∈ range nJ_b, if jgr_b j = h then Ls j k b g e else 0) = 0
    · exact (this.1 t).elim
  --> t : ¬ton_b h g e = 0  ⊢ Lossd_b h g e b = …
  simp only [Lossd_b]; refine sum_congr rfl fun k _ => ?_; refine if_congr Iff.rfl rfl (sum_congr rfl fun j hj => if_ctx_congr Iff.rfl (fun a => ?_) fun _ => rfl)
  --> k : ℕ;  x✝ : k ∈ range (hnO_b h);  j : ℕ;  hj : j ∈ range nJ_b;  a : jgr_b j = h  ⊢ (long)
  subst a
  --> hh : jgr_b j < nGr_b;  t : ¬ton_b (jgr_b j) g e = 0;  x✝ : k ∈ range (hnO_b (jgr_b j))  ⊢ (long)
  have d := (FK.2.2.2.2.1 j (mem_range.1 hj)).2.2.1
  --> d : pdeg (jpol_b j) = hdeg_b (jgr_b j)  ⊢ (long)
  have y : an (pdeg (jpol_b j)) (pco (jpol_b j)) (pdeg (jpol_b j)) (pco (jpol_b j)) = yy (jpol_b j) (jpol_b j) := rfl
  simp only [Ls, ip.subl, ip.subr, ip.comm (Ft ..) (Pc ..)]
  simp only [Pc, Ft, Ob, Sh, Ap, Y, Rd_ip _ _ _ _ _ _ _ _ _ (hp _) (hp _), Rd_ip _ _ _ _ _ _ _ _ _ (zp _ _ _) (hp _), Rd_ip _ _ _ _ _ _ _ _ _ (zp _ _ _) (zp _ _ _), y, AA_b, t, if_false, AA_eq]
  by_cases c : hnI_b (jgr_b j) ≤ k ∧ hnI_b e ≤ hnO_b e
  --> c : hnI_b (jgr_b j) ≤ k ∧ hnI_b e ≤ hnO_b e  ⊢ (long)
  · rw [if_pos c, contr2 b c]; simp only [Wsym]; simp only [d]; ring
  --> c : ¬(hnI_b (jgr_b j) ≤ k ∧ hnI_b e ≤ hnO_b e)  ⊢ (long)
  rw [if_neg c]
  rw [sum_sym2 _ _ (fun t s => omg _ (zex_b g e b t + zex_b g e b s)) fun _ _ => by rw [add_comm (zex_b ..)]]
  simp +contextual only [d, ← mem_range, if_true]; (try push_cast); ring
theorem Pc_eq {j k} (hj : j < nJ_b) (hk : k < hnO_b (jgr_b j)) :
    ∑ m ∈ range nJ_b, ∑ n ∈ range (mnum_b (jgr_b m)), ∑ i ∈ range nJ_b, ∑ l ∈ range (hnO_b (jgr_b i)), (Gs_b m j i * xy_b (jgr_b m) n (jgr_b j) k (jgr_b i) l) • mul (Gm m n) (Ob i l)
    = ∑ b ∈ range nB_b, ∑ g ∈ range nGr_b, ∑ e ∈ range nGr_b, if pid_b (jgr_b j) k g e = 0 then 0 else Pc j k b g e := by
  ext x
  --> x : Space  ⊢ (∑ m ∈ range nJ_b, …).f x = (∑ b ∈ range nB_b, …).f x
  let T (g e : ℕ) := ∑ n ∈ range (mnum_b g), ∑ l ∈ range (hnO_b e), xy_b g n (jgr_b j) k e l *
    ((∑ b ∈ range nB_b, ∑ z ∈ range (nX_b b (hcen_b g)), gco_b g n b z * gs (gex_b (hcen_b g) b z) (ce (hcen_b g)) x) * ∑ t ∈ range (hnE_b e), hco_b e l t * gs (hex_b e t) (ce (hcen_b e)) x)
  trans ∑ g ∈ range nGr_b, ∑ e ∈ range nGr_b, T g e * ∑ m ∈ range nJ_b, if jgr_b m = g then ∑ i ∈ range nJ_b, if jgr_b i = e then
    Gs_b m j i * (ev (ce (hcen_b g)) x (Y (jpol_b m)) * ev (ce (hcen_b e)) x (Y (jpol_b i))) else 0 else 0
  --> ⊢ … = ∑ g ∈ range nGr_b, ∑ e ∈ range nGr_b, T g e * ∑ m ∈ range nJ_b, if jgr_b m = g then ∑ i ∈ range nJ_b, if jgr_b i = e then Gs_b m j i * ((ev (ce (hcen_b g)) x) (Y (jpol_b m)) * (ev (ce (hcen_b e)) x) (Y (jpol_b i))) else 0 else 0
  · simp only [f_sum, f_smul, f_mul]; rw [fib FK]; sc; simp only [mul_sum]; rw [sum_comm]; sc
    --> x✝² : x✝³ ∈ range nGr_b;  x✝ : x✝¹ ∈ range nJ_b  ⊢ (long)
    split_ifs with a; swap; /-> a : ¬jgr_b x✝¹ = x✝³  ⊢ 0 = ∑ x ∈ range nGr_b, T x✝³ x * 0 -/ · simp
    --> a : jgr_b x✝¹ = x✝³
    --> ⊢ ∑ x_1 ∈ range (mnum_b (jgr_b x✝¹)), ∑ i ∈ range nJ_b, ∑ i_1 ∈ range (hnO_b (jgr_b i)), Gs_b x✝¹ j i * xy_b (jgr_b x✝¹) x_1 (jgr_b j) k (jgr_b i) i_1 * ((Gm x✝¹ x_1).f x * (Ob i i_1).f x) = ∑ x_1 ∈ range nGr_b, T x✝³ x_1 * ∑ i ∈ range nJ_b, if jgr_b i = x_1 then Gs_b x✝¹ j i * ((ev (ce (hcen_b x✝³)) x) (Y (jpol_b x✝¹)) * (ev (ce (hcen_b x_1)) x) (Y (jpol_b i))) else 0
    rw [sum_comm, fib FK]; sc; rw [mul_sum]; sc
    --> x✝⁶ : x✝⁷ ∈ range nGr_b;  x✝⁴ : x✝⁵ ∈ range nJ_b;  a : jgr_b x✝⁵ = x✝⁷
    --> ⊢ (if jgr_b x✝¹ = x✝³ then ∑ x_1 ∈ range (mnum_b (jgr_b x✝⁵)), ∑ i ∈ range (hnO_b (jgr_b x✝¹)), Gs_b x✝⁵ j x✝¹ * xy_b (jgr_b x✝⁵) x_1 (jgr_b j) k (jgr_b x✝¹) i * ((Gm x✝⁵ x_1).f x * (Ob x✝¹ i).f x) else 0) = T x✝⁷ x✝³ * if jgr_b x✝¹ = x✝³ then Gs_b x✝⁵ j x✝¹ * ((ev (ce (hcen_b x✝⁷)) x) (Y (jpol_b x✝⁵)) * …) else 0
    split_ifs with b; swap; /-> b : ¬jgr_b x✝¹ = x✝³  ⊢ 0 = T x✝⁷ x✝³ * 0 -/ · simp
    --> b : jgr_b x✝¹ = x✝³  ⊢ … = T x✝⁷ x✝³ * (Gs_b x✝⁵ j x✝¹ * …)
    subst a b
    --> x✝² : x✝³ ∈ range nJ_b;  x✝¹ : jgr_b x✝⁵ ∈ range nGr_b;  x✝ : jgr_b x✝³ ∈ range nGr_b
    --> ⊢ ∑ x_1 ∈ range (mnum_b (jgr_b x✝⁵)), ∑ i ∈ range (hnO_b (jgr_b x✝³)), Gs_b x✝⁵ j x✝³ * xy_b (jgr_b x✝⁵) x_1 (jgr_b j) k (jgr_b x✝³) i * ((Gm x✝⁵ x_1).f x * (Ob x✝³ i).f x) = T (jgr_b x✝⁵) (jgr_b x✝³) * (Gs_b x✝⁵ j x✝³ * ((ev (ce (hcen_b (jgr_b x✝⁵))) x) (Y (jpol_b x✝⁵)) * (ev (ce (hcen_b (jgr_b x✝³))) x) (Y (jpol_b x✝³))))
    simp only [T]; rw [sum_mul]; sc; rw [sum_mul]; sc
    --> x✝⁸ : x✝⁹ ∈ range nJ_b;  x✝⁶ : x✝⁷ ∈ range nJ_b;  x✝⁵ : jgr_b x✝⁹ ∈ range nGr_b
    --> x✝⁴ : jgr_b x✝⁷ ∈ range nGr_b;  x✝² : x✝³ ∈ range (mnum_b (jgr_b x✝⁹))
    --> x✝ : x✝¹ ∈ range (hnO_b (jgr_b x✝⁷))  ⊢ (long)
    simp only [Gm, Ob, Sh, Rd, f_sum, f_smul, f_pg (gp _ _ _), f_pg (hp _ _), jcen_b, mul_left_comm (gco_b ..), mul_left_comm (hco_b ..), ← mul_sum]; ring
  --> ⊢ (∑ g ∈ range nGr_b, ∑ e ∈ range nGr_b, T g e * ∑ m ∈ range nJ_b, if jgr_b m = g then ∑ i ∈ range nJ_b, if jgr_b i = e then Gs_b m j i * ((ev (ce (hcen_b g)) x) (Y (jpol_b m)) * (ev (ce (hcen_b e)) x) (Y (jpol_b i))) else 0 else 0) = …
  simp only [f_sum]; symm; rw [sum_comm]; refine sum_congr rfl fun g hg => ?_
  --> g : ℕ;  hg : g ∈ range nGr_b
  --> ⊢ ∑ x_1 ∈ range nB_b, ∑ i ∈ range nGr_b, (if pid_b (jgr_b j) k g i = 0 then 0 else Pc j k x_1 g i).f x = …
  rw [sum_comm]; refine sum_congr rfl fun e he => ?_
  --> e : ℕ;  he : e ∈ range nGr_b
  --> ⊢ ∑ x_1 ∈ range nB_b, (if pid_b (jgr_b j) k g e = 0 then 0 else Pc j k x_1 g e).f x = …
  have := FC.2.2.2.2.1 _ (FK.2.2.2.2.1 j hj).2.1 k hk g (mem_range.1 hg) e (mem_range.1 he)
  --> this : if pid_b (jgr_b j) k g e = 0 then ∀ n < mnum_b g, ∀ l < hnO_b e, xy_b g n (jgr_b j) k e l = 0 else ton_b (jgr_b j) g e ≠ 0 ∧ hcen_b g = hcen_b (jgr_b j) ∧ hcen_b e = hcen_b (jgr_b j)
  by_cases a : pid_b (jgr_b j) k g e = 0 <;> simp only [a, if_true, if_false] at this ⊢
  --> a : pid_b (jgr_b j) k g e = 0;  this : ∀ n < mnum_b g, ∀ l < hnO_b e, xy_b g n (jgr_b j) k e l = 0
  --> ⊢ ∑ x_1 ∈ range nB_b, H.f 0 x = …
  · rw [show T g e = 0 from sum_eq_zero fun n hn => sum_eq_zero fun l hl => by simp [this n (mem_range.1 hn) l (mem_range.1 hl)]]; /-> ⊢ ∑ x_1 ∈ range nB_b, H.f 0 x = 0 * … -/ simp
  --> a : ¬pid_b (jgr_b j) k g e = 0
  --> this : ton_b (jgr_b j) g e ≠ 0 ∧ hcen_b g = hcen_b (jgr_b j) ∧ hcen_b e = hcen_b (jgr_b j)
  --> ⊢ ∑ x_1 ∈ range nB_b, (Pc j k x_1 g e).f x = …
  obtain ⟨-, c1, c2⟩ := this
  --> c1 : hcen_b g = hcen_b (jgr_b j);  c2 : hcen_b e = hcen_b (jgr_b j)
  trans T g e * ev (ce (jcen_b j)) x (Ap j g e)
  swap
  --> ⊢ T g e * (ev (ce (jcen_b j)) x) (Ap j g e) = …
  · simp only [Ap_eq FK, map_sum, apply_ite (ev _ x), map_smul, map_mul, map_zero, c1, c2, jcen_b, smul_eq_mul]
  --> ⊢ ∑ x_1 ∈ range nB_b, (Pc j k x_1 g e).f x = T g e * (ev (ce (jcen_b j)) x) (Ap j g e)
  obtain ⟨l1, -, l2⟩ := FC.1.2.2 e (mem_range.1 he)
  --> l1 : hnO_b e ≤ hnE_b e;  l2 : ∀ k < hnO_b e, ∀ t < hnE_b e, t < hnO_b e ∨ hco_b e k t = 0
  have cut : ∀ l ∈ range (hnO_b e), ∑ t ∈ range (hnE_b e), hco_b e l t * gs (hex_b e t) (ce (hcen_b e)) x = ∑ t ∈ range (hnO_b e), hco_b e l t * gs (hex_b e t) (ce (hcen_b e)) x :=
    fun l hl => (sum_subset (range_mono l1) fun t a b => by simp [(l2 l (mem_range.1 hl) t (mem_range.1 a)).resolve_left (by simpa using b)]).symm
  simp +contextual only [T, cut]
  --> ⊢ … = (∑ x_1 ∈ range (mnum_b g), ∑ x_2 ∈ range (hnO_b e), xy_b g x_1 (jgr_b j) k e x_2 * ((∑ b ∈ range nB_b, ∑ z ∈ range (nX_b b (hcen_b g)), gco_b g x_1 b z * gs (gex_b (hcen_b g) b z) (ce (hcen_b g)) x) * ∑ t ∈ range (hnO_b e), hco_b e x_2 t * gs (hex_b e t) (ce (hcen_b e)) x)) * (ev (ce (jcen_b j)) x) (Ap j g e)
  simp only [sum_mul (range nB_b), mul_sum (range nB_b), sum_comm (t := range nB_b)]; refine sum_congr rfl fun b _ => ?_
  --> b : ℕ;  x✝ : b ∈ range nB_b
  --> ⊢ (Pc j k b g e).f x = (∑ x_1 ∈ range (mnum_b g), ∑ x_2 ∈ range (hnO_b e), xy_b g x_1 (jgr_b j) k e x_2 * ((∑ z ∈ range (nX_b b (hcen_b g)), …) * …)) * (ev (ce (jcen_b j)) x) (Ap j g e)
  simp only [sum_mul_sum (range (nX_b _ _)), ← sum_range_div_mod (nX_b _ _), mul_sum, sum_comm (t := range (nX_b _ _ * _))]
  --> ⊢ (Pc j k b g e).f x = (∑ y ∈ range (nX_b b (hcen_b g) * hnO_b e), ∑ x_1 ∈ range (mnum_b g), ∑ x_2 ∈ range (hnO_b e), xy_b g x_1 (jgr_b j) k e x_2 * (gco_b g x_1 b (y / hnO_b e) * gs (gex_b (hcen_b g) b (y / hnO_b e)) (ce (hcen_b g)) x * (hco_b e x_2 (y % hnO_b e) * gs (hex_b e (y % hnO_b e)) (ce (hcen_b e)) x))) * (ev (ce (jcen_b j)) x) (Ap j g e)
  simp only [Pc, Rd, f_sum, f_smul, f_pg (zp _ _ _ _)]
  --> ⊢ ∑ i ∈ range (nX_b b (hcen_b g) * hnO_b e), (∑ n ∈ range (mnum_b g), gco_b g n b (i / hnO_b e) * yo_b (jgr_b j) k g e n (i % hnO_b e)) * ((ev (ce (jcen_b j)) x) (Ap j g e) * gs (zex_b g e b i) (ce (jcen_b j)) x) = …
  simp only [yo_b, zex_b, gs_add, mul_sum, sum_mul, c1, c2, jcen_b]; scr
include FD
theorem F_Ob {j k} (hj : j < nJ_b) (hk : k < hnF_b (jgr_b j)) : F (fid_b j k) = Ob j k := by
  obtain ⟨-, -, -, -, a, b, c⟩ := FC.2.1 j hj k hk
  --> a : fsh_b (fid_b j k) = hsh_b (jgr_b j) k;  b : flen_b (hsh_b (jgr_b j) k) = hnE_b (jgr_b j)
  --> c : ∀ t < hnE_b (jgr_b j), gtyp_b (fdic_b (fid_b j k) t) = 0 ∧ gpol_b (fdic_b (fid_b j k) t) = jpol_b j ∧ gexp_b (fdic_b (fid_b j k) t) = hexp_b (jgr_b j) t ∧ ecen_b (hexp_b (jgr_b j) t) = jcen_b j
  rw [F, a, b]; refine sum_congr rfl fun t ht => ?_
  --> t : ℕ;  ht : t ∈ range (hnE_b (jgr_b j))
  --> ⊢ fco_b (hsh_b (jgr_b j) k) t • D (fdic_b (fid_b j k) t) = hco_b (jgr_b j) k t • pg (ce (jcen_b j)) (Y (jpol_b j)) (hex_b (jgr_b j) t)
  obtain ⟨c, d, e, f⟩ := c t (mem_range.1 ht)
  --> c : gtyp_b (fdic_b (fid_b j k) t) = 0;  d : gpol_b (fdic_b (fid_b j k) t) = jpol_b j
  --> e : gexp_b (fdic_b (fid_b j k) t) = hexp_b (jgr_b j) t;  f : ecen_b (hexp_b (jgr_b j) t) = jcen_b j
  rw [D0 FD c, d, e, P0, f]; /-> ⊢ fco_b (hsh_b (jgr_b j) k) t • pg (ce (jcen_b j)) (Y (jpol_b j)) (eex_b (hexp_b (jgr_b j) t)) = … -/ rfl
theorem orb (f : ℕ → ℕ → H → ℝ) : ∑ p ∈ range nO_b, f (fang_b p) (frad_b p) (F p) = ∑ j ∈ range nJ_b, ∑ k ∈ range (hnO_b (jgr_b j)), f j k (Ob j k) := by
  have l {j k} (hj : j < nJ_b) (hk : k < hnO_b (jgr_b j)) := hk.trans_le (FC.1.2.2 _ (FK.2.2.2.2.1 j hj).2.1).2.1
  --> l : ∀ {j k : ℕ}, j < nJ_b → k < hnO_b (jgr_b j) → k < hnF_b (jgr_b j)
  have a := fun p (hp : p ∈ range nO_b) => FC.2.2.2.1 p (mem_range.1 hp)
  --> a : ∀ p ∈ range nO_b, fang_b p < nJ_b ∧ frad_b p < hnO_b (jgr_b (fang_b p)) ∧ (p < nI_b ∨ hnI_b (jgr_b (fang_b p)) ≤ frad_b p)
  have E : Enum (range nO_b) fang_b frad_b nJ_b (fun j => hnO_b (jgr_b j)) fid_b := ⟨fun p hp _ => ⟨(a p hp).2.1, (FC.2.2.1 p ((mem_range.1 hp).trans_le FC.1.2.1)).2⟩, fun j hj k hk => by
    --> j : ℕ;  hj : j < nJ_b;  k : ℕ;  hk : k < hnO_b (jgr_b j)
    --> ⊢ fid_b j k ∈ range nO_b ∧ fang_b (fid_b j k) = j ∧ frad_b (fid_b j k) = k
    obtain ⟨-, a, b, c, -⟩ := FC.2.1 j hj k (l hj hk); /-> a : fang_b (fid_b j k) = j;  b : frad_b (fid_b j k) = k;  c : fid_b j k < nO_b ∨ hnO_b (jgr_b j) ≤ k -/ exact ⟨mem_range.2 (by omega), a, b⟩⟩
  rw [E.all _ fun p hp h => (h (a p hp).1).elim]
  --> ⊢ ∑ c ∈ range nJ_b, ∑ k ∈ range (hnO_b (jgr_b c)), f (fang_b (fid_b c k)) (frad_b (fid_b c k)) (F (fid_b c k)) = …
  refine sum_congr rfl fun j hj => sum_congr rfl fun k hk => ?_
  --> j : ℕ;  hj : j ∈ range nJ_b;  k : ℕ;  hk : k ∈ range (hnO_b (jgr_b j))
  --> ⊢ f (fang_b (fid_b j k)) (frad_b (fid_b j k)) (F (fid_b j k)) = f j k (Ob j k)
  rw [mem_range] at hj hk
  --> hj : j < nJ_b;  hk : k < hnO_b (jgr_b j)
  simp only [E.b j hj k hk, F_Ob FD FK FC hj (l hj hk)]
theorem commut {Φ} (n1 : fi.b Φ Φ = 1) (s) :
    lossT_b + ∑ p ∈ range nO_b, ∑ q ∈ range nS_b, (if fang_b q = fang_b p then DT_b (jgr_b (fang_b p)) (frad_b p) (frad_b q) else 0) * (gam Φ s).b (F p) (F q) ≤
    ∑ m ∈ range nJ_b, ∑ n ∈ range (mnum_b (jgr_b m)), ∑ p ∈ range nI_b, ∑ q ∈ range nO_b, XX m n p q *
      ((gam Φ s).b (mul (Gm m n) (F q)) (F p) - (gam Φ s).b (mul (Gm m n) (F p)) (F q)) := by
  have ev := err_v n1 s
  --> ev : ∀ (e o : H) {d : ℝ}, 0 < d → ∀ (ν : ℝ), ν = 0 ∨ ν = 1 → ν * (ip.b e o - d * ip.b o o) - ip.b e e / (4 * d) + (2 * ν - 1) * d * (gam Φ s).b o o ≤ (gam Φ s).b e o
  generalize gam Φ s = G at *
  --> G : Bil H
  --> ev : ∀ (e o : H) {d : ℝ}, 0 < d → ∀ (ν : ℝ), ν = 0 ∨ ν = 1 → … + (2 * ν - 1) * d * G.b o o ≤ G.b e o
  --> ⊢ lossT_b + ∑ p ∈ range nO_b, ∑ q ∈ range nS_b, … * G.b (F p) (F q) ≤ ∑ m ∈ range nJ_b, ∑ n ∈ range (mnum_b (jgr_b m)), ∑ p ∈ range nI_b, ∑ q ∈ range nO_b, XX m n p q * (G.b (mul (Gm m n) (F q)) (F p) - G.b (mul (Gm m n) (F p)) (F q))
  have e1 (m n) : ∑ p ∈ range nI_b, ∑ q ∈ range nO_b, XX m n p q * (G.b (mul (Gm m n) (F q)) (F p) - G.b (mul (Gm m n) (F p)) (F q)) =
      ∑ p ∈ range nO_b, ∑ i ∈ range nJ_b, ∑ l ∈ range (hnO_b (jgr_b i)), Gs_b m (fang_b p) i * xy_b (jgr_b m) n (jgr_b (fang_b p)) (frad_b p) (jgr_b i) l * G.b (mul (Gm m n) (Ob i l)) (F p) := by
    rw [sum_subset (range_mono FC.1.1) fun p a b => by
      --> p : ℕ;  a : p ∈ range nO_b;  b : p ∉ range nI_b
      --> ⊢ ∑ q ∈ range nO_b, XX m n p q * (G.b (mul (Gm m n) (F q)) (F p) - G.b (mul (Gm m n) (F p)) (F q)) = 0
      simp [XX, xx_b, ((FC.2.2.2.1 p (mem_range.1 a)).2.2.resolve_left (by simpa using b)).not_gt]]
    --> ⊢ ∑ x ∈ range nO_b, ∑ q ∈ range nO_b, XX m n x q * (G.b (mul (Gm m n) (F q)) (F x) - G.b (mul (Gm m n) (F x)) (F q)) = …
    simp only [mul_sub, sum_sub_distrib]; nth_rw 2 [sum_comm]; rw [← sum_sub_distrib]; refine sum_congr rfl fun p _ => ?_
    --> p : ℕ;  x✝ : p ∈ range nO_b
    --> ⊢ ∑ x ∈ range nO_b, XX m n p x * G.b (mul (Gm m n) (F x)) (F p) - ∑ x ∈ range nO_b, XX m n x p * G.b (mul (Gm m n) (F x)) (F p) = …
    rw [← orb FD FK FC fun i l u => Gs_b m (fang_b p) i * xy_b (jgr_b m) n (jgr_b (fang_b p)) (frad_b p) (jgr_b i) l * G.b (mul (Gm m n) u) (F p), ← sum_sub_distrib]
    --> ⊢ ∑ x ∈ range nO_b, (… - …) = ∑ p_1 ∈ range nO_b, Gs_b m (fang_b p) (fang_b p_1) * xy_b (jgr_b m) n (jgr_b (fang_b p)) (frad_b p) (jgr_b (fang_b p_1)) (frad_b p_1) * G.b (mul (Gm m n) (F p_1)) (F p)
    refine sum_congr rfl fun q _ => ?_
    --> q : ℕ;  x✝ : q ∈ range nO_b
    --> ⊢ XX m n p q * G.b (mul (Gm m n) (F q)) (F p) - XX m n q p * G.b (mul (Gm m n) (F q)) (F p) = Gs_b m (fang_b p) (fang_b q) * xy_b (jgr_b m) n (jgr_b (fang_b p)) (frad_b p) (jgr_b (fang_b q)) (frad_b q) * G.b (mul (Gm m n) (F q)) (F p)
    rw [XX, XX, xy_b, show Gs_b m (fang_b q) (fang_b p) = Gs_b m (fang_b p) (fang_b q) by simp only [Gs_b, min_comm, max_comm, and_comm]]; ring
  have e2 : lossT_b = ∑ p ∈ range nO_b, ∑ b ∈ range nB_b, ∑ g ∈ range nGr_b, ∑ e ∈ range nGr_b, if pid_b (jgr_b (fang_b p)) (frad_b p) g e = 0 then 0 else Ls (fang_b p) (frad_b p) b g e := by
    rw [sum_comm, lossT_b]; refine sum_congr rfl fun b _ => ?_
    --> b : ℕ;  x✝ : b ∈ range nB_b
    --> ⊢ ∑ h ∈ range nGr_b, ∑ g ∈ range nGr_b, ∑ e ∈ range nGr_b, Loss_b b h g e = ∑ x ∈ range nO_b, ∑ g ∈ range nGr_b, ∑ e ∈ range nGr_b, if pid_b (jgr_b (fang_b x)) (frad_b x) g e = 0 then 0 else Ls (fang_b x) (frad_b x) b g e
    rw [sum_comm, sum_comm (s := range nO_b)]; refine sum_congr rfl fun g hg => ?_
    --> g : ℕ;  hg : g ∈ range nGr_b
    --> ⊢ ∑ x ∈ range nGr_b, ∑ e ∈ range nGr_b, Loss_b b x g e = ∑ x ∈ range nO_b, …
    rw [sum_comm, sum_comm (s := range nO_b)]; refine sum_congr rfl fun e he => ?_
    --> e : ℕ;  he : e ∈ range nGr_b  ⊢ ∑ x ∈ range nGr_b, Loss_b b x g e = ∑ x ∈ range nO_b, …
    rw [orb FD FK FC fun j k _ => if pid_b (jgr_b j) k g e = 0 then 0 else Ls j k b g e, fib FK]
    --> ⊢ ∑ x ∈ range nGr_b, Loss_b b x g e = ∑ h ∈ range nGr_b, ∑ j ∈ range nJ_b, if jgr_b j = h then ∑ k ∈ range (hnO_b (jgr_b j)), if pid_b (jgr_b j) k g e = 0 then 0 else Ls j k b g e else 0
    exact sum_congr rfl fun h hh => Loss_eq FK FC (mem_range.1 hh) (mem_range.1 hg) (mem_range.1 he) b
  simp only [e1]; simp only [sum_comm (t := range nO_b)]; rw [e2, ← sum_add_distrib]
  refine sum_le_sum fun p hp => ?_
  --> p : ℕ;  hp : p ∈ range nO_b
  --> ⊢ (∑ b ∈ range nB_b, ∑ g ∈ range nGr_b, ∑ e ∈ range nGr_b, if pid_b (jgr_b (fang_b p)) (frad_b p) g e = 0 then 0 else Ls (fang_b p) (frad_b p) b g e) + … ≤ ∑ x ∈ range nJ_b, ∑ x_1 ∈ range (mnum_b (jgr_b x)), ∑ i ∈ range nJ_b, ∑ l ∈ range (hnO_b (jgr_b i)), Gs_b x (fang_b p) i * xy_b (jgr_b x) x_1 (jgr_b (fang_b p)) (frad_b p) (jgr_b i) l * G.b (mul (Gm x x_1) (Ob i l)) (F p)
  rw [mem_range] at hp
  --> hp : p < nO_b
  obtain ⟨hj, hk, -⟩ := FC.2.2.2.1 p hp
  --> hj : fang_b p < nJ_b;  hk : frad_b p < hnO_b (jgr_b (fang_b p))
  obtain ⟨hk', e⟩ := FC.2.2.1 p (hp.trans_le FC.1.2.1)
  --> hk' : frad_b p < hnF_b (jgr_b (fang_b p));  e : fid_b (fang_b p) (frad_b p) = p
  have o := F_Ob FD FK FC hj hk'
  --> o : F (fid_b (fang_b p) (frad_b p)) = Ob (fang_b p) (frad_b p)
  rw [e] at o; rw [o]; clear e o
  --> ⊢ … + ∑ q ∈ range nS_b, … * G.b (Ob (fang_b p) (frad_b p)) (F q) ≤ ∑ x ∈ range nJ_b, ∑ x_1 ∈ range (mnum_b (jgr_b x)), ∑ i ∈ range nJ_b, ∑ l ∈ range (hnO_b (jgr_b i)), … * G.b (mul (Gm x x_1) (Ob i l)) (Ob (fang_b p) (frad_b p))
  generalize fang_b p = j at *; generalize frad_b p = k at *
  --> j : ℕ;  hj : j < nJ_b;  k : ℕ;  hk : k < hnO_b (jgr_b j);  hk' : k < hnF_b (jgr_b j)
  --> ⊢ (∑ b ∈ range nB_b, ∑ g ∈ range nGr_b, ∑ e ∈ range nGr_b, if pid_b (jgr_b j) k g e = 0 then 0 else Ls j k b g e) + ∑ q ∈ range nS_b, (if fang_b q = j then DT_b (jgr_b j) k (frad_b q) else 0) * G.b (Ob j k) (F q) ≤ ∑ x ∈ range nJ_b, ∑ x_1 ∈ range (mnum_b (jgr_b x)), ∑ i ∈ range nJ_b, ∑ l ∈ range (hnO_b (jgr_b i)), Gs_b x j i * xy_b (jgr_b x) x_1 (jgr_b j) k (jgr_b i) l * G.b (mul (Gm x x_1) (Ob i l)) (Ob j k)
  have pe := congrArg (G.b · (Ob j k)) (Pc_eq FK FC hj hk)
  --> pe : G.b (∑ m ∈ range nJ_b, ∑ n ∈ range (mnum_b (jgr_b m)), ∑ i ∈ range nJ_b, ∑ l ∈ range (hnO_b (jgr_b i)), (Gs_b m j i * xy_b (jgr_b m) n (jgr_b j) k (jgr_b i) l) • mul (Gm m n) (Ob i l)) (Ob j k) = G.b (∑ b ∈ range nB_b, ∑ g ∈ range nGr_b, ∑ e ∈ range nGr_b, if pid_b (jgr_b j) k g e = 0 then 0 else Pc j k b g e) (Ob j k)
  simp only [G.suml, G.smull] at pe
  --> pe : ∑ x ∈ range nJ_b, ∑ x_1 ∈ range (mnum_b (jgr_b x)), ∑ x_2 ∈ range nJ_b, ∑ x_3 ∈ range (hnO_b (jgr_b x_2)), Gs_b x j x_2 * xy_b (jgr_b x) x_1 (jgr_b j) k (jgr_b x_2) x_3 * G.b (mul (Gm x x_1) (Ob x_2 x_3)) (Ob j k) = ∑ x ∈ range nB_b, ∑ x_1 ∈ range nGr_b, ∑ i ∈ range nGr_b, G.b (if pid_b (jgr_b j) k x_1 i = 0 then 0 else Pc j k x x_1 i) (Ob j k)
  have e3 : ∑ q ∈ range nS_b, (if fang_b q = j then DT_b (jgr_b j) k (frad_b q) else 0) * G.b (Ob j k) (F q) = ∑ l ∈ range (hnF_b (jgr_b j)), DT_b (jgr_b j) k l * G.b (Ob j l) (Ob j k) := by
    simp only [ite_mul, zero_mul]
    --> ⊢ (∑ x ∈ range nS_b, if fang_b x = j then DT_b (jgr_b j) k (frad_b x) * G.b (Ob j k) (F x) else 0) = …
    rw [sum_enum (pos := frad_b) (m := fid_b j) (n := hnF_b (jgr_b j)) (B := fang_b) (c := j) (fun q hq e => by subst e; exact FC.2.2.1 q (mem_range.1 hq)) fun l hl =>
      have := FC.2.1 j hj l hl; ⟨mem_range.2 this.1, this.2.1, this.2.2.1⟩]
    --> ⊢ ∑ k_1 ∈ range (hnF_b (jgr_b j)), DT_b (jgr_b j) k (frad_b (fid_b j k_1)) * G.b (Ob j k) (F (fid_b j k_1)) = …
    exact sum_congr rfl fun l hl => by rw [(FC.2.1 j hj l (mem_range.1 hl)).2.2.1, F_Ob FD FK FC hj (mem_range.1 hl), G.comm]
  rw [pe, e3]; simp only [DT_b, sum_mul, sum_comm (s := range (hnF_b _)), ← sum_add_distrib]
  refine sum_le_sum fun b _ => sum_le_sum fun g _ => sum_le_sum fun e _ => ?_
  --> b : ℕ;  x✝² : b ∈ range nB_b;  g : ℕ;  x✝¹ : g ∈ range nGr_b;  e : ℕ;  x✝ : e ∈ range nGr_b
  --> ⊢ (if pid_b (jgr_b j) k g e = 0 then 0 else Ls j k b g e) + ∑ x ∈ range (hnF_b (jgr_b j)), (if pid_b (jgr_b j) k g e = 0 then 0 else dfit_b (pid_b (jgr_b j) k g e) b x + if k = x then (2 * occn_b (jgr_b j) k - 1) * eta_b (pid_b (jgr_b j) k g e) b else 0) * G.b (Ob j x) (Ob j k) ≤ G.b (if pid_b (jgr_b j) k g e = 0 then 0 else Pc j k b g e) (Ob j k)
  by_cases a : pid_b (jgr_b j) k g e = 0 <;> simp only [a, if_true, if_false]; /-> a : pid_b (jgr_b j) k g e = 0  ⊢ 0 + ∑ x ∈ range (hnF_b (jgr_b j)), 0 * G.b (Ob j x) (Ob j k) ≤ G.b 0 (Ob j k) -/ · simp
  --> a : ¬pid_b (jgr_b j) k g e = 0
  --> ⊢ Ls j k b g e + ∑ x ∈ range (hnF_b (jgr_b j)), (dfit_b (pid_b (jgr_b j) k g e) b x + …) * G.b (Ob j x) (Ob j k) ≤ G.b (Pc j k b g e) (Ob j k)
  have := ev (Pc j k b g e - Ft j k b g e) (Ob j k) (d := eta_b (pid_b (jgr_b j) k g e) b) (lt_max_of_lt_right (by norm_num)) (occn_b (jgr_b j) k) (by unfold occn_b; /-> ⊢ ↑(if k < hnI_b (jgr_b j) then 1 else 0) = 0 ∨ ↑(if k < hnI_b (jgr_b j) then 1 else 0) = 1 -/ split_ifs <;> simp)
  --> this : occn_b (jgr_b j) k * (ip.b (Pc j k b g e - Ft j k b g e) (Ob j k) - eta_b (pid_b (jgr_b j) k g e) b * ip.b (Ob j k) (Ob j k)) - ip.b (Pc j k b g e - Ft j k b g e) (Pc j k b g e - Ft j k b g e) / (4 * eta_b (pid_b (jgr_b j) k g e) b) + (2 * occn_b (jgr_b j) k - 1) * eta_b (pid_b (jgr_b j) k g e) b * G.b (Ob j k) (Ob j k) ≤ G.b (Pc j k b g e - Ft j k b g e) (Ob j k)
  rw [← Ls, G.subl, Ft_eq] at this
  --> this : Ls j k b g e + … ≤ G.b (Pc j k b g e) (Ob j k) - G.b (∑ l ∈ range (hnF_b (jgr_b j)), dfit_b (pid_b (jgr_b j) k g e) b l • Ob j l) (Ob j k)
  simp only [G.suml, G.smull] at this; (try push_cast)
  --> this : … ≤ G.b (Pc j k b g e) (Ob j k) - ∑ x ∈ range (hnF_b (jgr_b j)), dfit_b (pid_b (jgr_b j) k g e) b x * G.b (Ob j x) (Ob j k)
  simp only [add_mul, sum_add_distrib, ite_mul, zero_mul, sum_ite_eq, mem_range, hk', if_true]; /-> ⊢ Ls j k b g e + (∑ x ∈ range (hnF_b (jgr_b j)), dfit_b (pid_b (jgr_b j) k g e) b x * G.b (Ob j x) (Ob j k) + … * G.b (Ob j k) (Ob j k)) ≤ G.b (Pc j k b g e) (Ob j k) -/ linarith
end NF.Sb
end
end

-- Module Low_b
def Low_b.Facts : Prop :=
  (((((Numerics.«kinc_b» (0 : ℕ)) + (Numerics.«kinc_b» (1 : ℕ))) + ((8 : ℝ) * ((Numerics.«hardyc_b» (0 : ℕ)) + (Numerics.«hardyc_b» (1 : ℕ))))) ≤ (1 : ℝ)) ∧ (∀ «p» : ℕ, «p» < (Numerics.«nO_b») → ((Numerics.«So_b» «p» «p») ≤ (2 : ℝ)))) ∧
  (∀ «i» : ℕ, «i» < … (the rest restates the numerics in Lean)
section
noncomputable section
namespace NF.Sb
open QM Finset Numerics
set_option maxHeartbeats 1000000
def S4 (f : ℕ → ℕ → ℕ → ℕ → ℝ) := ∑ i ∈ range nI_b, ∑ a ∈ range nO_b, ∑ j ∈ range nI_b, ∑ b ∈ range nO_b, f i a j b
theorem S4_add (f g) : S4 f + S4 g = S4 fun i a j b => f i a j b + g i a j b := by simp only [S4, sum_add_distrib]
theorem S4_sub (f g) : S4 f - S4 g = S4 fun i a j b => f i a j b - g i a j b := by simp only [S4, sum_sub_distrib]
theorem S4_le {f g} (h : ∀ i < nI_b, ∀ a < nO_b, ∀ j < nI_b, ∀ b < nO_b, f i a j b ≤ g i a j b) : S4 f ≤ S4 g :=
  sum_le_sum fun i hi => sum_le_sum fun a ha => sum_le_sum fun j hj => sum_le_sum fun b hb => by rw [mem_range] at *; /-> hi : i < nI_b;  ha : a < nO_b;  hj : j < nI_b;  hb : b < nO_b  ⊢ f i a j b ≤ g i a j b -/ apply h <;> assumption
theorem S4_sum (s : Finset ℕ) (f : ℕ → ℕ → ℕ → ℕ → ℕ → ℝ) : ∑ m ∈ s, S4 (f m) = S4 fun i a j b => ∑ m ∈ s, f m i a j b := by simp only [S4, sum_comm (s := s)]
theorem S4_oo (f) : S4 f = ∑ i ∈ range nI_b, ∑ j ∈ range nI_b, ∑ a ∈ range nO_b, ∑ b ∈ range nO_b, f i a j b := sum_congr rfl fun _ _ => sum_comm
theorem S4_sw (f) : S4 f = S4 fun i a j b => f j a i b := by rw [S4_oo, S4_oo, sum_comm]
theorem sc4 (s t u v : Finset ℕ) (f : ℕ → ℕ → ℕ → ℕ → ℝ) : ∑ a ∈ s, ∑ b ∈ t, ∑ c ∈ u, ∑ d ∈ v, f a b c d = ∑ c ∈ u, ∑ d ∈ v, ∑ a ∈ s, ∑ b ∈ t, f a b c d := by
  simp only [← sum_product' (s := s), ← sum_product' (s := u)]; exact sum_comm
theorem psd_re {ι} {n M} (h : psd n M) (P : Finset ι) (e : ι → ℕ) (u : ι → Fock) (he : ∀ p ∈ P, e p < n ∨ u p = 0) :
    0 ≤ ∑ p ∈ P, ∑ q ∈ P, M (e p) (e q) * fi.b (u p) (u q) := …  -- left out, as it's much like another proof
open FockSpace Fock in
theorem embed_add {N up} {ψ φ : Config N → ℝ} (a : Rapid ψ) (b : Rapid φ) : (embed up fun x => ψ x + φ x) = embed up ψ + embed up φ := …  -- left out, as it's much like another proof
theorem Zget_eq (w g i a j b) : Zget_b w g i a j b = Zrad_b w g i a j b := memo fun h => by
  --> ⊢ ZT_b w g (ppos_b i a (hdeg_b g)) (ppos_b j b (hdeg_b g)) = Zrad_b w g i a j b
  simp only [zok_b, ite_eq_left_iff, zero_ne_one, imp_false, not_not] at h
  simp only [ZT_b, Zrad_b, xp_b, h]
theorem sskip (p q) (x : ℝ) : (if fcl_b p ≠ fcl_b q then 0 else So_b p q * x) = So_b p q * x := by
  split_ifs with h; simp [So_b, FF_b, h]; /-> h : ¬fcl_b p ≠ fcl_b q  ⊢ So_b p q * x = So_b p q * x -/ rfl
def Gq (G : Bil H) (n m : ℕ) (M : ℕ → ℕ → ℝ) := ∑ p ∈ range n, ∑ q ∈ range m, M p q * G.b (F p) (F q)
variable (FP : Poly.Facts) (FD : Dic_b.Facts) (FU : Fun_b.Facts) (FK : Ker_b.Facts) (FC : Com_b.Facts) (FL : Low_b.Facts)
include FL
theorem Mf_pos {w} (hw : w < 3) (u : ℕ → ℕ → Fock) : 0 ≤ S4 fun i a j b => Mf_b w i a j b * fi.b (u i a) (u j b) := by
  let v (c L M i a : ℕ) := (if bkd_b i a = c then cg L M (fpol_b i) (fpol_b a) else 0) • u i a
  have : 0 ≤ ∑ c ∈ range 16, ∑ L ∈ range 12, ∑ M ∈ range (2 * L + 1), S4 fun i a j b => Nm3_b w (bq_b c) L (ppos_b i a L) (ppos_b j b L) * fi.b (v c L M i a) (v c L M j b) := by
    refine sum_nonneg fun c hc => sum_nonneg fun L hL => sum_nonneg fun M _ => ?_
    --> c : ℕ;  hc : c ∈ range 16;  L : ℕ;  hL : L ∈ range 12;  M : ℕ;  x✝ : M ∈ range (2 * L + 1)
    --> ⊢ 0 ≤ S4 fun i a j b => Nm3_b w (bq_b c) L (ppos_b i a L) (ppos_b j b L) * fi.b (v c L M i a) (v c L M j b)
    rw [mem_range] at hc hL
    --> hc : c < 16;  hL : L < 12
    have := psd_re (FL.2.2.2.1 w hw _ (FL.2.2.1.1 c hc) L hL) (range nI_b ×ˢ range nO_b) (fun p => ppos_b p.1 p.2 L) (fun p => v c L M p.1 p.2) fun p hp => by
      --> p : ℕ × ℕ;  hp : p ∈ range nI_b ×ˢ range nO_b
      --> ⊢ ppos_b p.1 p.2 L < psz_b (bq_b c) L ∨ v c L M p.1 p.2 = 0
      simp only [mem_product, mem_range] at hp
      --> hp : p.1 < nI_b ∧ p.2 < nO_b
      by_cases e : bkd_b p.1 p.2 = c
      --> e : bkd_b p.1 p.2 = c
      · left; subst e; /-> hc : bkd_b p.1 p.2 < 16  ⊢ ppos_b p.1 p.2 L < psz_b (bq_b (bkd_b p.1 p.2)) L -/ exact (FL.2.2.1.2 _ hp.1 _ hp.2 L hL).resolve_left (by omega)
      --> e : ¬bkd_b p.1 p.2 = c
      · right; simp [v, e]
    --> this : 0 ≤ ∑ p ∈ range nI_b ×ˢ range nO_b, ∑ q ∈ range nI_b ×ˢ range nO_b, Nm3_b w (bq_b c) L (ppos_b p.1 p.2 L) (ppos_b q.1 q.2 L) * fi.b (v c L M p.1 p.2) (v c L M q.1 q.2)
    simpa only [sum_product, S4] using this
  simp only [S4_sum] at this
  --> this : 0 ≤ S4 fun i a j b => ∑ m ∈ range 16, ∑ m_1 ∈ range 12, ∑ m_2 ∈ range (2 * m_1 + 1), Nm3_b w (bq_b m) m_1 (ppos_b i a m_1) (ppos_b j b m_1) * fi.b (v m m_1 m_2 i a) (v m m_1 m_2 j b)
  refine this.trans (S4_le fun i _ a _ j _ b _ => le_of_eq ?_)
  --> i : ℕ;  x✝³ : i < nI_b;  a : ℕ;  x✝² : a < nO_b;  j : ℕ;  x✝¹ : j < nI_b;  b : ℕ;  x✝ : b < nO_b
  --> ⊢ ∑ m ∈ range 16, ∑ m_1 ∈ range 12, ∑ m_2 ∈ range (2 * m_1 + 1), Nm3_b w (bq_b m) m_1 (ppos_b i a m_1) (ppos_b j b m_1) * fi.b (v m m_1 m_2 i a) (v m m_1 m_2 j b) = …
  simp only [v, fi.smull]; simp only [fi.smulr, Mf_b, zskip]
  simp only [ite_mul, mul_ite, zero_mul, mul_zero, sum_ite_irrel, sum_const_zero, Nat.cast_zero]
  by_cases e : bkd_b j b = bkd_b i a
  --> e : bkd_b j b = bkd_b i a  ⊢ (long)
  · simp only [e, sum_ite_eq, mem_range, if_true, and_true, projT, zskip, sum_mul]; congr 1; /-> ⊢ ∑ x ∈ range 12, ∑ x_1 ∈ range (2 * x + 1), Nm3_b w (bq_b (bkd_b i a)) x (ppos_b i a x) (ppos_b j b x) * (cg x x_1 (fpol_b i) (fpol_b a) * (cg x x_1 (fpol_b j) (fpol_b b) * fi.b (u i a) (u j b))) = ∑ x ∈ range 12, ∑ i_1 ∈ range (2 * x + 1), cg x i_1 (fpol_b i) (fpol_b a) * cg x i_1 (fpol_b j) (fpol_b b) * Nm3_b w (bq_b (bkd_b i a)) x (ppos_b i a x) (ppos_b j b x) * fi.b (u i a) (u j b) -/ scr
  --> e : ¬bkd_b j b = bkd_b i a  ⊢ (long)
  · simp [e, Ne.symm e]
theorem Zm_eq (w) {i a j b} (hi : i < nI_b) (ha : a < nO_b) (hj : j < nI_b) (hb : b < nO_b) :
    ∑ m ∈ range nJ_b, ∑ n ∈ range (mnum_b (jgr_b m)), dk_b w (jgr_b m) n * (XX m n i a * XX m n j b) = Zm_b w i a j b := by
  unfold Zm_b; split_ifs with e
  --> e : bkd_b i a < 16 ∧ bkd_b j b = bkd_b i a
  --> ⊢ … = ∑ r ∈ range (gcnt_b i (fang_b a) nJ_b), Zt_b w i a j b (glst_b i (fang_b a) r)
  · obtain ⟨u, v⟩ := FL.2.2.2.2.2.1 i hi a ha
    --> u : ∀ m < nJ_b, gnz_b i (fang_b a) m ≠ 1 ∨ gcnt_b i (fang_b a) m < gcnt_b i (fang_b a) nJ_b ∧ glst_b i (fang_b a) (gcnt_b i (fang_b a) m) = m
    --> v : ∀ r < gcnt_b i (fang_b a) nJ_b, glst_b i (fang_b a) r < nJ_b ∧ gnz_b i (fang_b a) (glst_b i (fang_b a) r) = 1 ∧ gcnt_b i (fang_b a) (glst_b i (fang_b a) r) = r
    rw [← sum_enum (P := range nJ_b) (B := gnz_b i (fang_b a)) (c := 1) (pos := gcnt_b i (fang_b a)) (m := glst_b i (fang_b a)) (n := gcnt_b i (fang_b a) nJ_b)
      (fun m hm e => (u m (mem_range.1 hm)).resolve_left (not_not.2 e)) (fun r hr => by simpa using v r hr) (Zt_b w i a j b)]
    --> ⊢ … = ∑ p ∈ range nJ_b, if gnz_b i (fang_b a) p = 1 then Zt_b w i a j b p else 0
    refine sum_congr rfl fun m _ => ?_
    --> m : ℕ;  x✝ : m ∈ range nJ_b  ⊢ … = if gnz_b i (fang_b a) m = 1 then Zt_b w i a j b m else 0
    by_cases z : Gs_b m (fang_b i) (fang_b a) = 0; /-> z : Gs_b m (fang_b i) (fang_b a) = 0 -/ · simp [gnz_b, XX, z]
    --> z : ¬Gs_b m (fang_b i) (fang_b a) = 0
    by_cases y : Gs_b m (fang_b j) (fang_b b) = 0; /-> y : Gs_b m (fang_b j) (fang_b b) = 0 -/ · simp [Zt_b, XX, y]
    --> y : ¬Gs_b m (fang_b j) (fang_b b) = 0
    simp only [Zt_b, gnz_b, z, y, if_false, if_true, one_ne_zero, Zget_eq, Zrad_b, mul_sum, XX, xp_b]; scr
  --> e : ¬(bkd_b i a < 16 ∧ bkd_b j b = bkd_b i a)
  --> ⊢ ∑ m ∈ range nJ_b, ∑ n ∈ range (mnum_b (jgr_b m)), dk_b w (jgr_b m) n * (XX m n i a * XX m n j b) = 0
  refine sum_eq_zero fun m hm => sum_eq_zero fun n hn => ?_
  --> m : ℕ;  hm : m ∈ range nJ_b;  n : ℕ;  hn : n ∈ range (mnum_b (jgr_b m))
  rw [mem_range] at hm hn
  --> hm : m < nJ_b;  hn : n < mnum_b (jgr_b m)
  have k {i a} (hi : i < nI_b) (ha : a < nO_b) : (bkd_b i a < 16 ∧ bkd_b i a = mblk_b m) ∨ XX m n i a = 0 :=
    (FL.2.1 i hi a ha m hm).imp_right fun h => mul_eq_zero.2 (h.imp (by simp) fun h => by simpa [xp_b] using h n hn)
  rcases k hi ha with p | p; swap; · simp [p]
  --> p : bkd_b i a < 16 ∧ bkd_b i a = mblk_b m
  rcases k hj hb with q | q; swap; · simp [q]
  --> q : bkd_b j b < 16 ∧ bkd_b j b = mblk_b m
  omega
include FP FD FU FK FC
theorem cost {Φ} (n1 : fi.b Φ Φ = 1) (s) :
    cst2_b + Gq (gam Φ s) nO_b nO_b Wvv_b + Gq (gam Φ s) nI_b nI_b (fun p q => Uoo_b p q - Zoo_b p q) - Gq (gam Φ s) nI_b nO_b (fun p q => Uov_b p q + Vov_b p q) ≤
    -∑ m ∈ range nJ_b, ∑ n ∈ range (mnum_b (jgr_b m)), (S4 (fun i a j b => dk_b 0 (jgr_b m) n * (XX m n i a * XX m n j b) * fi.b (Ex Φ s (F i) (F a)) (Ex Φ s (F j) (F b))) +
      S4 fun i a j b => dk_b 1 (jgr_b m) n * (XX m n i a * XX m n j b) * (ip.b (F a) (F b) * (gam Φ s).b (F i) (F j) - ip.b (F i) (F j) * (gam Φ s).b (F a) (F b))) := by
  have l1 := FC.1.1; have l2 := FC.1.2.1; have l3 := FU.2.2.2.1.1
  --> l1 : nI_b ≤ nO_b;  l2 : nO_b ≤ nS_b;  l3 : nT_b = nS_b + (nH_b 0 + nH_b 1)
  have so {p q} (a : p < nO_b) (b : q < nO_b) : So_b p q = ip.b (F p) (F q) := FF_eq FP FD FU (by omega) (by omega)
  have p0 := Mf_pos FL (w := 0) (by omega) fun j a => Dn s (F j) (Dn s (F a) Φ)
  --> p0 : 0 ≤ S4 fun i a j b => Mf_b 0 i a j b * fi.b ((Dn s (F i)) ((Dn s (F a)) Φ)) ((Dn s (F j)) ((Dn s (F b)) Φ))
  have p1 := Mf_pos FL (w := 1) (by omega) fun j a => Cr s (F j) (Cr s (F a) Φ)
  --> p1 : 0 ≤ S4 fun i a j b => Mf_b 1 i a j b * fi.b ((Cr s (F i)) ((Cr s (F a)) Φ)) ((Cr s (F j)) ((Cr s (F b)) Φ))
  have p2 := Mf_pos FL (w := 2) (by omega) fun i a => Ex Φ s (F i) (F a)
  --> p2 : 0 ≤ S4 fun i a j b => Mf_b 2 i a j b * fi.b (Ex Φ s (F i) (F a)) (Ex Φ s (F j) (F b))
  rw [S4_sw] at p0 p1
  --> p0 : 0 ≤ S4 fun i a j b => Mf_b 0 j a i b * fi.b ((Dn s (F j)) ((Dn s (F a)) Φ)) ((Dn s (F i)) ((Dn s (F b)) Φ))
  --> p1 : 0 ≤ S4 fun i a j b => Mf_b 1 j a i b * fi.b ((Cr s (F j)) ((Cr s (F a)) Φ)) ((Cr s (F i)) ((Cr s (F b)) Φ))
  have bd {i a} (hi : i < nO_b) (ha : a < nO_b) : fi.b (Ex Φ s (F i) (F a)) (Ex Φ s (F i) (F a)) ≤ 4 := by
    have a1 := fi_pos (Dn s (F i) (Dn s (F a) Φ)); rw [ex_P] at a1
    --> a1 : 0 ≤ ip.b (F i) (F i) * (gam Φ s).b (F a) (F a) - fi.b (Ex Φ s (F i) (F a)) (Ex Φ s (F i) (F a))
    have a2 := FL.1.2 i hi; have a3 := FL.1.2 a ha
    --> a2 : So_b i i ≤ 2;  a3 : So_b a a ≤ 2
    rw [so hi hi] at a2; rw [so ha ha] at a3; (try push_cast at a2 a3)
    --> a2 : ip.b (F i) (F i) ≤ 2;  a3 : ip.b (F a) (F a) ≤ 2
    nlinarith [gam_le n1 s (F a), gam_pos (Φ := Φ) s (F a)]
  have e0 : 4 * resid_b = S4 fun i a j b => 4 * |Mf_b 0 j a i b + Mf_b 1 j a i b - Mf_b 2 i a j b - Zm_b 0 i a j b| := by
    simp only [resid_b, S4, mul_sum]; sc; sc; sc; sc; split_ifs with e
    --> x✝⁶ : x✝⁷ ∈ range nI_b;  x✝⁴ : x✝⁵ ∈ range nO_b;  x✝² : x✝³ ∈ range nI_b;  x✝ : x✝¹ ∈ range nO_b
    --> e : bkd_b x✝⁷ x✝⁵ < 16 ∧ bkd_b x✝³ x✝¹ = bkd_b x✝⁷ x✝⁵ ∨ bkd_b x✝³ x✝⁵ < 16 ∧ bkd_b x✝⁷ x✝¹ = bkd_b x✝³ x✝⁵
    --> ⊢ 4 * |Mf_b 0 x✝³ x✝⁵ x✝⁷ x✝¹ + Mf_b 1 x✝³ x✝⁵ x✝⁷ x✝¹ - Mf_b 2 x✝⁷ x✝⁵ x✝³ x✝¹ - Zm_b 0 x✝⁷ x✝⁵ x✝³ x✝¹| = 4 * |Mf_b 0 x✝³ x✝⁵ x✝⁷ x✝¹ + Mf_b 1 x✝³ x✝⁵ x✝⁷ x✝¹ - Mf_b 2 x✝⁷ x✝⁵ x✝³ x✝¹ - Zm_b 0 x✝⁷ x✝⁵ x✝³ x✝¹|
    · rfl
    --> x✝⁶ : x✝⁷ ∈ range nI_b;  x✝⁴ : x✝⁵ ∈ range nO_b;  x✝² : x✝³ ∈ range nI_b;  x✝ : x✝¹ ∈ range nO_b
    --> e : ¬(bkd_b x✝⁷ x✝⁵ < 16 ∧ bkd_b x✝³ x✝¹ = bkd_b x✝⁷ x✝⁵ ∨ bkd_b x✝³ x✝⁵ < 16 ∧ bkd_b x✝⁷ x✝¹ = bkd_b x✝³ x✝⁵)
    --> ⊢ 4 * 0 = 4 * |Mf_b 0 x✝³ x✝⁵ x✝⁷ x✝¹ + Mf_b 1 x✝³ x✝⁵ x✝⁷ x✝¹ - Mf_b 2 x✝⁷ x✝⁵ x✝³ x✝¹ - Zm_b 0 x✝⁷ x✝⁵ x✝³ x✝¹|
    · rw [not_or] at e; simp only [Mf_b, Zm_b, if_neg e.1, if_neg e.2]; /-> e : ¬(bkd_b x✝⁷ x✝⁵ < 16 ∧ bkd_b x✝³ x✝¹ = bkd_b x✝⁷ x✝⁵) ∧ ¬(bkd_b x✝³ x✝⁵ < 16 ∧ bkd_b x✝⁷ x✝¹ = bkd_b x✝³ x✝⁵)  ⊢ 4 * 0 = 4 * |0 + 0 - 0 - 0| -/ simp
  have e1 : ∑ i ∈ range nI_b, ∑ a ∈ range nO_b, Uov_b i a * So_b i a - Gq (gam Φ s) nI_b nO_b Uov_b = S4 fun i a j b => So_b j b * Mf_b 1 j a i b * (So_b i a - (gam Φ s).b (F i) (F a)) := by
    simp only [S4, Gq, Uov_b, sskip, sum_mul, mul_sub, sum_sub_distrib]
  have e2 : Gq (gam Φ s) nI_b nO_b Vov_b = S4 fun i a j b => So_b i a * Mf_b 1 j a i b * (gam Φ s).b (F j) (F b) := by
    rw [S4, sc4]; /-> ⊢ Gq (gam Φ s) nI_b nO_b Vov_b = ∑ c ∈ range nI_b, ∑ d ∈ range nO_b, ∑ a ∈ range nI_b, ∑ b ∈ range nO_b, So_b a b * Mf_b 1 c b a d * (gam Φ s).b (F c) (F d) -/ simp only [Gq, Vov_b, sskip, sum_mul]
  have e3 : Gq (gam Φ s) nO_b nO_b Wvv_b = S4 fun i a j b => So_b i j * (Zm_b 1 i a j b - Mf_b 0 j a i b) * (gam Φ s).b (F a) (F b) := by
    rw [S4_oo, sc4]; /-> ⊢ Gq (gam Φ s) nO_b nO_b Wvv_b = ∑ c ∈ range nO_b, ∑ d ∈ range nO_b, ∑ a ∈ range nI_b, ∑ b ∈ range nI_b, So_b a b * (Zm_b 1 a c b d - Mf_b 0 b c a d) * (gam Φ s).b (F c) (F d) -/ simp only [Gq, Wvv_b, sskip, sum_mul]
  have e4 : Gq (gam Φ s) nI_b nI_b (fun p q => Uoo_b p q - Zoo_b p q) - ∑ i ∈ range nI_b, ∑ j ∈ range nI_b, Uoo_b i j * So_b i j =
      S4 fun i a j b => (So_b a b * Mf_b 1 j a i b - So_b a b * Zm_b 1 i a j b) * (gam Φ s).b (F i) (F j) - So_b a b * Mf_b 1 j a i b * So_b i j := by
    simp only [S4_oo, Gq, Uoo_b, Zoo_b, sskip, sub_mul, sum_mul, sum_sub_distrib]
  have e5 : Gq (gam Φ s) nI_b nO_b (fun p q => Uov_b p q + Vov_b p q) = Gq (gam Φ s) nI_b nO_b Uov_b + Gq (gam Φ s) nI_b nO_b Vov_b := by simp only [Gq, add_mul, sum_add_distrib]
  have fin {a b c d e p q r z t : ℝ} (h : a - b + c + d - e + p + q + r + z ≤ e - e) (_ : 0 ≤ p) (_ : 0 ≤ q) (_ : 0 ≤ r) {a' b' c' d' e' : ℝ} (_ : a' = a) (_ : b' = b) (_ : c' = c) (_ : d' = d) (_ : e' = e)
    (_ : t = a' - b' + c' + d' - e') : t ≤ -z := by linarith
  refine fin ?_ p0 p1 p2 e1 e2 e3 e4 e0 (by rw [cst2_b, e5]; (try push_cast); ring)
  simp only [S4_add, S4_sum, S4_sub]
  refine S4_le fun i hi a ha j hj b hb => ?_
  --> i : ℕ;  hi : i < nI_b;  a : ℕ;  ha : a < nO_b;  j : ℕ;  hj : j < nI_b;  b : ℕ;  hb : b < nO_b
  --> ⊢ (long)
  have hi' : i < nO_b := by omega
  have hj' : j < nO_b := by omega
  simp only [sum_add_distrib, ← sum_mul, Zm_eq FL _ hi ha hj hb, ex_P, ex_Q n1, so hi' hj', so ha hb, so hi' ha, so hj' hb]
  have y := fi.young fi_pos one_pos (Ex Φ s (F i) (F a)) (Ex Φ s (F j) (F b))
  --> y : 2 * |fi.b (Ex Φ s (F i) (F a)) (Ex Φ s (F j) (F b))| ≤ fi.b (Ex Φ s (F i) (F a)) (Ex Φ s (F i) (F a)) / 1 + 1 * fi.b (Ex Φ s (F j) (F b)) (Ex Φ s (F j) (F b))
  --> ⊢ (long)
  have k (r g : ℝ) (h : |g| ≤ 4) : -(4 * |r|) ≤ r * g := by nlinarith only [neg_abs_le (r * g), abs_mul r g, abs_nonneg r, h]
  linarith only [k (Mf_b 0 j a i b + Mf_b 1 j a i b - Mf_b 2 i a j b - Zm_b 0 i a j b) (fi.b (Ex Φ s (F i) (F a)) (Ex Φ s (F j) (F b))) (by linarith only [y, bd hi' ha, bd hj' hb])]
theorem fluct {Φ} (n1 : fi.b Φ Φ = 1) : 2 * (lossT_b + cst2_b - fill_b) ≤ Gq (gam Φ 0) nT_b nT_b KK_b + Gq (gam Φ 1) nT_b nT_b KK_b +
    (∑ m ∈ range nJ_b, ∑ n ∈ range (mnum_b (jgr_b m)), fi.b (Nm Φ (Gm m n) (Nn m n)) (Nm Φ (Gm m n) (Nn m n))) / 2 := by
  have l1 := FC.1.1; have l2 := FC.1.2.1; have l3 := FU.2.2.2.1.1
  --> l1 : nI_b ≤ nO_b;  l2 : nO_b ≤ nS_b;  l3 : nT_b = nS_b + (nH_b 0 + nH_b 1)
  have t (s) : -fill_b ≤ Gq (gam Φ s) nT_b nT_b KK_b + Gq (gam Φ s) nO_b nO_b Wvv_b + Gq (gam Φ s) nI_b nI_b (fun p q => Uoo_b p q - Zoo_b p q) - Gq (gam Φ s) nI_b nO_b (fun p q => Uov_b p q + Vov_b p q)
      + Gq (gam Φ s) nO_b nS_b fun p q => if fang_b q = fang_b p then DT_b (jgr_b (fang_b p)) (frad_b p) (frad_b q) else 0 := by
    have a : 0 ≤ Gq (gam Φ s) nT_b nT_b Tot_b := Fock.sum_inner_nonneg FL.2.2.2.2.1 fun p => Dn s (F p) Φ
    have c {n m} (a : n ≤ nT_b) (b : m ≤ nT_b) (M) : Gq (gam Φ s) n m M = Gq (gam Φ s) nT_b nT_b fun p q => if p < n ∧ q < m then M p q else 0 := by
      simp only [Gq, ite_and, ite_mul, zero_mul, sum_ite_irrel, sum_const_zero, sum_cut a, sum_cut b]
    have f : Gq (gam Φ s) nT_b nT_b (fun p q => ∑ m ∈ range nZ_b, zv_b p m * zv_b q m) ≤ fill_b := by
      simp only [Gq, sum_mul, sum_comm (t := range nZ_b), fill_b, zskip]; refine sum_le_sum fun m _ => ?_
      --> m : ℕ;  x✝ : m ∈ range nZ_b
      --> ⊢ ∑ x ∈ range nT_b, ∑ x_1 ∈ range nT_b, zv_b x m * zv_b x_1 m * (gam Φ s).b (F x) (F x_1) ≤ ∑ x ∈ range nT_b, zv_b x m * ∑ q ∈ range nT_b, zv_b q m * FF_b x q
      have := gam_le n1 s (∑ p ∈ range nT_b, zv_b p m • F p)
      --> this : (gam Φ s).b (∑ p ∈ range nT_b, zv_b p m • F p) (∑ p ∈ range nT_b, zv_b p m • F p) ≤ ip.b (∑ p ∈ range nT_b, zv_b p m • F p) (∑ p ∈ range nT_b, zv_b p m • F p)
      simp only [Bil.ex', mul_sum, mul_assoc] at this ⊢
      --> this : ∑ x ∈ range nT_b, ∑ i ∈ range nT_b, zv_b x m * (zv_b i m * (gam Φ s).b (F x) (F i)) ≤ ∑ x ∈ range nT_b, ∑ i ∈ range nT_b, zv_b x m * (zv_b i m * ip.b (F x) (F i))
      --> ⊢ ∑ x ∈ range nT_b, ∑ x_1 ∈ range nT_b, zv_b x m * (zv_b x_1 m * (gam Φ s).b (F x) (F x_1)) ≤ ∑ x ∈ range nT_b, ∑ i ∈ range nT_b, zv_b x m * (zv_b i m * FF_b x i)
      exact this.trans_eq (sum_congr rfl fun p hp => sum_congr rfl fun q hq => by rw [FF_eq FP FD FU (mem_range.1 hp) (mem_range.1 hq)])
    rw [c (n := nO_b) (by omega) (by omega), c (n := nO_b) (by omega) (by omega), c (n := nI_b) (by omega) (by omega), c (n := nI_b) (by omega) (by omega)]
    --> ⊢ -fill_b ≤ (((Gq (gam Φ s) nT_b nT_b KK_b + Gq (gam Φ s) nT_b nT_b fun p q => if p < nO_b ∧ q < nO_b then Wvv_b p q else 0) + Gq (gam Φ s) nT_b nT_b fun p q => if p < nI_b ∧ q < nI_b then Uoo_b p q - Zoo_b p q else 0) - Gq (gam Φ s) nT_b nT_b fun p q => if p < nI_b ∧ q < nO_b then Uov_b p q + Vov_b p q else 0) + Gq (gam Φ s) nT_b nT_b fun p q => if p < nO_b ∧ q < nS_b then … else 0
    simp only [Gq, Tot_b, zskip] at a f ⊢
    --> f : ∑ x ∈ range nT_b, ∑ x_1 ∈ range nT_b, (∑ m ∈ range nZ_b, zv_b x m * zv_b x_1 m) * (gam Φ s).b (F x) (F x_1) ≤ fill_b
    --> ⊢ (long)
    simp only [Nat.cast_zero, add_mul, sub_mul, sum_add_distrib, sum_sub_distrib] at a; linarith
  have o := sum_le_sum (s := range nJ_b) fun m _ => sum_le_sum (s := range (mnum_b (jgr_b m))) fun n _ =>
    one_mode (Φ := Φ) (range nI_b ×ˢ range nO_b) (fun p => F p.1) (fun p => F p.2) (fun p => XX m n p.1 p.2) (Gm m n) (Nn m n) (d := dpar_b (jgr_b m) n) (lt_max_of_lt_right (by norm_num))
  have c := cost FP FD FU FK FC FL n1
  simp only [S4, dk_b, if_true, one_ne_zero, if_false, Nat.cast_one, Nat.cast_ofNat, sum_add_distrib] at c
  simp only [sum_range_succ, sum_range_zero, zero_add, sum_product, sum_add_distrib, sum_sub_distrib, ← sum_div] at o
  simp only [Gq] at t c ⊢
  --> ⊢ 2 * (lossT_b + cst2_b - fill_b) ≤ ∑ p ∈ range nT_b, ∑ q ∈ range nT_b, KK_b p q * (gam Φ 0).b (F p) (F q) + ∑ p ∈ range nT_b, ∑ q ∈ range nT_b, KK_b p q * (gam Φ 1).b (F p) (F q) + …
  linarith [t 0, t 1, c 0, c 1, commut FD FK FC n1 0, commut FD FK FC n1 1]
theorem lower {N up} (hup : up ≤ N) : lowE_b N ≤ (molecule N up nuclei).groundEnergy := …  -- left out, as it's much like another proof
end NF.Sb
end
end

-- Module Main
def Main.Facts : Prop :=
  (((Numerics.«uoc_a» (0 : ℕ)) = (19 : ℕ)) ∧ (((Numerics.«uoc_a» (1 : ℕ)) = (18 : ℕ)) ∧ (((Numerics.«uoc_b» (0 : ℕ)) = (10 : ℕ)) ∧ ((Numerics.«uoc_b» (1 : ℕ)) = (10 : ℕ))))) ∧
  (((69.2916 : ℝ) ≤ (((Numerics.«lowE_b» (20 : ℕ))) - (Numerics.«uppE_a»))) ∧ (((Numerics.«uppE_b») - ((Numerics.«lowE_a» (37 : ℕ)))) < (103.22 : ℝ))) ∧
  True
theorem Facts.Poly (h : _root_.Facts) : Poly.Facts :=
  ⟨h.1, h.2.1, h.2.2.1, h.2.2.2.1, trivial⟩
theorem Facts.Upp_a (h : _root_.Facts) : Upp_a.Facts :=
  ⟨h.2.2.2.2.1, trivial⟩
theorem Facts.Upp_b (h : _root_.Facts) : Upp_b.Facts :=
  ⟨h.2.2.2.2.2.1, trivial⟩
theorem Facts.Dic_a (h : _root_.Facts) : Dic_a.Facts :=
  ⟨h.2.2.2.2.2.2.1, h.2.2.2.2.2.2.2.1, trivial⟩
theorem Facts.Fun_a (h : _root_.Facts) : Fun_a.Facts := …  -- left out, as it's much like another proof
theorem Facts.Ker_a (h : _root_.Facts) : Ker_a.Facts :=
  ⟨h.2.2.2.2.2.2.2.2.2.2.2.2.2.2.1, h.2.2.2.2.2.2.2.2.2.2.2.2.2.2.2.1, h.2.2.2.2.2.2.2.2.2.2.2.2.2.2.2.2.1, h.2.2.2.2.2.2.2.2.2.2.2.2.2.2.2.2.2.1, h.2.2.2.2.2.2.2.2.2.2.2.2.2.2.2.2.2.2.1, h.2.2.2.2.2.2.2.2.2.2.2.2.2.2.2.2.2.2.2.1, h.2.2.2.2.2.2.2.2.2.2.2.2.2.2.2.2.2.2.2.2.1, trivial⟩
theorem Facts.Com_a (h : _root_.Facts) : Com_a.Facts :=
  ⟨h.2.2.2.2.2.2.2.2.2.2.2.2.2.2.2.2.2.2.2.2.2.1, h.2.2.2.2.2.2.2.2.2.2.2.2.2.2.2.2.2.2.2.2.2.2.1, h.2.2.2.2.2.2.2.2.2.2.2.2.2.2.2.2.2.2.2.2.2.2.2.1, h.2.2.2.2.2.2.2.2.2.2.2.2.2.2.2.2.2.2.2.2.2.2.2.2.1, h.2.2.2.2.2.2.2.2.2.2.2.2.2.2.2.2.2.2.2.2.2.2.2.2.2.1, trivial⟩
theorem Facts.Low_a (h : _root_.Facts) : Low_a.Facts :=
  ⟨h.2.2.2.2.2.2.2.2.2.2.2.2.2.2.2.2.2.2.2.2.2.2.2.2.2.2.1, h.2.2.2.2.2.2.2.2.2.2.2.2.2.2.2.2.2.2.2.2.2.2.2.2.2.2.2.1, h.2.2.2.2.2.2.2.2.2.2.2.2.2.2.2.2.2.2.2.2.2.2.2.2.2.2.2.2.1, h.2.2.2.2.2.2.2.2.2.2.2.2.2.2.2.2.2.2.2.2.2.2.2.2.2.2.2.2.2.1, h.2.2.2.2.2.2.2.2.2.2.2.2.2.2.2.2.2.2.2.2.2.2.2.2.2.2.2.2.2.2.1, h.2.2.2.2.2.2.2.2.2.2.2.2.2.2.2.2.2.2.2.2.2.2.2.2.2.2.2.2.2.2.2.1, trivial⟩
theorem Facts.Dic_b (h : _root_.Facts) : Dic_b.Facts :=
  ⟨h.2.2.2.2.2.2.2.2.2.2.2.2.2.2.2.2.2.2.2.2.2.2.2.2.2.2.2.2.2.2.2.2.1, h.2.2.2.2.2.2.2.2.2.2.2.2.2.2.2.2.2.2.2.2.2.2.2.2.2.2.2.2.2.2.2.2.2.1, trivial⟩
theorem Facts.Fun_b (h : _root_.Facts) : Fun_b.Facts := …  -- left out, as it's much like another proof
theorem Facts.Ker_b (h : _root_.Facts) : Ker_b.Facts :=
  ⟨h.2.2.2.2.2.2.2.2.2.2.2.2.2.2.2.2.2.2.2.2.2.2.2.2.2.2.2.2.2.2.2.2.2.2.2.2.2.2.2.2.1, h.2.2.2.2.2.2.2.2.2.2.2.2.2.2.2.2.2.2.2.2.2.2.2.2.2.2.2.2.2.2.2.2.2.2.2.2.2.2.2.2.2.1, h.2.2.2.2.2.2.2.2.2.2.2.2.2.2.2.2.2.2.2.2.2.2.2.2.2.2.2.2.2.2.2.2.2.2.2.2.2.2.2.2.2.2.1, h.2.2.2.2.2.2.2.2.2.2.2.2.2.2.2.2.2.2.2.2.2.2.2.2.2.2.2.2.2.2.2.2.2.2.2.2.2.2.2.2.2.2.2.1, h.2.2.2.2.2.2.2.2.2.2.2.2.2.2.2.2.2.2.2.2.2.2.2.2.2.2.2.2.2.2.2.2.2.2.2.2.2.2.2.2.2.2.2.2.1, h.2.2.2.2.2.2.2.2.2.2.2.2.2.2.2.2.2.2.2.2.2.2.2.2.2.2.2.2.2.2.2.2.2.2.2.2.2.2.2.2.2.2.2.2.2.1, h.2.2.2.2.2.2.2.2.2.2.2.2.2.2.2.2.2.2.2.2.2.2.2.2.2.2.2.2.2.2.2.2.2.2.2.2.2.2.2.2.2.2.2.2.2.2.1, trivial⟩
theorem Facts.Com_b (h : _root_.Facts) : Com_b.Facts :=
  ⟨h.2.2.2.2.2.2.2.2.2.2.2.2.2.2.2.2.2.2.2.2.2.2.2.2.2.2.2.2.2.2.2.2.2.2.2.2.2.2.2.2.2.2.2.2.2.2.2.1, h.2.2.2.2.2.2.2.2.2.2.2.2.2.2.2.2.2.2.2.2.2.2.2.2.2.2.2.2.2.2.2.2.2.2.2.2.2.2.2.2.2.2.2.2.2.2.2.2.1, h.2.2.2.2.2.2.2.2.2.2.2.2.2.2.2.2.2.2.2.2.2.2.2.2.2.2.2.2.2.2.2.2.2.2.2.2.2.2.2.2.2.2.2.2.2.2.2.2.2.1, h.2.2.2.2.2.2.2.2.2.2.2.2.2.2.2.2.2.2.2.2.2.2.2.2.2.2.2.2.2.2.2.2.2.2.2.2.2.2.2.2.2.2.2.2.2.2.2.2.2.2.1, h.2.2.2.2.2.2.2.2.2.2.2.2.2.2.2.2.2.2.2.2.2.2.2.2.2.2.2.2.2.2.2.2.2.2.2.2.2.2.2.2.2.2.2.2.2.2.2.2.2.2.2.1, trivial⟩
theorem Facts.Low_b (h : _root_.Facts) : Low_b.Facts :=
  ⟨h.2.2.2.2.2.2.2.2.2.2.2.2.2.2.2.2.2.2.2.2.2.2.2.2.2.2.2.2.2.2.2.2.2.2.2.2.2.2.2.2.2.2.2.2.2.2.2.2.2.2.2.2.1, h.2.2.2.2.2.2.2.2.2.2.2.2.2.2.2.2.2.2.2.2.2.2.2.2.2.2.2.2.2.2.2.2.2.2.2.2.2.2.2.2.2.2.2.2.2.2.2.2.2.2.2.2.2.1, h.2.2.2.2.2.2.2.2.2.2.2.2.2.2.2.2.2.2.2.2.2.2.2.2.2.2.2.2.2.2.2.2.2.2.2.2.2.2.2.2.2.2.2.2.2.2.2.2.2.2.2.2.2.2.1, h.2.2.2.2.2.2.2.2.2.2.2.2.2.2.2.2.2.2.2.2.2.2.2.2.2.2.2.2.2.2.2.2.2.2.2.2.2.2.2.2.2.2.2.2.2.2.2.2.2.2.2.2.2.2.2.1, h.2.2.2.2.2.2.2.2.2.2.2.2.2.2.2.2.2.2.2.2.2.2.2.2.2.2.2.2.2.2.2.2.2.2.2.2.2.2.2.2.2.2.2.2.2.2.2.2.2.2.2.2.2.2.2.2.1, h.2.2.2.2.2.2.2.2.2.2.2.2.2.2.2.2.2.2.2.2.2.2.2.2.2.2.2.2.2.2.2.2.2.2.2.2.2.2.2.2.2.2.2.2.2.2.2.2.2.2.2.2.2.2.2.2.2.1, trivial⟩
theorem Facts.Main (h : _root_.Facts) : Main.Facts :=
  ⟨h.2.2.2.2.2.2.2.2.2.2.2.2.2.2.2.2.2.2.2.2.2.2.2.2.2.2.2.2.2.2.2.2.2.2.2.2.2.2.2.2.2.2.2.2.2.2.2.2.2.2.2.2.2.2.2.2.2.2.1, h.2.2.2.2.2.2.2.2.2.2.2.2.2.2.2.2.2.2.2.2.2.2.2.2.2.2.2.2.2.2.2.2.2.2.2.2.2.2.2.2.2.2.2.2.2.2.2.2.2.2.2.2.2.2.2.2.2.2.2.1, trivial⟩
section
theorem main : Facts → Claim (69.2916) ∧ ¬Claim (103.22) := by
  intro h
  --> h : Facts
  obtain ⟨⟨a, b, c, d⟩, ⟨l, u⟩, -⟩ := h.Main
  --> a : Numerics.uoc_a 0 = 19;  b : Numerics.uoc_a 1 = 18;  c : Numerics.uoc_b 0 = 10
  --> d : Numerics.uoc_b 1 = 10;  l : 69.2916 ≤ Numerics.lowE_b 20 - Numerics.uppE_a
  --> u : Numerics.uppE_b - Numerics.lowE_a 37 < 103.22
  have u1 := NF.Sa.upper h.Upp_a (N := 37) (by omega)
  --> u1 : (molecule 37 (Numerics.uoc_a 0) nuclei).groundEnergy ≤ Numerics.uppE_a
  have u2 := NF.Sb.upper h.Upp_b (N := 20) (by omega)
  --> u2 : (molecule 20 (Numerics.uoc_b 0) nuclei).groundEnergy ≤ Numerics.uppE_b
  have l1 := NF.Sa.lower h.Poly h.Dic_a h.Fun_a h.Ker_a h.Com_a h.Low_a (N := 37) (up := 19) (by omega)
  --> l1 : Numerics.lowE_a 37 ≤ (molecule 37 19 nuclei).groundEnergy
  have l2 := NF.Sb.lower h.Poly h.Dic_b h.Fun_b h.Ker_b h.Com_b h.Low_b (N := 20) (up := 10) (by omega)
  --> l2 : Numerics.lowE_b 20 ≤ (molecule 20 10 nuclei).groundEnergy
  rw [a] at u1; rw [c] at u2
  --> u1 : (molecule 37 19 nuclei).groundEnergy ≤ Numerics.uppE_a
  --> u2 : (molecule 20 10 nuclei).groundEnergy ≤ Numerics.uppE_b
  unfold Claim quantity
  --> ⊢ 69.2916 ≤ (molecule 20 10 nuclei).groundEnergy - (molecule 37 19 nuclei).groundEnergy ∧ ¬103.22 ≤ (molecule 20 10 nuclei).groundEnergy - (molecule 37 19 nuclei).groundEnergy
  exact ⟨by linarith, by linarith⟩
end
```
